# Four gravitating fermions: bounds proved in Lean

## Problem

I want a rigorous lower bound on the ground-state energy of four identical fermions, all with the same spin, that attract each other by Newtonian gravity. The Hamiltonian is the sum of p²/2 over the particles, less the sum of 1/r over the pairs, in units in which ħ, the mass and Newton's constant are 1. The wavefunction is antisymmetric in all four positions. This is a white dwarf in miniature, held up by the exclusion principle, with no fixed centre. The known value, from my own variational calculation with explicitly correlated Gaussians, is -0.7171358.

## Result

The exact value is between -0.71713584107363351159001 and -0.71713584107363351145093. The bounds differ by 1.9e-19 of the size of the lower one. The known value quoted above is only approximate.

## The claim in Lean 4

```lean
import Mathlib

open MeasureTheory

abbrev Space := EuclideanSpace ℝ (Fin 3)

/-- The number of fermions. -/
abbrev fermions : ℕ := 4

/-- The number of spin states. Fermion `i` is in the state `i % spinStates`. -/
abbrev spinStates : ℕ := 1

noncomputable def kinetic {N : ℕ} (mass : Fin N → ℝ) (ψ : (Fin N → Space) → ℝ)
    (x : Fin N → Space) : ℝ :=
  ∑ i, ∑ k, fderiv ℝ ψ x (Pi.single i (EuclideanSpace.single k 1)) ^ 2 / (2 * mass i)

/-- The sum of a function of distance over all pairs of particles. -/
noncomputable def pairSum {N : ℕ} (v : ℝ → ℝ) (x : Fin N → Space) : ℝ :=
  ∑ i, ∑ j ∈ Finset.Iio i, v ‖x i - x j‖

/-- Every state that is antisymmetric in fermions of the same spin has energy at least `bound`. -/
def Claim (bound : ℝ) : Prop :=
  ∀ ψ : (Fin fermions → Space) → ℝ, ContDiff ℝ (⊤ : ℕ∞) ψ → HasCompactSupport ψ →
    (∀ i j : Fin fermions, i ≠ j → i.val % spinStates = j.val % spinStates →
      ∀ x, ψ (x ∘ Equiv.swap i j) = -ψ x) →
    bound * ∫ x, ψ x ^ 2 ≤ ∫ x, (kinetic (fun _ => 1) ψ x - pairSum (fun r => 1 / r) x * ψ x ^ 2)
```

## Numerical facts

These assertions were checked in ball arithmetic. The proof assumes them, as the proposition `Facts` about exact real numbers, with their definitions in the namespace `Numerics`. A body of `...` stands for an array in the certificate.

```python
# Facts for four gravitating spinless fermions. solver/README.md gives the argument.
# Lengths are scaled so that the trial function's square decays as exp(-s), where s is the sum of the six distances.
bits = 1152
def size(i: Nat) -> Nat: ...
def par(i: Nat) -> Real: ...

# ---- 1. The pair Hamiltonian is above a constant, less four oscillator p levels.
# There is one such inequality for states of even parity, c = 0, and one with a stronger pull for odd parity, c = 1.
charge = par(0)
def pull(c: Nat) -> Real: ...
def kappa(c: Nat) -> Real: ...
def floor0(c: Nat) -> Real: ...
def floor1(c: Nat) -> Real: ...
terms = size(0)
def wdata(c: Nat, i: Nat, l: Nat) -> Real: ...
def xdata(c: Nat, k: Nat) -> Real: ...
def mix(c: Nat, k: Nat) -> Real: ...
def depth(c: Nat, k: Nat) -> Real:
    return xdata(c, k) if k < 8 else 0
@table(2, 2 * terms + 2)
def gauss(c: Nat, k: Nat) -> Real:
    return sqrt(pi / (2 * (kappa(c) ** 2 / 4))) / 2 if k == 0 else 1 / kappa(c) ** 2 if k == 1 else (k - 1) / kappa(c) ** 2 * gauss(c, k - 2)
def laguerre(k: Nat, j: Nat) -> Real:
    return (real(1) if j == 0 else 0) if k == 0 else (-5 if j == 0 else real(1) if j == 1 else 0) if k == 1 else (35 if j == 0 else -14 if j == 1 else real(1) if j == 2 else 0) if k == 2 else -315 if j == 0 else 189 if j == 1 else -27 if j == 2 else 1
@table(2, 4, terms)
def wave(c: Nat, k: Nat, i: Nat) -> Real:
    return sum(laguerre(k, j) * kappa(c) ** (2 * j + 1) if i == 2 * j + 1 else 0 for j in range(4))
@table(2, terms)
def witness(c: Nat, i: Nat) -> Real:
    return sum(wdata(c, i, l) for l in range(6)) if 0 < i and i + 2 < terms else 0
@table(2, terms)
def image(c: Nat, k: Nat) -> Real:
    return sum(witness(c, i) * (((real(i) - 1) * (real(i) + 2) if k == i - 2 else 0) + (pull(c) if k == i - 1 else 0) - (kappa(c) ** 2 / 4 * (4 * real(i) + 6) + floor0(c) if k == i else 0) + (4 * (kappa(c) ** 2 / 4) ** 2 if k == i + 2 else 0)) for i in range(terms))
@table(2, terms)
def leftover(c: Nat, i: Nat) -> Real:
    return image(c, i) - sum(mix(c, k) * wave(c, k, i) for k in range(4))
@table(2, 4)
def waveNorm(c: Nat, k: Nat) -> Real:
    return sum(wave(c, k, i) * wave(c, k, j) * gauss(c, i + j + 2) for i in range(terms) for j in range(terms))
def leftoverNorm(c: Nat) -> Real:
    return sum(leftover(c, i) * leftover(c, j) * gauss(c, i + j + 2) for i in range(terms) for j in range(terms))
assert all(0 < pull(c) and 0 < kappa(c) and (pull(c) / 6) ** 2 <= floor0(c) and 0 < floor1(c) and 8 <= terms and 0 < leftoverNorm(c) for c in range(2))
assert all(all(0 <= xdata(c, k) for k in range(8)) and all(0 < depth(c, 2 * k + 1) and 0 < waveNorm(c, k) for k in range(4)) for c in range(2))
assert all(sum(mix(c, k) ** 2 / (depth(c, 2 * k + 1) / waveNorm(c, k)) for k in range(4)) + 3 * leftoverNorm(c) / floor1(c) <= sum(image(c, i) * witness(c, j) * gauss(c, i + j + 2) for i in range(terms) for j in range(terms)) for c in range(2))

# ---- 2. How far antisymmetric states with n quanta can occupy those levels.
def share(c: Nat) -> Real: ...
@table(3, 3)
def swap(a: Nat, b: Nat) -> Real:
    return (1 / 2 if a == b else -(1 / 2)) if a < 2 and b < 2 else 0 if a == b else sqrt(2) / 2
@table(2187, 7)
def trit(i: Nat, k: Nat) -> Nat:
    return i // 3 ** k % 3
assert all(0 <= share(c) and all(xdata(c, k) <= 3 / 2 * share(c) * (1 - k / (8 + c)) for k in range(8)) for c in range(2))
def quanta(n: Nat, i: Nat, a: Nat) -> Nat:
    return sum(1 if trit(i, k) == a else 0 for k in range(n))
def bothOdd(n: Nat, i: Nat) -> Nat:
    return quanta(n, i, 0) % 2 * (quanta(n, i, 1) % 2)
def level(n: Nat, i: Nat, j: Nat) -> Real:
    return (share(n % 2) - depth(n % 2, quanta(n, i, 0)) + par(1) if i == j else 0) + (0 if bothOdd(n, i) == 0 or bothOdd(n, j) == 0 else par(1) * prod(swap(trit(i, k), trit(j, k)) for k in range(n)))
assert all(n == 3 or psd(3 ** n, lambda i, j: level(n, i, j)) for n in range(7)) and psd(3 ** 7, lambda i, j: level(7, i, j))

# ---- 3. The integrals of exp(-s) times powers of the distances 01, 02, 03, 23, 13 and 12.
top = size(1)
far = size(2)
@table(24, 6)
def perm(s: Nat, e: Nat) -> Nat:
    return (s % 3 + e % 3 * (1 + s // 3 % 2)) % 3 + 3 * ((e // 3 + (0 if s // 6 == 0 or s // 6 == e % 3 + 1 else 1)) % 2)
# Three-body integrals: a cube of them, and three long rows.
def twoBody(a: Nat, b: Nat, c: Nat) -> Real:
    return log(4 / 3) if a + b + c == 0 else (factorial(b + c - 1) / real(3) ** (b + c) if a == 0 else 0) - (factorial(a + b - 1) / real(4) ** (a + b) if c == 0 else 0)
@table(top + 1, top + 1, top + 1)
def cube(a: Nat, b: Nat, c: Nat) -> Real:
    return ((4 * real(a) * cube(a - 1, b, c) - real(a) * real(a - 1) * cube(a - 2, b, c) if 0 < a else 0) - (2 * real(c) * cube(a, b, c - 1) - real(c) * real(c - 1) * cube(a, b, c - 2) if 0 < c else 0) + twoBody(a, b, c)) / 3
@table(far + 1, 1, 1)
def rowA(a: Nat, b: Nat, c: Nat) -> Real:
    return ((4 * real(a) * rowA(a - 1, b, c) - real(a) * real(a - 1) * rowA(a - 2, b, c) if 0 < a else 0) - (2 * real(c) * rowA(a, b, c - 1) - real(c) * real(c - 1) * rowA(a, b, c - 2) if 0 < c else 0) + twoBody(a, b, c)) / 3
@table(1, far + 1, 1)
def rowB(a: Nat, b: Nat, c: Nat) -> Real:
    return ((4 * real(a) * rowB(a - 1, b, c) - real(a) * real(a - 1) * rowB(a - 2, b, c) if 0 < a else 0) - (2 * real(c) * rowB(a, b, c - 1) - real(c) * real(c - 1) * rowB(a, b, c - 2) if 0 < c else 0) + twoBody(a, b, c)) / 3
@table(1, 1, far + 1)
def rowC(a: Nat, b: Nat, c: Nat) -> Real:
    return ((4 * real(a) * rowC(a - 1, b, c) - real(a) * real(a - 1) * rowC(a - 2, b, c) if 0 < a else 0) - (2 * real(c) * rowC(a, b, c - 1) - real(c) * real(c - 1) * rowC(a, b, c - 2) if 0 < c else 0) + twoBody(a, b, c)) / 3
def touch(a: Nat, b: Nat, c: Nat, d: Nat, e: Nat, f: Nat) -> Real:
    return (cube(b + f, c + e, d) - b * cube(b - 1 + f, c + e, d) if a == 0 else 0) - (cube(d + f, c + a, b) - b * cube(d + f, c + a, b - 1) if e == 0 else 0)
# The moments of one distance are line(0, k) + line(1, k) times the first. Their positivity fixes the first.
def source(k: Nat) -> Real:
    return rowA(k, 0, 0) - rowC(0, 0, k)
@table(2, far + 2)
def line(h: Nat, n: Nat) -> Real:
    return real(h) if n == 0 else (line(h, n - 1) + real(n - 1) * (3 * real(n - 1) + 1) * line(h, n - 2) - real(n - 1) ** 2 * real(n - 2) * line(h, n - 3) - (1 - real(h)) * (source(n - 1) - 2 * real(n - 1) * source(n - 2) + real(n - 1) * real(n - 2) * source(n - 3) + (0 if n == 1 else 3 * rowB(0, n - 1, 0)))) / 2
master = -line(0, far) / line(1, far)
@table(top + 1, top // 6 + 2)
def tol(n: Nat, k: Nat) -> Real:
    return real(2) ** (size(3) * n + 4 * k) / real(2) ** size(4)
assert 0 < line(1, far) and line(1, far + 1) < 0 and line(0, far + 1) + (master + tol(0, 0) / 2) * line(1, far + 1) <= 0
# Up to symmetry, exponents are slot(q, .) + k, where k is the least of them and q is their place.
def faceBase(x: Nat, y: Nat, z: Nat) -> Nat: ...
def block(k: Nat, i: Nat) -> Nat: ...
def start(n: Nat) -> Nat: ...
def turn(k: Nat) -> Nat: ...
def least(a: Nat, b: Nat, c: Nat, d: Nat, e: Nat, f: Nat) -> Nat:
    return min(min(min(a, d), min(b, e)), min(c, f))
def flips(a: Nat, b: Nat, c: Nat, d: Nat, e: Nat, f: Nat) -> Nat:
    return ((d + 127 - a) // 128 + (e + 127 - b) // 128 + (f + 127 - c) // 128) % 2
def place(a: Nat, b: Nat, c: Nat, d: Nat, e: Nat, f: Nat) -> Nat:
    k = 129 * least(a, b, c, d, e, f)
    u = (a + d) * 64 + min(a, d) - k
    v = (b + e) * 64 + min(b, e) - k
    w = (c + f) * 64 + min(c, f) - k
    g = v if u % 64 == 0 else u
    h = w if min(u % 64, v % 64) == 0 else v
    y = max(g, h)
    z = min(g, h)
    return faceBase((u + v + w - g - h) // 64, y // 64, z // 64) + 2 * (y % 64 * (z // 128 + 1) + z % 64) + flips(a, b, c, d, e, f)
def twist(a: Nat, b: Nat, c: Nat, d: Nat, e: Nat, f: Nat) -> Nat:
    k = 129 * least(a, b, c, d, e, f)
    u = (a + d) * 64 + min(a, d) - k
    v = (b + e) * 64 + min(b, e) - k
    w = (c + f) * 64 + min(c, f) - k
    g = v if u % 64 == 0 else u
    h = w if min(u % 64, v % 64) == 0 else v
    return turn(min(d - a, 1) + 2 * min(e - b, 1) + 4 * min(f - c, 1) + 8 * min(h - g, 1) + 16 * min(u % 64, 1) + 32 * min(v % 64, 1) + 64 * min(u + v + w - g - h, 1))
@table(start(top + 1))
def owner(q: Nat) -> Nat:
    return 0 if q == 0 else owner(q - 1) + (1 if block(owner(q - 1) + 1, 3) <= q else 0)
@table(start(top + 1), 6)
def slot(q: Nat, i: Nat) -> Nat:
    k = owner(q)
    e = (i + 1) % 3 if block(k, 0) == 0 else i % 3
    z = block(k, 2) // 2 + 1
    h = 0 if e == 0 else (q - block(k, 3)) // 2 // z if e == 1 else (q - block(k, 3)) // 2 % z
    return block(k, e) - h if (i // 3 + (q if e == 2 else 0)) % 2 == 0 else h
def located(a: Nat, b: Nat, c: Nat, d: Nat, e: Nat, f: Nat, k: Nat, q: Nat, s: Nat) -> Nat:
    return 1 if s < 24 and k < top // 6 + 1 and start(a + b + c + d + e + f - 6 * k) <= q and q < start(a + b + c + d + e + f + 1 - 6 * k) and q < start(top + 1 - 6 * k) and a == slot(q, perm(s, 0)) + k and b == slot(q, perm(s, 1)) + k and c == slot(q, perm(s, 2)) + k and d == slot(q, perm(s, 3)) + k and e == slot(q, perm(s, 4)) + k and f == slot(q, perm(s, 5)) + k else 0
def found(a: Nat, b: Nat, c: Nat, d: Nat, e: Nat, f: Nat) -> Nat:
    return located(a, b, c, d, e, f, least(a, b, c, d, e, f), place(a, b, c, d, e, f), twist(a, b, c, d, e, f))
assert all(found(a, b, c, x - a, y - b, z - c) == 1 for x in range(top + 1) for y in range(top + 1 - x) for z in range(top + 1 - x - y) for a in range(x + 1) for b in range(y + 1) for c in range(z + 1))
# Green's identity gives four times the moment at (a + 1, b, c, d, e, f), as earlier moments plus contact terms.
def contact(a: Nat, b: Nat, c: Nat, d: Nat, e: Nat, f: Nat) -> Real:
    return 3 * touch(a, b, c, d, e, f) + 3 * touch(a, f, e, d, c, b) + -1 * touch(b, a, c, e, d, f) + -1 * touch(b, f, d, e, c, a) + -1 * touch(f, b, d, c, e, a) + -1 * touch(f, a, e, c, d, b)
# The proof doesn't use how the tables from here to `stored` are computed, only the assertion that follows them.
def rule(j: Nat, t: Nat, i: Nat) -> Nat: ...
def rules(j: Nat) -> Nat: ...
@table(top + 1, 4)
def falling(n: Nat, i: Nat) -> Nat:
    return n * (n - 1) if i == 0 else n if i == 1 else 1
def factor(j: Nat, t: Nat, q: Nat) -> Real:
    a = slot(q, 0) - 1
    n = falling(a, rule(j, t, 0)) * falling(slot(q, 1), rule(j, t, 1)) * falling(slot(q, 2), rule(j, t, 2)) * falling(slot(q, 3), rule(j, t, 3)) * falling(slot(q, 4), rule(j, t, 4)) * falling(slot(q, 5), rule(j, t, 5))
    x = rule(j, t, 6) + rule(j, t, 7) * a + rule(j, t, 8) * slot(q, 1) + rule(j, t, 9) * slot(q, 5)
    y = 64 * (1 + a + slot(q, 1) + slot(q, 5))
    return -real(n * (y - x)) if x < y else real(n * (x - y))
def origin(j: Nat, t: Nat, q: Nat, n: Nat) -> Nat:
    p = place(slot(q, 0) + rule(j, t, 0) - 3, slot(q, 1) + rule(j, t, 1) - 2, slot(q, 2) + rule(j, t, 2) - 2, slot(q, 3) + rule(j, t, 3) - 2, slot(q, 4) + rule(j, t, 4) - 2, slot(q, 5) + rule(j, t, 5) - 2)
    return p - start(n) if p < start(n + 1) else 0
def contactAt(q: Nat) -> Real:
    return contact(slot(q, 0) - 1, slot(q, 1), slot(q, 2), slot(q, 3), slot(q, 4), slot(q, 5))
def beside(q: Nat, t: Nat) -> Nat:
    z = 3 if slot(q, 3) == 0 else 2
    def m(e: Nat) -> Nat:
        return 0 if e == z else slot(q, e) + (2 if e == (z + 1 + t) % 6 else 1)
    return place(m(0), m(1), m(2), m(3), m(4), m(5))
def total(q: Nat) -> Nat:
    return slot(q, 0) + slot(q, 1) + slot(q, 2) + slot(q, 3) + slot(q, 4) + slot(q, 5)
@table(2)
def face0(q: Nat) -> Real:
    return master
@table(start(2) - start(1))
def face1(i: Nat) -> Real:
    q = start(1) + i
    return (sum(factor(0, t, q) * face0(origin(0, t, q, 0)) for t in range(rules(0))) + contactAt(q)) / 4
@table(start(3) - start(2))
def face2(i: Nat) -> Real:
    q = start(2) + i
    return (sum(factor(0, t, q) * face1(origin(0, t, q, 1)) for t in range(rules(0))) + sum(factor(1, t, q) * face0(origin(1, t, q, 0)) for t in range(rules(1))) + contactAt(q)) / 4
# Left out here: 328 repetitive lines, which define face3, face4, face5, face6, face7, face8, face9, face10, face11, face12, face13, face14 and more.

def inner0(q: Nat) -> Real:
    return ((((((face0(q - start(0)) if q < start(1) else face1(q - start(1))) if q < start(2) else (face2(q - start(2)) if q < start(3) else (face3(q - start(3)) if q < start(4) else face4(q - start(4))))) if q < start(5) else ((face5(q - start(5)) if q < start(6) else face6(q - start(6))) if q < start(7) else (face7(q - start(7)) if q < start(8) else (face8(q - start(8)) if q < start(9) else face9(q - start(9)))))) if q < start(10) else (((face10(q - start(10)) if q < start(11) else face11(q - start(11))) if q < start(12) else (face12(q - start(12)) if q < start(13) else (face13(q - start(13 … (3268 more characters)
@table(start(79))
def inner1(q: Nat) -> Real:
    return (total(q) + 8) * inner0(beside(q, 5)) - sum(inner0(beside(q, t)) for t in range(5))
# Left out here: 39 repetitive lines, which define inner2, inner3, inner4, inner5, inner6, inner7, inner8, inner9, inner10, inner11, inner12, inner13 and more.

def stored(k: Nat, q: Nat) -> Real:
    return (((inner0(q) if k < 1 else (inner1(q) if k < 2 else inner2(q))) if k < 3 else ((inner3(q) if k < 4 else inner4(q)) if k < 5 else (inner5(q) if k < 6 else inner6(q)))) if k < 7 else (((inner7(q) if k < 8 else inner8(q)) if k < 9 else (inner9(q) if k < 10 else inner10(q))) if k < 11 else ((inner11(q) if k < 12 else inner12(q)) if k < 13 else (inner13(q) if k < 14 else inner14(q)))))
def moment(a: Nat, b: Nat, c: Nat, d: Nat, e: Nat, f: Nat) -> Real:
    return stored(least(a, b, c, d, e, f), place(a, b, c, d, e, f))
def slack(a: Nat, b: Nat, c: Nat, d: Nat, e: Nat, f: Nat) -> Real:
    return tol(a + b + c + d + e + f, least(a, b, c, d, e, f))
def recur(a: Nat, b: Nat, c: Nat, d: Nat, e: Nat, f: Nat) -> Real:
    return (((((3) * a * (a - 1) * b * moment(a - 2, b - 1, c, d, e, f + 1) + ((3) * a * (a - 1) * f * moment(a - 2, b + 1, c, d, e, f - 1) + (1) * a * d * (d - 1) * moment(a - 1, b, c, d - 2, e, f + 1))) + ((2 + 2 * a + 4 * b + 4 * f) * a * moment(a - 1, b, c, d, e, f) + ((3) * a * moment(a - 1, b, c, d, e, f + 1) + (1) * a * d * (d - 1) * moment(a - 1, b + 1, c, d - 2, e, f)))) + (((3) * a * moment(a - 1, b + 1, c, d, e, f) + ((1) * b * (b - 1) * moment(a, b - 2, c, d, e, f + 1) + (6) * b * e * moment(a, b - 1, c, d, e - 1, f + 1))) + ((6 * a + 3 * b + 3 * f) * b * f * moment(a, b - 1, c, d, … (2401 more characters)
def spread(a: Nat, b: Nat, c: Nat, d: Nat, e: Nat, f: Nat) -> Real:
    return (((((3) * a * (a - 1) * b * slack(a - 2, b - 1, c, d, e, f + 1) + ((3) * a * (a - 1) * f * slack(a - 2, b + 1, c, d, e, f - 1) + (1) * a * d * (d - 1) * slack(a - 1, b, c, d - 2, e, f + 1))) + ((2 + 2 * a + 4 * b + 4 * f) * a * slack(a - 1, b, c, d, e, f) + ((3) * a * slack(a - 1, b, c, d, e, f + 1) + (1) * a * d * (d - 1) * slack(a - 1, b + 1, c, d - 2, e, f)))) + (((3) * a * slack(a - 1, b + 1, c, d, e, f) + ((1) * b * (b - 1) * slack(a, b - 2, c, d, e, f + 1) + (6) * b * e * slack(a, b - 1, c, d, e - 1, f + 1))) + ((6 * a + 3 * b + 3 * f) * b * f * slack(a, b - 1, c, d, e, f - 1) + ((2) * d * slack(a, b, c, d - 1, e, f + 1) + (3) * e * (e - 1) * slack(a, b, c, d, e - 2, f + 1))))) + ((((2 + 2 * a + 2 * b + 2 * f) * slack(a, b, c, d, e, f) + ((3) * c * (c - 1) * slack(a, b + 1, c - 2, d, e, f) + (6) * c * f * slack(a, b + 1, c - 1, d, e, f - 1))) + ((2) * d * slack(a, b + 1, c, d - 1, e, f) + ((1) * f * (f - 1) * slack(a, b + 1, c, d, e, f - 2) + (1) * b * (b - 1) * slack(a + 1, b - 2, c, d, e, f)))) + (((1) * b * e * (e - 1) * slack(a + 1, b - 1, c, d, e - 2, f) + ((3) * b * slack(a + 1, b - 1, c, d, e, f) + (1) * c * (c - 1) * f * slack(a + 1, b, c - 2, d, e, f - 1))) + (((2) * c * slack(a + 1, b, c - 1, d, e, f) + (2) * e * slack(a + 1, b, c, d, e - 1, f)) + ((1) * f * (f - 1) * slack(a + 1, b, c, d, e, f - 2) + (3) * f * slack(a + 1, b, c, d, e, f - 1)))))) + (((((3) * a * (a - 1) * slack(a - 2, b, c, d, e, f + 1) + ((3) * a * (a - 1) * slack(a - 2, b + 1, c, d, e, f) + (1) * a * b * (b - 1) * slack(a - 1, b - 2, c, d, e, f + 1))) + ((1 * a + 1 * b + 2 * f) * a * b * slack(a - 1, b - 1, c, d, e, f) + ((2) * a * b * slack(a - 1, b - 1, c, d, e, f + 1) + (2) * a * d * slack(a - 1, b, c, d - 1, e, f + 1)))) + (((1 * a + 2 * b + 1 * f) * a * f * slack(a - 1, b, c, d, e, f - 1) + ((2) * a * d * slack(a - 1, b + 1, c, d - 1, e, f) + (1) * a * f * (f - 1) * slack(a - 1, b + 1, c, d, e, f - 2))) + (((2) * a * f * slack(a - 1, b + 1, c, d, e, f - 1) + (3) * b * e * (e - 1) * slack(a, b - 1, c, d, e - 2, f + 1)) + ((2 + 4 * a + 2 * b + 4 * f) * b * slack(a, b - 1, c, d, e, f) + (1) * b * slack(a, b - 1, c, d, e, f + 1))))) + ((((1) * d * (d - 1) * slack(a, b, c, d - 2, e, f + 1) + ((6) * e * slack(a, b, c, d, e - 1, f + 1) + (2 + 4 * a + 4 * b + 2 * f) * f * slack(a, b, c, d, e, f - 1))) + (((3) * c * (c - 1) * f * slack(a, b + 1, c - 2, d, e, f - 1) + (6) * c * slack(a, b + 1, c - 1, d, e, f)) + ((1) * d * (d - 1) * slack(a, b + 1, c, d - 2, e, f) + (1) * f * slack(a, b + 1, c, d, e, f - 1)))) + (((1) * b * (b - 1) * f * slack(a + 1, b - 2, c, d, e, f - 1) + ((2) * b * e * slack(a + 1, b - 1, c, d, e - 1, f) + (1) * b * f * (f - 1) * slack(a + 1, b - 1, c, d, e, f - 2))) + (((2) * b * f * slack(a + 1, b - 1, c, d, e, f - 1) + (1) * c * (c - 1) * slack(a + 1, b, c - 2, d, e, f)) + ((2) * c * f * slack(a + 1, b, c - 1, d, e, f - 1) + (1) * e * (e - 1) * slack(a + 1, b, c, d, e - 2, f))))))
# Scaling gives the moment at (a, b, c, d + 1, e, f) more cheaply.
def recur2(a: Nat, b: Nat, c: Nat, d: Nat, e: Nat, f: Nat) -> Real:
    return (a + b + c + d + e + f + 3) * moment(a, b, c, d, e, f) - moment(a + 1, b, c, d, e, f) - moment(a, b + 1, c, d, e, f) - moment(a, b, c + 1, d, e, f) - moment(a, b, c, d, e + 1, f) - moment(a, b, c, d, e, f + 1)
def spread2(a: Nat, b: Nat, c: Nat, d: Nat, e: Nat, f: Nat) -> Real:
    return (a + b + c + d + e + f + 3) * slack(a, b, c, d, e, f) + slack(a + 1, b, c, d, e, f) + slack(a, b + 1, c, d, e, f) + slack(a, b, c + 1, d, e, f) + slack(a, b, c, d, e + 1, f) + slack(a, b, c, d, e, f + 1)
def checked(a: Nat, b: Nat, c: Nat, d: Nat, e: Nat, f: Nat, x: Real, t: Real) -> Nat:
    return 1 if (a + b + c + d + e + f == 0 and abs(master - x) + tol(0, 0) / 2 <= t) or (0 < least(a, b, c, d, e, f) and 0 < d and spread2(a, b, c, d - 1, e, f) <= t / 2 and abs(recur2(a, b, c, d - 1, e, f) - x) <= t / 2) or (0 < least(a, b, c, d, e, f) and 0 < f and spread2(c, a, b, f - 1, d, e) <= t / 2 and abs(recur2(c, a, b, f - 1, d, e) - x) <= t / 2) or (0 < a and spread(a - 1, b, c, d, e, f) <= 2 * t and abs(recur(a - 1, b, c, d, e, f) + contact(a - 1, b, c, d, e, f) - 4 * x) <= 2 * t) else 0
assert all(checked(slot(q, 0) + k, slot(q, 1) + k, slot(q, 2) + k, slot(q, 3) + k, slot(q, 4) + k, slot(q, 5) + k, stored(k, q), tol(total(q) + 6 * k, k)) == 1 if q < start(top + 1 - 6 * k) else 0 == 0 for q in range(start(top + 1)) for k in range(top // 6 + 1)) and all(start(n) <= start(top + 1) for n in range(top + 2))

# ---- 4. Two symmetric polynomials. Number 1 is 48 det^2. Number 0, times prod(r) sum(1/r^2), is above it times a power of s.
def wterms(k: Nat) -> Nat: ...
def wdeg(k: Nat) -> Nat: ...
def wcoef(k: Nat, t: Nat) -> Real: ...
def wexp(k: Nat, t: Nat, e: Nat) -> Nat: ...
@table(1000000, 6)
def digit(u: Nat, e: Nat) -> Nat:
    return u // 10 ** (5 - e) % 10
assert all(sum(wexp(k, t, e) for e in range(6)) == wdeg(k) for k in range(2) for t in range(wterms(k)))
assert wterms(1) == 3 and wdeg(1) == 6 and wcoef(1, 0) == 6 and wcoef(1, 1) == -2 and wcoef(1, 2) == -3 and all(wexp(1, 0, e) == digit(220200, e) and wexp(1, 1, e) == digit(220002, e) and wexp(1, 2, e) == digit(400200, e) for e in range(6))
# The difference is expanded on a tree of cones. Node n replaces vertex i = node(n, 1) of its parent node(n, 0)
# by a mixture, of kind node(n, 3), with vertex j = node(n, 2). node(n, 4) is 1 for a leaf, and 2 if node(n, 5) and node(n, 6) halve it.
nodes = size(9)
coneDeg = wdeg(0) + 10
def node(n: Nat, i: Nat) -> Nat: ...
def blend(k: Nat, i: Nat) -> Real: ...
def rank(a: Nat, b: Nat, c: Nat, d: Nat, e: Nat) -> Nat: ...
def expo(q: Nat, e: Nat) -> Nat: ...
assert all(rank(a, b, c, d, e) < size(10) and expo(rank(a, b, c, d, e), 0) == a and expo(rank(a, b, c, d, e), 1) == b and expo(rank(a, b, c, d, e), 2) == c and expo(rank(a, b, c, d, e), 3) == d and expo(rank(a, b, c, d, e), 4) == e and expo(rank(a, b, c, d, e), 5) == coneDeg - a - b - c - d - e for a in range(coneDeg + 1) for b in range(coneDeg + 1 - a) for c in range(coneDeg + 1 - a - b) for d in range(coneDeg + 1 - a - b - c) for e in range(coneDeg + 1 - a - b - c - d))
def moved(i: Nat, j: Nat, q: Nat, t: Nat, e: Nat) -> Nat:
    return expo(q, e) - (t if e == i else 0) + (t if e == j else 0)
@table(6, 6, size(10), coneDeg + 1)
def move(i: Nat, j: Nat, q: Nat, t: Nat) -> Nat:
    return rank(moved(i, j, q, t, 0), moved(i, j, q, t, 1), moved(i, j, q, t, 2), moved(i, j, q, t, 3), moved(i, j, q, t, 4)) if t <= expo(q, i) else 0
@table(size(11), coneDeg + 1, coneDeg + 1, coneDeg + 1)
def binomial(k: Nat, x: Nat, y: Nat, t: Nat) -> Real:
    return blend(k, 0) ** (x - t) * blend(k, 1) ** t * choose(y + t, t)
@table(size(10))
def orthant(q: Nat) -> Real:
    return sum(wcoef(0, t) * sum(real(1) if prod(1 if expo(q, perm(s, e)) == wexp(0, t, e) + (0 if e == i else 2) else 0 for e in range(6)) != 0 else 0 for s in range(24) for i in range(6)) for t in range(wterms(0))) - sum(wcoef(1, t) * sum(factorial(wdeg(0) - 2) / prod(factorial(expo(q, perm(s, e)) - (wexp(1, t, e) + 1)) for e in range(6)) if sum(wexp(1, t, e) + 1 - expo(q, perm(s, e)) for e in range(6)) == 0 else 0 for s in range(24)) for t in range(wterms(1)))
# Sums of under eight terms don't start threads.
@table(size(17), size(10))
def cone(n: Nat, q: Nat) -> Real:
    return sum(cone(node(n, 0), move(node(n, 1), node(n, 2), q, 7 * u + t)) * binomial(node(n, 3), expo(q, node(n, 1)), expo(q, node(n, 2)), 7 * u + t) for u in range(expo(q, node(n, 1)) // 7 + 1) for t in range(min(7, expo(q, node(n, 1)) + 1 - 7 * u))) if node(n, 0) < n else orthant(q)
# The same function, for the leaves, which come after the table's end.
def leaf(n: Nat, q: Nat) -> Real:
    return sum(cone(node(n, 0), move(node(n, 1), node(n, 2), q, t)) * binomial(node(n, 3), expo(q, node(n, 1)), expo(q, node(n, 2)), t) for t in range(expo(q, node(n, 1)) + 1)) if node(n, 0) < n else orthant(q)
@table(nodes, 6, 6)
def corner(n: Nat, i: Nat, e: Nat) -> Real:
    return (blend(node(n, 3), 0) * corner(node(n, 0), i, e) + blend(node(n, 3), 1) * corner(node(n, 0), node(n, 2), e) if i == node(n, 1) else corner(node(n, 0), i, e)) if node(n, 0) < n else real(1) if i == e else 0
assert blend(0, 0) == 1 / 2 and blend(0, 1) == 1 / 2 and all(node(n, 1) < 6 and node(n, 2) < 6 and node(n, 1) != node(n, 2) for n in range(nodes))
assert all(node(n, 4) == 0 or (node(n, 4) == 1 and all(0 <= leaf(n, q) for q in range(size(10)))) or (node(node(n, 5), 1) == node(node(n, 6), 2) and node(node(n, 5), 2) == node(node(n, 6), 1) and all(n < node(n, 5 + i) and node(n, 5 + i) < nodes and node(node(n, 5 + i), 0) == n and node(node(n, 5 + i), 3) == 0 and node(node(n, 5 + i), 4) != 0 for i in range(2))) for n in range(nodes))
def ray(c: Nat, i: Nat) -> Nat:
    return 444000 if i == 0 else 422022 if i == 1 else 221112 if i == 2 else 222222 if i == 3 else (202202 if c == 0 else 22022) if i == 4 else 202202 if c == 2 else 220220
assert all(size(12 + c) < nodes and node(size(12 + c), 4) != 0 and all(corner(size(12 + c), i, e) == digit(ray(c, i), e) for i in range(6) for e in range(6)) for c in range(3))

# ---- 5. The trial function is det exp(-s/2) times the sum of radial(a, j) s^(j - deg) trial(a, .).
# Symmetric polynomials are stored by orbits of monomials.
deg = size(5)
shapes = size(6)
radials = size(7)
shift = par(2) + par(3)
def base(x: Nat, y: Nat, z: Nat) -> Nat: ...
def keys(p: Nat, e: Nat) -> Nat: ...
def first(n: Nat) -> Nat: ...
def orbits(n: Nat) -> Nat: ...
def orbitOf(p: Nat) -> Nat: ...
def limb(l: Nat, a: Nat, p: Nat) -> Real: ...
def radial(a: Nat, j: Nat) -> Real: ...
def radialLow(a: Nat, j: Nat) -> Real: ...
def key(n: Nat, p: Nat, e: Nat) -> Nat:
    return keys(first(n) + p, e)
def idx(a: Nat, b: Nat, c: Nat, d: Nat, e: Nat, f: Nat) -> Nat:
    u = (a + d) * 64 + min(a, d)
    v = (b + e) * 64 + min(b, e)
    w = (c + f) * 64 + min(c, f)
    x = max(max(u, v), w)
    y = max(min(u, v), min(max(u, v), w))
    z = min(min(u, v), w)
    return orbitOf(base(x // 64, y // 64, z // 64) + 2 * ((x % 64 * (y // 128 + 1) + y % 64) * (z // 128 + 1) + z % 64) + flips(a, b, c, d, e, f))
def listed(n: Nat, a: Nat, b: Nat, c: Nat, d: Nat, e: Nat, f: Nat) -> Nat:
    p = idx(a, b, c, d, e, f)
    return 1 if p < orbits(n) and sum(1 if a == key(n, p, perm(s, 0)) and b == key(n, p, perm(s, 1)) and c == key(n, p, perm(s, 2)) and d == key(n, p, perm(s, 3)) and e == key(n, p, perm(s, 4)) and f == key(n, p, perm(s, 5)) else 0 for s in range(24)) != 0 else 0
def used(k: Nat) -> Nat:
    return deg if k == 0 else deg + (k + 3)
assert all(listed(used(k), a, b, c, d, e, used(k) - a - b - c - d - e) == 1 for k in range(4) for a in range(used(k) + 1) for b in range(used(k) + 1 - a) for c in range(used(k) + 1 - a - b) for d in range(used(k) + 1 - a - b - c) for e in range(used(k) + 1 - a - b - c - d))
assert all(sum(key(used(k), p, e) for e in range(6)) == used(k) and idx(key(used(k), p, perm(s, 0)), key(used(k), p, perm(s, 1)), key(used(k), p, perm(s, 2)), key(used(k), p, perm(s, 3)), key(used(k), p, perm(s, 4)), key(used(k), p, perm(s, 5))) == p for k in range(4) for p in range(orbits(used(k))) for s in range(24))
@table(shapes, orbits(deg))
def trial(a: Nat, p: Nat) -> Real:
    return sum(limb(l, a, p) for l in range(size(8)))
def profile(a: Nat, j: Nat) -> Real:
    return radial(a, j) + radialLow(a, j)
# Differentiating as the digits of v say, and multiplying by the monomial u, takes orbit src to orbit p, times mult.
def before(n: Nat, p: Nat, s: Nat, u: Nat, v: Nat, e: Nat) -> Nat:
    return key(n, p, perm(s, e)) - digit(u, e) + digit(v, e)
def lacking(n: Nat, p: Nat, s: Nat, u: Nat) -> Nat:
    return sum(digit(u, e) - key(n, p, perm(s, e)) for e in range(6))
def mult(n: Nat, p: Nat, s: Nat, u: Nat, v: Nat) -> Nat:
    return prod(before(n, p, s, u, v, e) - i for e in range(6) for i in range(digit(v, e)))
def src(n: Nat, p: Nat, s: Nat, u: Nat, v: Nat) -> Nat:
    return idx(before(n, p, s, u, v, 0), before(n, p, s, u, v, 1), before(n, p, s, u, v, 2), before(n, p, s, u, v, 3), before(n, p, s, u, v, 4), before(n, p, s, u, v, 5))
def act(n: Nat, a: Nat, u: Nat, v: Nat, p: Nat) -> Real:
    return sum(mult(n, p, s, u, v) * trial(a, src(n, p, s, u, v)) if lacking(n, p, s, u) == 0 else 0 for s in range(24))
def cosine(n: Nat, a: Nat, v: Nat, p: Nat) -> Real:
    return act(n, a, 201111, v, p) + act(n, a, 21111, v, p) + -1 * act(n, a, 1113, v, p)
# These end as the product of the distances times: s^2 Laplacian, s sum(1/r), s grad s . grad, |grad s|^2, and 1.
@table(shapes, orbits(deg + 4))
def stage4(a: Nat, p: Nat) -> Real:
    return 1 / 2 * (act(deg + 4, a, 111111, 200000, p) + cosine(deg + 4, a, 110000, p)) + 2 * act(deg + 4, a, 11111, 100000, p)
@table(3, shapes, orbits(deg + 5))
def stage5(k: Nat, a: Nat, p: Nat) -> Real:
    return 1 / 4 * sum(mult(deg + 5, p, s, 100000, 0) * stage4(a, src(deg + 5, p, s, 100000, 0)) if lacking(deg + 5, p, s, 100000) == 0 else 0 for s in range(24)) if k == 0 else 1 / 4 * act(deg + 5, a, 11111, 0, p) if k == 1 else 1 / 2 * (act(deg + 5, a, 111111, 100000, p) + cosine(deg + 5, a, 100000, p))
@table(5, shapes, orbits(deg + 6))
def stage6(k: Nat, a: Nat, p: Nat) -> Real:
    return 1 / 4 * sum(mult(deg + 6, p, s, 100000, 0) * stage5(k, a, src(deg + 6, p, s, 100000, 0)) if lacking(deg + 6, p, s, 100000) == 0 else 0 for s in range(24)) if k < 3 else 1 / 2 * (act(deg + 6, a, 111111, 0, p) + cosine(deg + 6, a, 0, p)) if k == 3 else act(deg + 6, a, 111111, 0, p) / 24
def coupling(k: Nat, l: Nat, n: Real) -> Real:
    return (-(1 / 2) if k == 0 else -4 * n if k == 1 else -n if k == 2 else n * (1 - n) / 2 if k == 3 else 0) if l == 0 else (2 - charge / 2 if k == 1 else 1 / 2 if k == 2 else n / 2 if k == 3 else 0) if l == 1 else -(1 / 8) if k == 3 else shift if k == 4 else 0
@table(radials + 2, shapes, 5)
def mixing(i: Nat, a: Nat, k: Nat) -> Real:
    return sum(profile(a, j) * coupling(k, l, real(j) - deg) if i == j + l else 0 for j in range(radials) for l in range(3))
@table(orbits(deg + 6), radials + 2)
def residual(p: Nat, i: Nat) -> Real:
    return sum(mixing(i, a, k) * stage6(k, a, p) for a in range(shapes) for k in range(5))

# ---- 6. Form 0 bounds the squared residual over sum(1/r^2), and form 1 is its overlap with the trial function.
# Side 0 of a form is made from the residual. Form k pairs it with side k, and side 1 is the trial function.
@table(radials + 2, radials + 2)
def lower(i: Nat, j: Nat) -> Real:
    return choose(i, j) * (factorial(12 + i) / factorial(12 + j)) if j <= i else 0
@table(2, radials + 2)
def scale(k: Nat, j: Nat) -> Real:
    return factorial(j) * factorial(12 + j) if k == 0 else 1
assert all(sum(scale(0, j) * (lower(i, j) * lower(l, j)) for j in range(radials + 2)) == factorial(10 + i + l + 2) for i in range(radials + 2) for l in range(radials + 2))
def columns(k: Nat) -> Nat:
    return radials + 2 if k == 0 else shapes
@table(radials + 2, shapes)
def against(i: Nat, a: Nat) -> Real:
    return sum(profile(a, j) * factorial(10 + i + j + 2) for j in range(radials))
@table(2, orbits(deg + 6), radials + 2)
def combined(k: Nat, p: Nat, j: Nat) -> Real:
    return sum((lower(i, j) if k == 0 else against(i, j)) * residual(p, i) for i in range(radials + 2)) if j < columns(k) else 0
def sideDeg(x: Nat) -> Nat:
    return deg + 6 if x == 0 else deg
def side(k: Nat, x: Nat, j: Nat, p: Nat) -> Real:
    return combined(k, p, j) if x == 0 else trial(j, p)
def formDeg(k: Nat) -> Nat:
    return sideDeg(0) + sideDeg(k)
def pick(a: Nat, b: Nat, c: Nat, d: Nat, e: Nat, f: Nat, i: Nat) -> Nat:
    return (a if i == 0 else b if i == 1 else c) if i < 3 else d if i == 3 else e if i == 4 else f
def weighted(k: Nat, a: Nat, b: Nat, c: Nat, d: Nat, e: Nat, f: Nat) -> Real:
    @table(24, 6)
    def m(s: Nat, i: Nat) -> Nat:
        return pick(a, b, c, d, e, f, perm(s, i))
    return sum(wcoef(k, t) * sum(moment(m(s, 0) + wexp(k, t, 0), m(s, 1) + wexp(k, t, 1), m(s, 2) + wexp(k, t, 2), m(s, 3) + wexp(k, t, 3), m(s, 4) + wexp(k, t, 4), m(s, 5) + wexp(k, t, 5)) for s in range(24)) for t in range(wterms(k)))
# Adding and subtracting a large number only shortens the ball's midpoint.
def trim(x: Real, y: Real) -> Real:
    return x + y - y
# Binary forms in each pair of opposite edges are multiplied by evaluating them at the points (abscissa(i), abscissa(mirror(i))).
half = deg + 7
def abscissa(i: Nat) -> Real: ...
def mirror(i: Nat) -> Nat:
    return i + 1 - 2 * (i % 2)
@table(2 * half, 2 * half, 2 * half)
def powers(n: Nat, i: Nat, h: Nat) -> Real:
    return abscissa(i) ** h * abscissa(mirror(i)) ** (n - h)
@table(2 * half + 1, 2 * half, 2 * half)
def lagrange(n: Nat, i: Nat, h: Nat) -> Real:
    return (1 if h == 0 else 0) if n == 0 else lagrange(n - 1, i, h) if n - 1 == i else (0 if h == 0 else abscissa(mirror(n - 1)) * lagrange(n - 1, i, h - 1)) - abscissa(n - 1) * lagrange(n - 1, i, h)
def paired(n: Nat, i: Nat, j: Nat) -> Real:
    return sum(lagrange(n + 1, i, h) * powers(n, j, h) for h in range(n + 1))
assert all(paired(n, i, i) != 0 and all(i == j or paired(n, i, j) == 0 for j in range(n + 1)) for n in range(2 * half) for i in range(n + 1))
def inverse(n: Nat, i: Nat, h: Nat) -> Real:
    return lagrange(n + 1, i, h) / paired(n, i, i) if i <= n else 0
@table(2 * half, 2 * half, 2 * half)
def dual(n: Nat, i: Nat, h: Nat) -> Real:
    x = (inverse(n, i, h) + inverse(n, mirror(i), n - h)) / 2
    return trim(x, x * real(2) ** size(15))
def tri(n: Nat, h: Nat) -> Nat:
    return n * (n + 1) // 2 + h
def triN(t: Nat) -> Nat: ...
def triH(t: Nat) -> Nat: ...
assert all(triN(tri(n, h)) == n and triH(tri(n, h)) == h for n in range(2 * half) for h in range(n + 1))
def copies(x: Nat, y: Nat, z: Nat) -> Nat:
    return 4 if x == z else 12 if x == y or y == z else 24
def form(k: Nat) -> Real:
    D = formDeg(k)
    @table(D // 6 + 1, start(D + 1) - start(D))
    def cache(l: Nat, i: Nat) -> Real:
        q = start(D - 6 * l) + i
        return trim(weighted(k, slot(q, 0) + l, slot(q, 1) + l, slot(q, 2) + l, slot(q, 3) + l, slot(q, 4) + l, slot(q, 5) + l), prod(factorial(slot(q, e) + l) for e in range(6)) * real(2) ** size(16)) if q < start(D + 1 - 6 * l) else 0
    def cached(a: Nat, b: Nat, c: Nat, d: Nat, e: Nat, f: Nat) -> Real:
        return cache(least(a, b, c, d, e, f), place(a, b, c, d, e, f) - start(D - 6 * least(a, b, c, d, e, f)))
    def plane(p1: Nat) -> Real:
        @table(tri(D + 1, 0), tri(D + 1, 0))
        def w1(t3: Nat, t2: Nat) -> Real:
            n1 = D - triN(t2) - triN(t3)
            return sum(cached(h, triH(t2), triH(t3), n1 - h, triN(t2) - triH(t2), triN(t3) - triH(t3)) * dual(n1, 2 * p1, h) for h in range(n1 + 1)) if 2 * p1 + triN(t2) + triN(t3) <= D and 2 * p1 <= triN(t2) and 2 * p1 <= triN(t3) else 0
        @table(k + 1, tri(deg + 7, 0), columns(k), tri(deg + 7, 0))
        def v1(x: Nat, t3: Nat, j: Nat, t2: Nat) -> Real:
            n1 = sideDeg(x) - triN(t2) - triN(t3)
            return sum(side(k, x, j, idx(h, triH(t2), triH(t3), n1 - h, triN(t2) - triH(t2), triN(t3) - triH(t3))) * powers(n1, 2 * p1, h) for h in range(n1 + 1)) if triN(t2) + triN(t3) <= sideDeg(x) else 0
        def row(p2: Nat) -> Real:
            @table(D + 1, tri(D + 1, 0))
            def w2(n2: Nat, t3: Nat) -> Real:
                return sum(w1(t3, tri(n2, h)) * dual(n2, 2 * p2, h) for h in range(n2 + 1)) if 2 * p1 + n2 + triN(t3) <= D and 2 * p2 <= n2 and 2 * p2 <= triN(t3) else 0
            @table(k + 1, deg + 7, columns(k), tri(deg + 7, 0))
            def v2(x: Nat, n2: Nat, j: Nat, t3: Nat) -> Real:
                return sum(v1(x, t3, j, tri(n2, h)) * powers(n2, 2 * p2, h) for h in range(n2 + 1)) if n2 + triN(t3) <= sideDeg(x) and max(2 * p1, sideDeg(x) - n2 - triN(t3)) + max(2 * p2, n2) + max(2 * p2, triN(t3)) <= D else 0
            def point(i3: Nat) -> Real:
                p3 = i3 // 2
                @table(D + 1, D + 1)
                def w3(n3: Nat, n2: Nat) -> Real:
                    return sum(w2(n2, tri(n3, h)) * dual(n3, i3, h) for h in range(n3 + 1)) if 2 * p1 + n2 + n3 <= D and 2 * p2 <= n2 and 2 * p3 <= n3 else 0
                @table(k + 1, deg + 7, deg + 7, columns(k))
                def v3(x: Nat, n3: Nat, n2: Nat, j: Nat) -> Real:
                    return sum(v2(x, n2, j, tri(n3, h)) * powers(n3, i3, h) for h in range(n3 + 1)) if n2 + n3 <= sideDeg(x) and max(2 * p1, sideDeg(x) - n2 - n3) + max(2 * p2, n2) + max(2 * p3, n3) <= D else 0
                @table(deg + 7, deg + 7, columns(k))
                def v4(n3: Nat, n2: Nat, j: Nat) -> Real:
                    return v3(k, n3, n2, j) * scale(k, j)
                return sum((2 if k == 0 and m3 < n3 else 1) * sum(w3(n3 + m3, n2 + m2) * sum(v3(0, n3, n2, j) * v4(m3, m2, j) for j in range(columns(k))) if 2 * p1 + (n2 + m2) + (n3 + m3) <= D and 2 * p2 <= n2 + m2 else 0 for m2 in range(sideDeg(k) + 1 - m3)) if (k != 0 or m3 <= n3) and 2 * p3 <= n3 + m3 and 2 * p1 + 2 * p2 + (n3 + m3) <= D else 0 for n3 in range(sideDeg(0) + 1) for n2 in range(sideDeg(0) + 1 - n3) for m3 in range(sideDeg(k) + 1))
            return sum(copies(p1, p2, i3 // 2) * point(i3) if p2 <= i3 // 2 and 2 * (p1 + p2 + i3 // 2) <= D else 0 for i3 in range(2 * half))
        return sum(row(p2) if p1 <= p2 and 2 * (p1 + p2 + p2) <= D else 0 for p2 in range(half))
    # Two short loops run one plane at a time, and leave the cores to the work inside it.
    return sum(plane(4 * i + l) if 6 * (4 * i + l) <= D else 0 for i in range(4) for l in range(4))
def noise(k: Nat) -> Real:
    return 24 * sum(abs(wcoef(k, t)) for t in range(wterms(k))) * (2 * tol(top, top // 6))
def formError(k: Nat) -> Real:
    return sum(abs(scale(k, j)) * (noise(k) * (real(sideDeg(0) + 1) ** 6 * sum(abs(side(k, 0, j, p)) for p in range(orbits(sideDeg(0))))) * (real(sideDeg(k) + 1) ** 6 * sum(abs(side(k, k, j, p)) for p in range(orbits(sideDeg(k)))))) for j in range(columns(k)))
# The norm is at least twice the overlap with det exp(-s/2) sum(profile(shapes, j) s^j), less that function's norm.
@table(shapes + 1)
def overlap(a: Nat) -> Real:
    return sum(profile(a, i) * profile(shapes, j) * factorial(12 + i + j + 2) for i in range(radials) for j in range(radials))
@table(orbits(deg))
def projected(p: Nat) -> Real:
    return sum(overlap(a) * trial(a, p) for a in range(shapes))
def normTerm(a: Nat, b: Nat, c: Nat, d: Nat, e: Nat, f: Nat) -> Real:
    return projected(idx(a, b, c, d, e, f)) * weighted(1, a + 1, b + 1, c + 1, d + 1, e + 1, f + 1) - abs(projected(idx(a, b, c, d, e, f))) * noise(1)
norm = show(2 * (sum(normTerm(h1, h2, h3, deg - n2 - n3 - h1, n2 - h2, n3 - h3) for n3 in range(deg + 1) for n2 in range(deg + 1 - n3) for h3 in range(n3 + 1) for h2 in range(n2 + 1) for h1 in range(deg - n2 - n3 + 1)) / factorial(deg + 14)) - (overlap(shapes) * weighted(1, 1, 1, 1, 1, 1, 1) + abs(overlap(shapes)) * noise(1)) / factorial(14))
error0 = show(formError(0) / factorial(formDeg(0) + wdeg(0) + 2))
error1 = show(formError(1) / factorial(formDeg(1) + wdeg(1) + 2))
excess = show(form(1) / factorial(formDeg(1) + wdeg(1) + 2))
variance = show(form(0) / factorial(formDeg(0) + wdeg(0) + 2))

# ---- 7. Temple's inequality, and the Rayleigh quotient.
margin = 9 / 8 * (1 - charge / pull(1))
assert deg < 42 and formDeg(0) + wdeg(0) <= top and 2 <= wdeg(0) and 0 < margin and all(0 < charge and charge <= pull(c) and charge / pull(c) * (3 * (floor0(c) + floor1(c) + share(c))) <= shift for c in range(2))
assert variance + error0 < margin * (excess - error1)
assert shift <= -(-0.71713584107363351159001) / (2 / charge) ** 2 and -(-0.71713584107363351145093) / (2 / charge) ** 2 <= shift and excess + error1 < (shift - -(-0.71713584107363351145093) / (2 / charge) ** 2) * norm
```

The certificate's arrays, by value or by size: par = [3.0, 16777216.0, 1.6135556424156754, 5.892662630260358e-18]; faceBase: 87 × 87 × 45; block: 53923 × 4; start: 86; turn: 128; rule: 3 × 40 × 10; rules = [13, 24, 15]; node: 1144 × 7; blend: 19 × 2; rank: 19 × 19 × 19 × 19 × 19; expo: 33649 × 6; wterms = [46, 3]; wdeg = [8, 6]; wcoef: 2 × 46; wexp: 2 × 46 × 6; base: 39 × 39 × 39; orbitOf: 164580; keys: 128621 × 6; first: 39; orbits: 39; limb: 2 × 10 × 18834; radial: 11 × 19; radialLow: 11 × 19; abscissa: 78; triN: 3081; triH: 3081; pull = [3.0, 3.2636507319962744]; kappa = [0.609, 0.6625210985952438]; floor0 = [0.250000025, 0.2958726990444841]; floor1 = [9e-06, 1.0651416100459817e-05]; share = [0.28035566184845395, 0.2892321118985459]; wdata: 2 × 110 × 6; xdata: 2 × 8; mix: 2 × 4; level = [-0.7071529157979386, -0.6591973763945298]; size = [110, 84, 510, 10, 1000, 32, 10, 19, 2, 1144, 33649, 19, 36, 198, 413, 608, 544, 620].

The calls to `show` printed:

```text
[0.003078955848691839948383674 +/- 2.79e-28]
[1.608238484071340868969784e-50 +/- 4.96e-75]
[1.459424472022542117005388e-45 +/- 2.65e-71]
[9.629486391588463457564974e-22 +/- 3.19e-47]
[8.744118145699829840343962e-23 +/- 2.47e-48]
```

## Proof

Comments that start with `-->` or `/->` are Lean's own output: what is new in the first goal and its hypotheses before the next tactic, apart from very long entries. In them, … is a subterm that hasn't changed since that goal or hypothesis was last shown.

```lean
set_option maxHeartbeats 2000000

/-! General analysis: integration by parts along almost every line, a Sobolev class, density of polynomials. -/
noncomputable section
open MeasureTheory Filter Topology Set Asymptotics
namespace WD
abbrev E := EuclideanSpace ℝ (Fin 3)
variable {Y : Type} [NormedAddCommGroup Y] [NormedSpace ℝ Y]

/-- `f` is differentiable at `x`, with derivative `a` along `v`. -/
def HD (f : Y → ℝ) (a : ℝ) (x v : Y) : Prop := ∃ L : Y →L[ℝ] ℝ, HasFDerivAt f L x ∧ L v = a
section
variable {f g f1 f2 g1 g2 : Y → ℝ} {a b : ℝ} {x v : Y} {S : Set Y}
lemma HD.eq (h : HD f a x v) : fderiv ℝ f x v = a := by obtain ⟨L, h, rfl⟩ := h; /-> L : Y →L[ℝ] ℝ;  h : HasFDerivAt f L x  ⊢ (fderiv ℝ f x) v = L v -/ rw [h.fderiv]
lemma HD.diff (h : HD f a x v) : DifferentiableAt ℝ f x := by obtain ⟨L, h, -⟩ := h; /-> L : Y →L[ℝ] ℝ;  h : HasFDerivAt f L x -/ exact h.differentiableAt
lemma HD.of (h : DifferentiableAt ℝ f x) : HD f (fderiv ℝ f x v) x v := ⟨_, h.hasFDerivAt, rfl⟩
lemma HD.cast (h : HD f a x v) (e : a = b) : HD f b x v := e ▸ h
lemma HD.const (c : ℝ) : HD (fun _ => c) 0 x v := ⟨_, hasFDerivAt_const _ _, rfl⟩
lemma HD.lin (L : Y →L[ℝ] ℝ) : HD (fun x => L x) (L v) x v := ⟨_, L.hasFDerivAt, rfl⟩
lemma HD.add (h : HD f a x v) (k : HD g b x v) : HD (fun x => f x + g x) (a + b) x v := by
  obtain ⟨L, h, rfl⟩ := h; obtain ⟨M, k, rfl⟩ := k; /-> L : Y →L[ℝ] ℝ;  h : HasFDerivAt f L x;  M : Y →L[ℝ] ℝ;  k : HasFDerivAt g M x  ⊢ HD (fun x => f x + g x) (L v + M v) x v -/ exact ⟨_, h.add k, rfl⟩
lemma HD.mul (h : HD f a x v) (k : HD g b x v) : HD (fun x => f x * g x) (a * g x + f x * b) x v := by
  obtain ⟨L, h, rfl⟩ := h; obtain ⟨M, k, rfl⟩ := k; exact ⟨_, h.mul k, by simp; ring⟩
lemma HD.comp {φ : ℝ → ℝ} (h : HD f a x v) (k : HasDerivAt φ b (f x)) : HD (fun x => φ (f x)) (b * a) x v := by
  obtain ⟨L, h, rfl⟩ := h; /-> L : Y →L[ℝ] ℝ;  h : HasFDerivAt f L x  ⊢ HD (fun x => φ (f x)) (b * L v) x v -/ exact ⟨_, k.comp_hasFDerivAt x h, by simp⟩
lemma HD.norm (L : Y →L[ℝ] E) (h : L x ≠ 0) : HD (fun x => ‖L x‖) (inner ℝ (L v) (L x) * ‖L x‖⁻¹) x v := by
  have h1 : HD (fun x => ‖L x‖ ^ 2) (2 * inner ℝ (L v) (L x)) x v :=
    ⟨_, L.hasFDerivAt.norm_sq, by simp [real_inner_comm]⟩
  have h2 := h1.comp (Real.hasDerivAt_sqrt (x := ‖L x‖ ^ 2) (by simpa using h))
  --> h2 : HD (fun x => √(‖L x‖ ^ 2)) (1 / (2 * √(‖L x‖ ^ 2)) * (2 * inner ℝ (L v) (L x))) x v
  simp only [Real.sqrt_sq (norm_nonneg _)] at h2
  --> h2 : HD (fun x => ‖L x‖) (1 / (2 * ‖L x‖) * (2 * inner ℝ (L v) (L x))) x v
  exact h2.cast (by ring)
lemma HD.line {t : ℝ} (h : HD f a (x + t • v) v) : HasDerivAt (fun t : ℝ => f (x + t • v)) a t := by
  obtain ⟨L, h, rfl⟩ := h
  --> L : Y →L[ℝ] ℝ;  h : HasFDerivAt f L (x + t • v)  ⊢ HasDerivAt (fun t => f (x + t • v)) (L v) t
  have : HasDerivAt (fun t : ℝ => x + t • v) v t := by simpa using ((hasDerivAt_id t).smul_const v).const_add x
  exact h.comp_hasDerivAt t this

/-- First and second derivatives along `v` on `S`. -/
def JS (S : Set Y) (v : Y) (f f1 f2 : Y → ℝ) : Prop := ∀ x ∈ S, HD f (f1 x) x v ∧ HD f1 (f2 x) x v
lemma JS.const (c : ℝ) : JS S v (fun _ => c) (fun _ => 0) (fun _ => 0) := fun _ _ => ⟨.const _, .const _⟩
lemma JS.lin (L : Y →L[ℝ] ℝ) : JS S v (fun x => L x) (fun _ => L v) (fun _ => 0) := fun _ _ => ⟨.lin _, .const _⟩
lemma JS.add (h : JS S v f f1 f2) (k : JS S v g g1 g2) :
    JS S v (fun x => f x + g x) (fun x => f1 x + g1 x) (fun x => f2 x + g2 x) :=
  fun x hx => ⟨(h x hx).1.add (k x hx).1, (h x hx).2.add (k x hx).2⟩
lemma JS.mul (h : JS S v f f1 f2) (k : JS S v g g1 g2) :
    JS S v (fun x => f x * g x) (fun x => f1 x * g x + f x * g1 x)
      (fun x => f2 x * g x + 2 * (f1 x * g1 x) + f x * g2 x) := …  -- left out, as it's much like another proof
lemma JS.comp (h : JS S v f f1 f2) (φ φ1 φ2 : ℝ → ℝ)
    (k : ∀ x ∈ S, HasDerivAt φ (φ1 (f x)) (f x) ∧ HasDerivAt φ1 (φ2 (f x)) (f x)) :
    JS S v (fun x => φ (f x)) (fun x => φ1 (f x) * f1 x) (fun x => φ2 (f x) * f1 x ^ 2 + φ1 (f x) * f2 x) :=
  fun x hx => ⟨(h x hx).1.comp (k x hx).1, (((h x hx).1.comp (k x hx).2).mul (h x hx).2).cast (by ring)⟩
lemma JS.exp (h : JS S v f f1 f2) : JS S v (fun x => Real.exp (f x)) (fun x => Real.exp (f x) * f1 x)
    (fun x => Real.exp (f x) * f1 x ^ 2 + Real.exp (f x) * f2 x) :=
  h.comp Real.exp Real.exp Real.exp fun _ _ => ⟨Real.hasDerivAt_exp _, Real.hasDerivAt_exp _⟩
lemma JS.sum {ι : Type} (s : Finset ι) {f f1 f2 : ι → Y → ℝ} (h : ∀ i, JS S v (f i) (f1 i) (f2 i)) :
    JS S v (fun x => ∑ i ∈ s, f i x) (fun x => ∑ i ∈ s, f1 i x) (fun x => ∑ i ∈ s, f2 i x) := by
  induction s using Finset.cons_induction with
  --> ⊢ JS S v (fun x => ∑ i ∈ ∅, f i x) (fun x => ∑ i ∈ ∅, f1 i x) fun x => ∑ i ∈ ∅, f2 i x
  | empty => simpa using JS.const 0
  --> i : ι;  hi : i ∉ s
  --> ih : JS S v (fun x => ∑ i ∈ s, f i x) (fun x => ∑ i ∈ s, f1 i x) fun x => ∑ i ∈ s, f2 i x
  --> ⊢ JS S v (fun x => ∑ i ∈ Finset.cons i s hi, f i x) (fun x => ∑ i ∈ Finset.cons i s hi, f1 i x) fun x => ∑ i ∈ Finset.cons i s hi, f2 i x
  | cons i s hi ih => simpa only [Finset.sum_cons] using (h i).add ih
def slope (L : Y →L[ℝ] E) (v x : Y) : ℝ := inner ℝ (L v) (L x) * ‖L x‖⁻¹
lemma JS.norm (L : Y →L[ℝ] E) (h : ∀ x ∈ S, L x ≠ 0) :
    JS S v (fun x => ‖L x‖) (slope L v) (fun x => (‖L v‖ ^ 2 - slope L v x ^ 2) * ‖L x‖⁻¹) := by
  refine fun x hx => ⟨.norm L (h x hx), ?_⟩
  --> x : Y;  hx : x ∈ S  ⊢ HD (slope L v) ((fun x => (‖L v‖ ^ 2 - slope L v x ^ 2) * ‖L x‖⁻¹) x) x v
  refine ((HD.lin ((innerSL ℝ (L v)).comp L)).mul ((HD.norm L (h x hx)).comp (hasDerivAt_inv (by simpa using h x hx)))).cast ?_
  --> ⊢ ((innerSL ℝ) (L v) ∘SL L) v * ‖L x‖⁻¹ + ((innerSL ℝ) (L v) ∘SL L) x * (-(‖L x‖ ^ 2)⁻¹ * (inner ℝ (L v) (L x) * ‖L x‖⁻¹)) = … x
  simp [slope]; /-> ⊢ ‖L v‖ ^ 2 * ‖L x‖⁻¹ + -(inner ℝ (L v) (L x) * ((‖L x‖ ^ 2)⁻¹ * (inner ℝ (L v) (L x) * ‖L x‖⁻¹))) = (‖L v‖ ^ 2 - (inner ℝ (L v) (L x) * ‖L x‖⁻¹) ^ 2) * ‖L x‖⁻¹ -/ ring
lemma JS.dd (h : JS S v f f1 f2) (hS : IsOpen S) (e : ∀ x ∈ S, g x = f x) (hx : x ∈ S) :
    fderiv ℝ (fun y => fderiv ℝ g y v) x v = f2 x := by
  have : (fun y => fderiv ℝ g y v) =ᶠ[𝓝 x] f1 := by
    filter_upwards [hS.mem_nhds hx] with y hy
    --> y : Y;  hy : y ∈ S  ⊢ (fderiv ℝ g y) v = f1 y
    rw [← (h y hy).1.eq, (eventuallyEq_of_mem (hS.mem_nhds hy) e).fderiv_eq]
  rw [this.fderiv_eq, (h x hx).2.eq]
lemma abs_slope (L : Y →L[ℝ] E) : |slope L v x| ≤ ‖L v‖ := by
  rw [slope, abs_mul, abs_inv, abs_norm, ← div_eq_mul_inv]
  --> ⊢ |inner ℝ (L v) (L x)| / ‖L x‖ ≤ ‖L v‖
  exact div_le_of_le_mul₀ (norm_nonneg _) (norm_nonneg _) (abs_real_inner_le_norm _ _)
end

lemma pow_le_exp (n : ℕ) {c : ℝ} (hc : 0 < c) : ∃ C, 0 ≤ C ∧ ∀ r : ℝ, 0 ≤ r → (1 + r) ^ n ≤ C * Real.exp (c * r) := by
  refine ⟨n.factorial * Real.exp c / c ^ n, by positivity, fun r hr => ?_⟩
  --> r : ℝ;  hr : 0 ≤ r  ⊢ (1 + r) ^ n ≤ ↑n.factorial * Real.exp c / c ^ n * Real.exp (c * r)
  have := Real.pow_div_factorial_le_exp (x := c * (1 + r)) (by positivity) n
  --> this : (c * (1 + r)) ^ n / ↑n.factorial ≤ Real.exp (c * (1 + r))
  rw [div_le_iff₀ (by positivity), mul_pow, mul_add, mul_one, Real.exp_add] at this
  --> this : c ^ n * (1 + r) ^ n ≤ Real.exp c * Real.exp (c * r) * ↑n.factorial
  rw [div_mul_eq_mul_div, le_div_iff₀ (by positivity)]; /-> ⊢ (1 + r) ^ n * c ^ n ≤ ↑n.factorial * Real.exp c * Real.exp (c * r) -/ linarith
lemma gamma_int (n : ℕ) {c : ℝ} (hc : 0 < c) :
    ∫ r in Ioi (0 : ℝ), r ^ n * Real.exp (-(c * r)) = n.factorial / c ^ (n + 1) := by
  have := Real.integral_rpow_mul_exp_neg_mul_Ioi (a := n + 1) (by positivity) hc
  rw [Real.Gamma_nat_eq_factorial, add_sub_cancel_right] at this
  norm_cast at this; rw [this, one_div, inv_pow]; ring
lemma gamma_integrable (n : ℕ) {c : ℝ} (hc : 0 < c) :
    IntegrableOn (fun r : ℝ => r ^ n * Real.exp (-(c * r))) (Ioi 0) :=
  Integrable.of_integral_ne_zero (by rw [gamma_int n hc]; positivity)

variable [FiniteDimensional ℝ Y] [MeasurableSpace Y] [BorelSpace Y] [Nontrivial Y] {μ : Measure Y} [μ.IsAddHaarMeasure]

lemma integrable_exp {c : ℝ} (hc : 0 < c) : Integrable (fun x : Y => Real.exp (-(c * ‖x‖))) μ :=
  (integrable_fun_norm_addHaar μ (f := fun r => Real.exp (-(c * r)))).2 (gamma_integrable _ hc)
lemma l2_exp {c : ℝ} (hc : 0 < c) : MemLp (fun x : Y => Real.exp (-(c * ‖x‖))) 2 μ := by
  rw [memLp_two_iff_integrable_sq (by fun_prop)]
  --> ⊢ Integrable (fun x => Real.exp (-(c * ‖x‖)) ^ 2) μ
  refine (integrable_exp (c := 2 * c) (by positivity)).congr (.of_forall fun x => ?_)
  --> x : Y  ⊢ (fun x => Real.exp (-(2 * c * ‖x‖))) x = (fun x => Real.exp (-(c * ‖x‖)) ^ 2) x
  simp only [sq, ← Real.exp_add]; /-> ⊢ Real.exp (-(2 * c * ‖x‖)) = Real.exp (-(c * ‖x‖) + -(c * ‖x‖)) -/ ring_nf

/-- Integration by parts along almost every line. -/
lemma ibp {f g : Y → ℝ} {v : Y} (h : ∀ᵐ x ∂μ, ∀ t : ℝ, HD f (g (x + t • v)) (x + t • v) v)
    (hf : Integrable f μ) (hg : Integrable g μ) (hm : Measurable g) : ∫ x, g x ∂μ = 0 := by
  have h1 : Integrable (Function.uncurry fun (t : ℝ) (x : Y) => g (x + t • v)) ((volume.restrict (Ioc 0 1)).prod μ) := by
    rw [integrable_prod_iff (by apply Measurable.aestronglyMeasurable; /-> ⊢ Measurable (Function.uncurry fun t x => g (x + t • v)) -/ fun_prop)]
    --> ⊢ (∀ᵐ (x : ℝ) ∂volume.restrict (Ioc 0 1), Integrable (fun y => Function.uncurry (fun t x => g (x + t • v)) (x, y)) μ) ∧ Integrable (fun x => ∫ (y : Y), ‖Function.uncurry (fun t x => g (x + t • v)) (x, y)‖ ∂μ) (volume.restrict (Ioc 0 1))
    refine ⟨.of_forall fun t => hg.comp_add_right (t • v), ?_⟩
    --> ⊢ Integrable (fun x => ∫ (y : Y), ‖Function.uncurry (fun t x => g (x + t • v)) (x, y)‖ ∂μ) (volume.restrict (Ioc 0 1))
    simp only [Function.uncurry, integral_add_right_eq_self (fun x => ‖g x‖)]
    --> ⊢ Integrable (fun x => ∫ (x : Y), ‖g x‖ ∂μ) (volume.restrict (Ioc 0 1))
    exact integrable_const _
  have h2 := integral_integral_swap h1
  --> h2 : ∫ (x : ℝ) in Ioc 0 1, ∫ (y : Y), g (y + x • v) ∂μ = ∫ (y : Y), ∫ (x : ℝ) in Ioc 0 1, g (y + x • v) ∂μ
  have h3 : ∫ x, (∫ t in Ioc (0 : ℝ) 1, g (x + t • v)) ∂μ = ∫ x, (f (x + v) - f x) ∂μ := by
    refine integral_congr_ae ?_
    --> ⊢ (fun x => ∫ (t : ℝ) in Ioc 0 1, g (x + t • v)) =ᵐ[μ] fun x => f (x + v) - f x
    filter_upwards [h, h1.prod_left_ae] with x hx hi
    --> x : Y;  hx : ∀ (t : ℝ), HD f (g (x + t • v)) (x + t • v) v
    --> hi : Integrable (fun x_1 => Function.uncurry (fun t x => g (x + t • v)) (x_1, x)) (volume.restrict (Ioc 0 1))
    --> ⊢ ∫ (t : ℝ) in Ioc 0 1, g (x + t • v) = f (x + v) - f x
    rw [← intervalIntegral.integral_of_le zero_le_one, intervalIntegral.integral_eq_sub_of_hasDerivAt (fun t _ => (hx t).line)
      ((intervalIntegrable_iff_integrableOn_Ioc_of_le zero_le_one).2 hi)]
    --> ⊢ f (x + 1 • v) - f (x + 0 • v) = f (x + v) - f x
    simp
  rw [h3, integral_sub (hf.comp_add_right _) hf] at h2
  --> h2 : ∫ (x : ℝ) in Ioc 0 1, ∫ (y : Y), g (y + x • v) ∂μ = ∫ (a : Y), f (a + v) ∂μ - ∫ (a : Y), f a ∂μ
  simpa [integral_add_right_eq_self] using h2

lemma ae_off_line (L : Y →L[ℝ] E) (hL : Function.Surjective L) (w : E) : ∀ᵐ x ∂μ, ∀ t : ℝ, L x ≠ t • w := by
  have h1 : Submodule.span ℝ {w} ≠ ⊤ := fun h => by
    --> h : ℝ ∙ w = ⊤  ⊢ False
    have := finrank_span_le_card (R := ℝ) ({w} : Set E)
    --> this : Module.finrank ℝ ↥(ℝ ∙ w) ≤ {w}.toFinset.card
    rw [h] at this; /-> this : Module.finrank ℝ ↥⊤ ≤ {w}.toFinset.card -/ simp at this
  have h2 : (Submodule.span ℝ {w}).comap L.toLinearMap ≠ ⊤ := fun h => h1 (eq_top_iff.2 fun y _ => by
    --> h : Submodule.comap (↑L) (ℝ ∙ w) = ⊤;  y : E;  x✝ : y ∈ ⊤  ⊢ y ∈ ℝ ∙ w
    obtain ⟨x, rfl⟩ := hL y; /-> x : Y;  x✝ : L x ∈ ⊤  ⊢ L x ∈ ℝ ∙ w -/ exact eq_top_iff.1 h (Submodule.mem_top (x := x)))
  filter_upwards [measure_eq_zero_iff_ae_notMem.1 (μ.addHaar_submodule _ h2)] with x hx t ht
  --> x : Y;  hx : x ∉ ↑(Submodule.comap (↑L) (ℝ ∙ w));  t : ℝ;  ht : L x = t • w  ⊢ False
  exact hx (Submodule.mem_span_singleton.2 ⟨t, ht.symm⟩)
lemma ae_line (L : Y →L[ℝ] E) (hL : Function.Surjective L) (c : E) (v : Y) : ∀ᵐ x ∂μ, ∀ t : ℝ, L (x + t • v) ≠ c := by
  obtain ⟨y, rfl⟩ := hL c
  --> y : Y  ⊢ ∀ᵐ (x : Y) ∂μ, ∀ (t : ℝ), L (x + t • v) ≠ L y
  filter_upwards [(measurePreserving_sub_right μ y).quasiMeasurePreserving.ae (ae_off_line L hL (L v))] with x hx t ht
  --> x : Y;  hx : ∀ (t : ℝ), L (x - y) ≠ t • L v;  t : ℝ;  ht : L (x + t • v) = L y  ⊢ False
  exact hx (-t) (by simp [← ht])

/-- A regular set and a singular potential. -/
structure Sing (μ : Measure Y) where
  S : Set Y
  w : Y → ℝ
  op : IsOpen S
  full : ∀ v, ∀ᵐ x ∂μ, ∀ t : ℝ, x + t • v ∈ S
  meas : Measurable w
  pos : ∀ x, 0 ≤ w x
  l2 : ∀ c : ℝ, 0 < c → MemLp (fun x => w x * Real.exp (-(c * ‖x‖))) 2 μ
variable (Z : Sing μ)
lemma Sing.ae : ∀ᵐ x ∂μ, x ∈ Z.S := by filter_upwards [Z.full 0] with x hx; /-> x : Y;  hx : ∀ (t : ℝ), x + t • 0 ∈ Z.S -/ simpa using hx 0

/-- Polynomial growth, with `k` powers of the potential. -/
def Gr (w : Y → ℝ) (k : ℕ) (f : Y → ℝ) : Prop :=
  Measurable f ∧ ∃ (n : ℕ) (C : ℝ), 0 ≤ C ∧ ∀ x, |f x| ≤ C * (1 + ‖x‖) ^ n * (1 + |w x|) ^ k
def Dec (ρ : Y → ℝ) : Prop := Measurable ρ ∧ ∃ c C : ℝ, 0 < c ∧ ∀ x, |ρ x| ≤ C * Real.exp (-(c * ‖x‖))
section
variable {w f g ρ : Y → ℝ} {k l : ℕ}
lemma Gr.bdd (h : Measurable f) (C : ℝ) (hC : ∀ x, |f x| ≤ C) : Gr w 0 f :=
  ⟨h, 0, C, (abs_nonneg _).trans (hC 0), by simpa using hC⟩
lemma Gr.mono (h : Gr w k f) (hl : k ≤ l := by omega) : Gr w l f := by
  obtain ⟨m, n, C, hC, h⟩ := h
  --> m : Measurable f;  n : ℕ;  C : ℝ;  hC : 0 ≤ C
  --> h : ∀ (x : Y), |f x| ≤ C * (1 + ‖x‖) ^ n * (1 + |w x|) ^ k
  exact ⟨m, n, C, hC, fun x => (h x).trans (by gcongr; /-> x : Y  ⊢ 1 ≤ 1 + |w x| -/ simp)⟩
lemma Gr.const (c : ℝ) : Gr w k (fun _ => c) := (Gr.bdd measurable_const |c| fun _ => le_rfl).mono
lemma Gr.mul (h : Gr w k f) (h' : Gr w l g) : Gr w (k + l) (fun x => f x * g x) := by
  obtain ⟨m, n, C, hC, h⟩ := h; obtain ⟨m', n', C', hC', h'⟩ := h'
  --> m : Measurable f;  n : ℕ;  C : ℝ;  hC : 0 ≤ C
  --> h : ∀ (x : Y), |f x| ≤ C * (1 + ‖x‖) ^ n * (1 + |w x|) ^ k;  m' : Measurable g;  n' : ℕ;  C' : ℝ
  --> hC' : 0 ≤ C';  h' : ∀ (x : Y), |g x| ≤ C' * (1 + ‖x‖) ^ n' * (1 + |w x|) ^ l
  refine ⟨m.mul m', n + n', C * C', by positivity, fun x => ?_⟩
  --> x : Y  ⊢ |(fun x => f x * g x) x| ≤ C * C' * (1 + ‖x‖) ^ (n + n') * (1 + |w x|) ^ (k + l)
  rw [abs_mul]; /-> ⊢ |f x| * |g x| ≤ C * C' * (1 + ‖x‖) ^ (n + n') * (1 + |w x|) ^ (k + l) -/ exact (mul_le_mul (h x) (h' x) (abs_nonneg _) (by positivity)).trans (le_of_eq (by rw [pow_add, pow_add]; /-> ⊢ C * (1 + ‖x‖) ^ n * (1 + |w x|) ^ k * (C' * (1 + ‖x‖) ^ n' * (1 + |w x|) ^ l) = C * C' * ((1 + ‖x‖) ^ n * (1 + ‖x‖) ^ n') * ((1 + |w x|) ^ k * (1 + |w x|) ^ l) -/ ring))
lemma Gr.mul0 (h : Gr w 0 f) (h' : Gr w k g) : Gr w k (fun x => f x * g x) := (h.mul h').mono
lemma Gr.add (h : Gr w k f) (h' : Gr w k g) : Gr w k (fun x => f x + g x) := by
  obtain ⟨m, n, C, hC, h⟩ := h; obtain ⟨m', n', C', hC', h'⟩ := h'
  --> m : Measurable f;  n : ℕ;  C : ℝ;  hC : 0 ≤ C
  --> h : ∀ (x : Y), |f x| ≤ C * (1 + ‖x‖) ^ n * (1 + |w x|) ^ k;  m' : Measurable g;  n' : ℕ;  C' : ℝ
  --> hC' : 0 ≤ C';  h' : ∀ (x : Y), |g x| ≤ C' * (1 + ‖x‖) ^ n' * (1 + |w x|) ^ k
  refine ⟨m.add m', n + n', C + C', by positivity, fun x => (abs_add_le _ _).trans ?_⟩
  --> x : Y  ⊢ |f x| + |g x| ≤ (C + C') * (1 + ‖x‖) ^ (n + n') * (1 + |w x|) ^ k
  rw [add_mul, add_mul]
  --> ⊢ |f x| + |g x| ≤ C * (1 + ‖x‖) ^ (n + n') * (1 + |w x|) ^ k + C' * (1 + ‖x‖) ^ (n + n') * (1 + |w x|) ^ k
  exact add_le_add ((h x).trans (by gcongr <;> simp)) ((h' x).trans (by gcongr <;> simp))
lemma Gr.sub (h : Gr w k f) (h' : Gr w k g) : Gr w k (fun x => f x - g x) := by
  simpa [sub_eq_add_neg] using h.add ((Gr.const (-1)).mul0 h')
lemma Gr.pow (h : Gr w 0 f) (n : ℕ) : Gr w 0 (fun x => f x ^ n) := by
  induction n with
  --> ⊢ Gr w 0 fun x => f x ^ 0
  | zero => simpa using Gr.const 1
  --> ih : Gr w 0 fun x => f x ^ n  ⊢ Gr w 0 fun x => f x ^ (n + 1)
  | succ n ih => simpa only [pow_succ] using ih.mul0 h
lemma Gr.sum {ι : Type} (s : Finset ι) {f : ι → Y → ℝ} (h : ∀ i, Gr w k (f i)) : Gr w k (fun x => ∑ i ∈ s, f i x) := by
  induction s using Finset.cons_induction with
  --> ⊢ Gr w k fun x => ∑ i ∈ ∅, f i x
  | empty => simpa using Gr.const 0
  --> i : ι;  hi : i ∉ s;  ih : Gr w k fun x => ∑ i ∈ s, f i x
  --> ⊢ Gr w k fun x => ∑ i ∈ Finset.cons i s hi, f i x
  | cons i s hi ih => simpa only [Finset.sum_cons] using (h i).add ih
lemma Gr.lin (L : Y →L[ℝ] ℝ) : Gr w 0 (fun x => L x) :=
  ⟨L.measurable, 1, ‖L‖, norm_nonneg _, fun x => (L.le_opNorm x).trans (by simp [mul_add])⟩
lemma Gr.norm (L : Y →L[ℝ] E) : Gr w 0 (fun x => ‖L x‖) :=
  ⟨L.measurable.norm, 1, ‖L‖, norm_nonneg _, fun x => by rw [abs_norm]; /-> ⊢ ‖L x‖ ≤ ‖L‖ * (1 + ‖x‖) ^ 1 * (1 + |w x|) ^ 0 -/ exact (L.le_opNorm x).trans (by simp [mul_add])⟩
lemma Gr.slope (L : Y →L[ℝ] E) (v : Y) : Gr w 0 (slope L v) := .bdd (by unfold WD.slope; fun_prop) _ fun _ => abs_slope L
lemma Gr.le (h : Measurable f) (hC : ∀ x, |f x| ≤ w x) : Gr w 1 f :=
  ⟨h, 0, 1, zero_le_one, fun x => by simp; /-> ⊢ |f x| ≤ 1 + |w x| -/ linarith [hC x, le_abs_self (w x)]⟩
lemma Gr.dec (h : Gr w 0 f) (hρ : Dec ρ) : Dec (fun x => f x * ρ x) := by
  obtain ⟨m, n, C, hC, h⟩ := h; obtain ⟨m', c, C', hc, h'⟩ := hρ
  --> m : Measurable f;  n : ℕ;  C : ℝ;  hC : 0 ≤ C
  --> h : ∀ (x : Y), |f x| ≤ C * (1 + ‖x‖) ^ n * (1 + |w x|) ^ 0;  m' : Measurable ρ;  c C' : ℝ;  hc : 0 < c
  --> h' : ∀ (x : Y), |ρ x| ≤ C' * Real.exp (-(c * ‖x‖))
  obtain ⟨D, hD, h2⟩ := pow_le_exp n (half_pos hc)
  --> D : ℝ;  hD : 0 ≤ D;  h2 : ∀ (r : ℝ), 0 ≤ r → (1 + r) ^ n ≤ D * Real.exp (c / 2 * r)
  refine ⟨m.mul m', c / 2, C * D * C', half_pos hc, fun x => ?_⟩
  --> x : Y  ⊢ |(fun x => f x * ρ x) x| ≤ C * D * C' * Real.exp (-(c / 2 * ‖x‖))
  have h3 : |f x| ≤ C * (D * Real.exp (c / 2 * ‖x‖)) := (h x).trans (by simp only [pow_zero, mul_one]; gcongr; /-> ⊢ (1 + ‖x‖) ^ n ≤ D * Real.exp (c / 2 * ‖x‖) -/ exact h2 _ (norm_nonneg _))
  rw [abs_mul]; refine (mul_le_mul h3 (h' x) (abs_nonneg _) (by positivity)).trans (le_of_eq ?_)
  --> ⊢ C * (D * Real.exp (c / 2 * ‖x‖)) * (C' * Real.exp (-(c * ‖x‖))) = C * D * C' * Real.exp (-(c / 2 * ‖x‖))
  rw [show -(c / 2 * ‖x‖) = c / 2 * ‖x‖ + -(c * ‖x‖) by ring, Real.exp_add]; /-> ⊢ … = C * D * C' * (Real.exp (c / 2 * ‖x‖) * Real.exp (-(c * ‖x‖))) -/ ring
lemma Dec.integrable (h : Dec ρ) : Integrable ρ μ := by
  obtain ⟨m, c, C, hc, h⟩ := h
  --> m : Measurable ρ;  c C : ℝ;  hc : 0 < c;  h : ∀ (x : Y), |ρ x| ≤ C * Real.exp (-(c * ‖x‖))
  exact ((integrable_exp hc).const_mul C).mono' m.aestronglyMeasurable (.of_forall h)
lemma Dec.l2 (h : Dec ρ) : MemLp ρ 2 μ := by
  obtain ⟨m, c, C, hc, h⟩ := h
  --> m : Measurable ρ;  c C : ℝ;  hc : 0 < c;  h : ∀ (x : Y), |ρ x| ≤ C * Real.exp (-(c * ‖x‖))
  exact ((l2_exp hc).const_mul C).mono' m.aestronglyMeasurable (.of_forall h)
lemma Dec.l2w (h : Dec ρ) : MemLp (fun x => Z.w x * ρ x) 2 μ := by
  obtain ⟨m, c, C, hc, h⟩ := h
  --> m : Measurable ρ;  c C : ℝ;  hc : 0 < c;  h : ∀ (x : Y), |ρ x| ≤ C * Real.exp (-(c * ‖x‖))
  refine ((Z.l2 c hc).const_mul C).mono' (Z.meas.mul m).aestronglyMeasurable (.of_forall fun x => ?_)
  --> x : Y  ⊢ ‖Z.w x * ρ x‖ ≤ C * (Z.w x * Real.exp (-(c * ‖x‖)))
  rw [Real.norm_eq_abs, abs_mul, abs_of_nonneg (Z.pos x)]; /-> ⊢ Z.w x * |ρ x| ≤ C * (Z.w x * Real.exp (-(c * ‖x‖))) -/ nlinarith [h x, Z.pos x]
variable {Z}
lemma Gr.down (h : Gr Z.w (k + 1) f) : ∃ g, Gr Z.w k g ∧ f = fun x => g x * (1 + Z.w x) := by
  obtain ⟨m, n, C, hC, h⟩ := h
  --> m : Measurable f;  n : ℕ;  C : ℝ;  hC : 0 ≤ C
  --> h : ∀ (x : Y), |f x| ≤ C * (1 + ‖x‖) ^ n * (1 + |Z.w x|) ^ (k + 1)
  have hw (x) : 0 < 1 + Z.w x := by linarith [Z.pos x]
  refine ⟨fun x => f x / (1 + Z.w x), ⟨m.div (Z.meas.const_add 1), n, C, hC, fun x => ?_⟩, funext fun x => (div_mul_cancel₀ _ (hw x).ne').symm⟩
  --> x : Y  ⊢ |(fun x => f x / (1 + Z.w x)) x| ≤ C * (1 + ‖x‖) ^ n * (1 + |Z.w x|) ^ k
  rw [abs_div, abs_of_pos (hw x), div_le_iff₀ (hw x)]
  --> ⊢ |f x| ≤ C * (1 + ‖x‖) ^ n * (1 + |Z.w x|) ^ k * (1 + Z.w x)
  simpa only [abs_of_nonneg (Z.pos x), pow_succ, mul_assoc] using h x
lemma Gr.l2 (h : Gr Z.w 1 f) (hρ : Dec ρ) : MemLp (fun x => f x * ρ x) 2 μ := by
  obtain ⟨g, hg, rfl⟩ := h.down
  --> g : Y → ℝ;  hg : Gr Z.w 0 g;  h : Gr Z.w 1 fun x => g x * (1 + Z.w x)
  --> ⊢ MemLp (fun x => (fun x => g x * (1 + Z.w x)) x * ρ x) 2 μ
  exact ((hg.dec hρ).l2.add ((hg.dec hρ).l2w Z)).ae_eq (.of_forall fun x => by simp; /-> x : Y  ⊢ g x * ρ x + Z.w x * (g x * ρ x) = g x * (1 + Z.w x) * ρ x -/ ring)
end

/-- Symbols: smooth on the regular set, and each derivative costs one power of the potential. -/
def Reg (f : Y → ℝ) : Prop := Gr Z.w 0 f ∧ ∀ v, ∃ f1 f2, JS Z.S v f f1 f2 ∧ Gr Z.w 1 f1 ∧ Gr Z.w 2 f2
section
variable {Z} {f g : Y → ℝ}
lemma Reg.const (c : ℝ) : Reg Z (fun _ => c) := ⟨.const c, fun _ => ⟨_, _, .const c, .const 0, .const 0⟩⟩
lemma Reg.lin (L : Y →L[ℝ] ℝ) : Reg Z (fun x => L x) := ⟨.lin L, fun _ => ⟨_, _, .lin L, .const _, .const 0⟩⟩
lemma Reg.add (h : Reg Z f) (k : Reg Z g) : Reg Z (fun x => f x + g x) := ⟨h.1.add k.1, fun v => by
  --> ⊢ ∃ f1 f2, JS Z.S v (fun x => f x + g x) f1 f2 ∧ Gr Z.w 1 f1 ∧ Gr Z.w 2 f2
  obtain ⟨_, _, a, b, c⟩ := h.2 v; obtain ⟨_, _, a', b', c'⟩ := k.2 v; /-> a : JS Z.S v f w✝³ w✝²;  b : Gr Z.w 1 w✝³;  c : Gr Z.w 2 w✝²;  a' : JS Z.S v g w✝¹ w✝;  b' : Gr Z.w 1 w✝¹;  c' : Gr Z.w 2 w✝ -/ exact ⟨_, _, a.add a', b.add b', c.add c'⟩⟩
lemma Reg.mul (h : Reg Z f) (k : Reg Z g) : Reg Z (fun x => f x * g x) := ⟨h.1.mul0 k.1, fun v => by
  --> ⊢ ∃ f1 f2, JS Z.S v (fun x => f x * g x) f1 f2 ∧ Gr Z.w 1 f1 ∧ Gr Z.w 2 f2
  obtain ⟨_, _, a, b, c⟩ := h.2 v; obtain ⟨_, _, a', b', c'⟩ := k.2 v
  --> a : JS Z.S v f w✝³ w✝²;  b : Gr Z.w 1 w✝³;  c : Gr Z.w 2 w✝²;  a' : JS Z.S v g w✝¹ w✝
  --> b' : Gr Z.w 1 w✝¹;  c' : Gr Z.w 2 w✝
  exact ⟨_, _, a.mul a', (b.mul k.1).add (h.1.mul0 b'), ((c.mul k.1).add ((Gr.const 2).mul0 (b.mul b'))).add (h.1.mul0 c')⟩⟩
lemma Reg.sub (h : Reg Z f) (k : Reg Z g) : Reg Z (fun x => f x - g x) := by
  simpa [sub_eq_add_neg] using h.add ((Reg.const (-1)).mul k)
lemma Reg.pow (h : Reg Z f) (n : ℕ) : Reg Z (fun x => f x ^ n) := by
  induction n with
  --> ⊢ Reg Z fun x => f x ^ 0
  | zero => simpa using Reg.const 1
  --> ih : Reg Z fun x => f x ^ n  ⊢ Reg Z fun x => f x ^ (n + 1)
  | succ n ih => simpa only [pow_succ] using ih.mul h
lemma Reg.sum {ι : Type} (s : Finset ι) {f : ι → Y → ℝ} (h : ∀ i, Reg Z (f i)) : Reg Z (fun x => ∑ i ∈ s, f i x) := by
  induction s using Finset.cons_induction with
  --> ⊢ Reg Z fun x => ∑ i ∈ ∅, f i x
  | empty => simpa using Reg.const 0
  --> i : ι;  hi : i ∉ s;  ih : Reg Z fun x => ∑ i ∈ s, f i x
  --> ⊢ Reg Z fun x => ∑ i ∈ Finset.cons i s hi, f i x
  | cons i s hi ih => simpa only [Finset.sum_cons] using (h i).add ih
lemma Reg.prod {ι : Type} (s : Finset ι) {f : ι → Y → ℝ} (h : ∀ i, Reg Z (f i)) : Reg Z (fun x => ∏ i ∈ s, f i x) := by
  induction s using Finset.cons_induction with
  --> ⊢ Reg Z fun x => ∏ i ∈ ∅, f i x
  | empty => simpa using Reg.const 1
  --> i : ι;  hi : i ∉ s;  ih : Reg Z fun x => ∏ i ∈ s, f i x
  --> ⊢ Reg Z fun x => ∏ i ∈ Finset.cons i s hi, f i x
  | cons i s hi ih => simpa only [Finset.prod_cons] using (h i).mul ih
lemma Gr.curv (L : Y →L[ℝ] E) (hw : ∀ x, ‖L x‖⁻¹ ≤ Z.w x) (v : Y) :
    Gr Z.w 1 (fun x => (‖L v‖ ^ 2 - WD.slope L v x ^ 2) * ‖L x‖⁻¹) :=
  ((Gr.const _).sub ((Gr.slope L v).pow 2)).mul0 (.le (by fun_prop) (by simpa using hw))
lemma Reg.norm (L : Y →L[ℝ] E) (h : ∀ x ∈ Z.S, L x ≠ 0) (hw : ∀ x, ‖L x‖⁻¹ ≤ Z.w x) : Reg Z (fun x => ‖L x‖) :=
  ⟨.norm L, fun v => ⟨_, _, .norm L h, (Gr.slope L v).mono, (Gr.curv L hw v).mono⟩⟩
end

structure IsH1 (u : Y → ℝ) : Prop where
  meas : Measurable u
  diff : ∀ v, ∀ᵐ x ∂μ, ∀ t : ℝ, DifferentiableAt ℝ u (x + t • v)
  l2 : MemLp u 2 μ
  l2w : MemLp (fun x => Z.w x * u x) 2 μ
  l2d : ∀ v, MemLp (fun x => fderiv ℝ u x v) 2 μ
variable {Z} in
lemma IsH1.ae {u : Y → ℝ} (h : IsH1 Z u) : ∀ᵐ x ∂μ, DifferentiableAt ℝ u x := by
  filter_upwards [h.diff 0] with x hx; /-> x : Y;  hx : ∀ (t : ℝ), DifferentiableAt ℝ u (x + t • 0) -/ simpa using hx 0
variable {Z} in
lemma IsH1.dadd {u w : Y → ℝ} (h : IsH1 Z u) (k : IsH1 Z w) (v : Y) :
    (fun x => fderiv ℝ u x v + fderiv ℝ w x v) =ᵐ[μ] fun x => fderiv ℝ (u + w) x v := by
  filter_upwards [h.ae, k.ae] with x a b; rw [fderiv_add a b]; /-> x : Y;  a : DifferentiableAt ℝ u x;  b : DifferentiableAt ℝ w x  ⊢ (fderiv ℝ u x) v + (fderiv ℝ w x) v = (fderiv ℝ u x + fderiv ℝ w x) v -/ rfl
lemma dsmul (u : Y → ℝ) (c : ℝ) (x v : Y) : fderiv ℝ (c • u) x v = c * fderiv ℝ u x v := by
  rw [fderiv_const_smul_field]; /-> ⊢ ((c • fderiv ℝ u) x) v = c * (fderiv ℝ u x) v -/ rfl
/-- The form domain. -/
def H1 : Submodule ℝ (Y → ℝ) where
  carrier := {u | IsH1 Z u}
  zero_mem' := ⟨measurable_const, fun _ => .of_forall fun _ _ => differentiableAt_const _, MemLp.zero, by simp, by simp⟩
  add_mem' {u w} h k := ⟨h.meas.add k.meas, fun v => by filter_upwards [h.diff v, k.diff v] with x a b t using (a t).add (b t),
    h.l2.add k.l2, (h.l2w.add k.l2w).ae_eq (.of_forall fun x => by simp [mul_add]), fun v => ((h.l2d v).add (k.l2d v)).ae_eq (IsH1.dadd h k v)⟩
  smul_mem' c u h := ⟨h.meas.const_smul c, fun v => by filter_upwards [h.diff v] with x a t using (a t).const_smul c,
    h.l2.const_smul c, (h.l2w.const_mul c).ae_eq (.of_forall fun x => by simp; ring), fun v => by simpa only [dsmul] using (h.l2d v).const_mul c⟩
variable {Z} in
lemma isH1 (u : H1 Z) : IsH1 Z u.1 := u.2

lemma l2mul {α : Type} [MeasurableSpace α] {ν : Measure α} {f g : α → ℝ} (hf : MemLp f 2 ν) (hg : MemLp g 2 ν) :
    Integrable (fun x => f x * g x) ν := hf.integrable_mul hg

/-- The integrand of a Schrödinger form, with derivatives along the vectors `d i`. -/
def dens {ι : Type} [Fintype ι] (d : ι → Y) (a b : ℝ) (u w : Y → ℝ) (x : Y) : ℝ :=
  ∑ i, fderiv ℝ u x (d i) * fderiv ℝ w x (d i) + (a * Z.w x + b) * (u x * w x)
section
variable {ι : Type} [Fintype ι] (d : ι → Y) (a b : ℝ)
lemma dens_comm (u w : Y → ℝ) : dens Z d a b u w = dens Z d a b w u := by ext x; /-> x : Y  ⊢ dens Z d a b u w x = dens Z d a b w u x -/ simp only [dens, mul_comm]
variable {Z} in
lemma pot_int {u w : Y → ℝ} (h : IsH1 Z u) (k : IsH1 Z w) : Integrable (fun x => (a * Z.w x + b) * (u x * w x)) μ :=
  (((l2mul h.l2w k.l2).const_mul a).add ((l2mul h.l2 k.l2).const_mul b)).congr (.of_forall fun x => by simp; /-> ⊢ a * (Z.w x * u x * w x) + b * (u x * w x) = (a * Z.w x + b) * (u x * w x) -/ ring)
variable {Z} in
lemma dens_int {u w : Y → ℝ} (h : IsH1 Z u) (k : IsH1 Z w) : Integrable (dens Z d a b u w) μ :=
  (integrable_finsetSum _ fun i _ => l2mul (h.l2d _) (k.l2d _)).add (pot_int a b h k)
lemma dens_add (u v w : H1 Z) : ∫ x, dens Z d a b (u + v).1 w.1 x ∂μ = ∫ x, dens Z d a b u.1 w.1 x ∂μ + ∫ x, dens Z d a b v.1 w.1 x ∂μ := by
  rw [← integral_add (dens_int d a b u.2 w.2) (dens_int d a b v.2 w.2)]
  --> ⊢ … = ∫ (a_1 : Y), dens Z d a b (↑u) (↑w) a_1 + dens Z d a b (↑v) (↑w) a_1 ∂μ
  refine integral_congr_ae ?_
  --> ⊢ dens Z d a b ↑(u + v) ↑w =ᵐ[μ] fun a_1 => dens Z d a b (↑u) (↑w) a_1 + dens Z d a b (↑v) (↑w) a_1
  filter_upwards [(isH1 u).ae, (isH1 v).ae] with x h k
  --> x : Y;  h : DifferentiableAt ℝ (↑u) x;  k : DifferentiableAt ℝ (↑v) x
  --> ⊢ dens Z d a b (↑(u + v)) (↑w) x = dens Z d a b (↑u) (↑w) x + dens Z d a b (↑v) (↑w) x
  simp only [dens, Submodule.coe_add, fderiv_add h k]; simp [add_mul, Finset.sum_add_distrib]; /-> ⊢ ∑ x_1, (fderiv ℝ (↑u) x) (d x_1) * (fderiv ℝ (↑w) x) (d x_1) + ∑ x_1, (fderiv ℝ (↑v) x) (d x_1) * (fderiv ℝ (↑w) x) (d x_1) + (a * Z.w x * (↑u x * ↑w x + ↑v x * ↑w x) + b * (↑u x * ↑w x + ↑v x * ↑w x)) = ∑ i, (fderiv ℝ (↑u) x) (d i) * (fderiv ℝ (↑w) x) (d i) + (a * Z.w x * (↑u x * ↑w x) + b * (↑u x * ↑w x)) + (∑ i, (fderiv ℝ (↑v) x) (d i) * (fderiv ℝ (↑w) x) (d i) + (a * Z.w x * (↑v x * ↑w x) + b * (↑v x * ↑w x))) -/ ring
lemma dens_smul (c : ℝ) (u w : H1 Z) : ∫ x, dens Z d a b (c • u).1 w.1 x ∂μ = c * ∫ x, dens Z d a b u.1 w.1 x ∂μ := by
  rw [← integral_const_mul]; congr 1; ext x
  --> x : Y  ⊢ dens Z d a b (↑(c • u)) (↑w) x = c * dens Z d a b (↑u) (↑w) x
  simp only [dens, Submodule.coe_smul, dsmul, mul_assoc, ← Finset.mul_sum]; simp; /-> ⊢ c * ∑ i, (fderiv ℝ (↑u) x) (d i) * (fderiv ℝ (↑w) x) (d i) + (a * Z.w x + b) * (c * ↑u x * ↑w x) = c * (∑ i, (fderiv ℝ (↑u) x) (d i) * (fderiv ℝ (↑w) x) (d i) + (a * Z.w x + b) * (↑u x * ↑w x)) -/ ring
def form : H1 Z →ₗ[ℝ] H1 Z →ₗ[ℝ] ℝ := LinearMap.mk₂ ℝ (fun u w => ∫ x, dens Z d a b u.1 w.1 x ∂μ)
  (dens_add Z d a b) (dens_smul Z d a b) (fun u v w => by simpa only [dens_comm Z d a b u.1] using dens_add Z d a b v w u)
  (fun c u w => by simpa only [dens_comm Z d a b u.1, smul_eq_mul] using dens_smul Z d a b c w u)
lemma form_apply (u w : H1 Z) : form Z d a b u w = ∫ x, dens Z d a b u.1 w.1 x ∂μ := rfl
lemma form_comm (u w : H1 Z) : form Z d a b u w = form Z d a b w u := by rw [form_apply, dens_comm, form_apply]
def ip := form Z (Empty.elim : Empty → Y) 0 1
def ipw := form Z (Empty.elim : Empty → Y) 1 0
lemma ip_apply (u w : H1 Z) : ip Z u w = ∫ x, u.1 x * w.1 x ∂μ := by simp [ip, form_apply, dens]
lemma ipw_apply (u w : H1 Z) : ipw Z u w = ∫ x, Z.w x * (u.1 x * w.1 x) ∂μ := by simp [ipw, form_apply, dens]
lemma ip_nonneg (u : H1 Z) : 0 ≤ ip Z u u := by rw [ip_apply]; /-> ⊢ 0 ≤ ∫ (x : Y), ↑u x * ↑u x ∂μ -/ exact integral_nonneg fun _ => mul_self_nonneg _
lemma form_shift (a' b' : ℝ) (u w : H1 Z) : form Z d a b u w = form Z d a' b' u w + (a - a') * ipw Z u w + (b - b') * ip Z u w := by
  have h {κ : Type} [Fintype κ] (d : κ → Y) (a b) := dens_int d a b u.2 w.2
  --> h : ∀ {κ : Type} [inst : Fintype κ] (d : κ → Y) (a b : ℝ), Integrable (dens Z d a b ↑u ↑w) μ
  simp only [ip, ipw, form_apply, ← integral_const_mul]
  --> ⊢ ∫ (x : Y), dens Z d a b (↑u) (↑w) x ∂μ = ∫ (x : Y), dens Z d a' b' (↑u) (↑w) x ∂μ + ∫ (a_1 : Y), (a - a') * dens Z Empty.elim 1 0 (↑u) (↑w) a_1 ∂μ + ∫ (a : Y), (b - b') * dens Z Empty.elim 0 1 (↑u) (↑w) a ∂μ
  rw [← integral_add (h _ _ _) ((h _ _ _).const_mul _), ← integral_add (by exact (h _ _ _).add ((h _ _ _).const_mul _)) ((h _ _ _).const_mul _)]
  --> ⊢ … = ∫ (a_1 : Y), dens Z d a' b' (↑u) (↑w) a_1 + … + (b - b') * dens Z Empty.elim 0 1 (↑u) (↑w) a_1 ∂μ
  congr 1; ext x; simp [dens]; /-> x : Y  ⊢ ∑ i, (fderiv ℝ (↑u) x) (d i) * (fderiv ℝ (↑w) x) (d i) + (a * Z.w x + b) * (↑u x * ↑w x) = ∑ i, (fderiv ℝ (↑u) x) (d i) * (fderiv ℝ (↑w) x) (d i) + (a' * Z.w x + b') * (↑u x * ↑w x) + (a - a') * (Z.w x * (↑u x * ↑w x)) + (b - b') * (↑u x * ↑w x) -/ ring

/-- `w` is in the form domain, and the operator sends it to `g`. -/
def Weak (w g : Y → ℝ) : Prop := IsH1 Z w ∧ ∀ u, IsH1 Z u →
  Integrable (fun x => g x * u x) μ ∧ ∫ x, dens Z d a b w u x ∂μ = ∫ x, g x * u x ∂μ
variable {Z d a b}
lemma Weak.add {w g w' g' : Y → ℝ} (h : Weak Z d a b w g) (k : Weak Z d a b w' g') :
    Weak Z d a b (fun x => w x + w' x) (fun x => g x + g' x) := by
  refine ⟨(H1 Z).add_mem h.1 k.1, fun u hu => ?_⟩
  --> u : Y → ℝ;  hu : IsH1 Z u
  --> ⊢ Integrable (fun x => (fun x => g x + g' x) x * u x) μ ∧ ∫ (x : Y), dens Z d a b (fun x => w x + w' x) u x ∂μ = ∫ (x : Y), (fun x => g x + g' x) x * u x ∂μ
  simp only [add_mul]
  --> ⊢ Integrable (fun x => g x * u x + g' x * u x) μ ∧ … = ∫ (x : Y), g x * u x + g' x * u x ∂μ
  refine ⟨(h.2 u hu).1.add (k.2 u hu).1, ?_⟩
  --> ⊢ ∫ (x : Y), dens Z d a b (fun x => w x + w' x) u x ∂μ = ∫ (x : Y), g x * u x + g' x * u x ∂μ
  rw [integral_add (h.2 u hu).1 (k.2 u hu).1, ← (h.2 u hu).2, ← (k.2 u hu).2]
  --> ⊢ … = ∫ (x : Y), dens Z d a b w u x ∂μ + ∫ (x : Y), dens Z d a b w' u x ∂μ
  exact dens_add Z d a b ⟨w, h.1⟩ ⟨w', k.1⟩ ⟨u, hu⟩
lemma Weak.smul {w g : Y → ℝ} (h : Weak Z d a b w g) (c : ℝ) : Weak Z d a b (fun x => c * w x) (fun x => c * g x) := by
  refine ⟨(H1 Z).smul_mem c h.1, fun u hu => ?_⟩
  --> u : Y → ℝ;  hu : IsH1 Z u
  --> ⊢ Integrable (fun x => (fun x => c * g x) x * u x) μ ∧ ∫ (x : Y), dens Z d a b (fun x => c * w x) u x ∂μ = ∫ (x : Y), (fun x => c * g x) x * u x ∂μ
  simp only [mul_assoc]
  --> ⊢ Integrable (fun x => c * (g x * u x)) μ ∧ … = ∫ (x : Y), c * (g x * u x) ∂μ
  refine ⟨(h.2 u hu).1.const_mul c, ?_⟩
  --> ⊢ ∫ (x : Y), dens Z d a b (fun x => c * w x) u x ∂μ = ∫ (x : Y), c * (g x * u x) ∂μ
  rw [integral_const_mul, ← (h.2 u hu).2]
  --> ⊢ ∫ (x : Y), dens Z d a b (fun x => c * w x) u x ∂μ = c * ∫ (x : Y), dens Z d a b w u x ∂μ
  exact dens_smul Z d a b c ⟨w, h.1⟩ ⟨u, hu⟩
lemma Weak.sum {κ : Type} (s : Finset κ) {w g : κ → Y → ℝ} (h : ∀ i ∈ s, Weak Z d a b (w i) (g i)) :
    Weak Z d a b (fun x => ∑ i ∈ s, w i x) (fun x => ∑ i ∈ s, g i x) := by
  induction s using Finset.cons_induction with
  --> h : ∀ i ∈ ∅, Weak Z d a b (w i) (g i)
  --> ⊢ Weak Z d a b (fun x => ∑ i ∈ ∅, w i x) fun x => ∑ i ∈ ∅, g i x
  | empty => exact ⟨(H1 Z).zero_mem, by simp [dens]⟩
  --> i : κ;  hi : i ∉ s
  --> ih : (∀ i ∈ s, Weak Z d a b (w i) (g i)) → Weak Z d a b (fun x => ∑ i ∈ s, w i x) fun x => ∑ i ∈ s, g i x
  --> h : ∀ i_1 ∈ Finset.cons i s hi, Weak Z d a b (w i_1) (g i_1)
  --> ⊢ Weak Z d a b (fun x => ∑ i ∈ Finset.cons i s hi, w i x) fun x => ∑ i ∈ Finset.cons i s hi, g i x
  | cons i s hi ih => simpa only [Finset.sum_cons] using (h i (by simp)).add (ih fun j hj => h j (by simp [hj]))
lemma Weak.congr {w g w' g' : Y → ℝ} (h : Weak Z d a b w g) (e : ∀ x, w x = w' x) (e' : ∀ x ∈ Z.S, g x = g' x) : Weak Z d a b w' g' := by
  obtain rfl := funext e
  --> e : ∀ (x : Y), w x = w x  ⊢ Weak Z d a b w g'
  refine ⟨h.1, fun u hu => ?_⟩
  --> u : Y → ℝ;  hu : IsH1 Z u
  --> ⊢ Integrable (fun x => g' x * u x) μ ∧ ∫ (x : Y), dens Z d a b w u x ∂μ = ∫ (x : Y), g' x * u x ∂μ
  have : (fun x => g x * u x) =ᵐ[μ] fun x => g' x * u x := by filter_upwards [Z.ae] with x hx; /-> x : Y;  hx : x ∈ Z.S  ⊢ g x * u x = g' x * u x -/ rw [e' x hx]
  exact ⟨(h.2 u hu).1.congr this, (h.2 u hu).2.trans (integral_congr_ae this)⟩

variable (d a b) in
lemma Reg.weak {f Φ w : Y → ℝ} (hf : Reg Z f) (hΦ : Reg Z Φ) (hρ : Dec fun x => Real.exp (Φ x)) (hw : w = fun x => f x * Real.exp (Φ x)) :
    Weak Z d a b w (fun x => (a * Z.w x + b) * w x - ∑ i, fderiv ℝ (fun y => fderiv ℝ w y (d i)) x (d i)) := by
  have key (v) : ∃ w1 w2 g1 g2, JS Z.S v w w1 w2 ∧ Gr Z.w 1 g1 ∧ Gr Z.w 2 g2 ∧ w1 = (fun x => g1 x * Real.exp (Φ x)) ∧ w2 = fun x => g2 x * Real.exp (Φ x) := by
    obtain ⟨f1, f2, j, b, c⟩ := hf.2 v; obtain ⟨p1, p2, j', b', c'⟩ := hΦ.2 v
    --> f1 f2 : Y → ℝ;  j : JS Z.S v f f1 f2;  b : Gr Z.w 1 f1;  c : Gr Z.w 2 f2;  p1 p2 : Y → ℝ
    --> j' : JS Z.S v Φ p1 p2;  b' : Gr Z.w 1 p1;  c' : Gr Z.w 2 p2
    rw [hw]
    --> ⊢ ∃ w1 w2 g1 g2, JS Z.S v (fun x => f x * Real.exp (Φ x)) w1 w2 ∧ …
    exact ⟨_, _, _, _, j.mul j'.exp, b.add (hf.1.mul0 b'), (c.add ((Gr.const 2).mul0 (b.mul b'))).add (hf.1.mul0 ((b'.mul b').add c')),
      by ext; ring, by ext; /-> ⊢ f2 x✝ * Real.exp (Φ x✝) + 2 * (f1 x✝ * (Real.exp (Φ x✝) * p1 x✝)) + f x✝ * (Real.exp (Φ x✝) * p1 x✝ ^ 2 + Real.exp (Φ x✝) * p2 x✝) = (f2 x✝ + 2 * (f1 x✝ * p1 x✝) + f x✝ * (p1 x✝ * p1 x✝ + p2 x✝)) * Real.exp (Φ x✝) -/ ring⟩
  have hd : Dec w := hw ▸ hf.1.dec hρ
  have H : IsH1 Z w := by
    refine ⟨hd.1, fun v => ?_, hd.l2, hd.l2w Z, fun v => ?_⟩ <;> obtain ⟨_, _, g1, g2, j, b, c, rfl, rfl⟩ := key v
    --> v : Y;  g1 g2 : Y → ℝ;  b : Gr Z.w 1 g1;  c : Gr Z.w 2 g2
    --> j : JS Z.S v w (fun x => g1 x * Real.exp (Φ x)) fun x => g2 x * Real.exp (Φ x)
    --> ⊢ ∀ᵐ (x : Y) ∂μ, ∀ (t : ℝ), DifferentiableAt ℝ w (x + t • v)
    · filter_upwards [Z.full v] with x hx t using (j _ (hx t)).1.diff
    --> v : Y;  g1 g2 : Y → ℝ;  b : Gr Z.w 1 g1;  c : Gr Z.w 2 g2
    --> j : JS Z.S v w (fun x => g1 x * Real.exp (Φ x)) fun x => g2 x * Real.exp (Φ x)
    --> ⊢ MemLp (fun x => (fderiv ℝ w x) v) 2 μ
    · exact (b.l2 hρ).ae_eq (by filter_upwards [Z.ae] with x hx using (j x hx).1.eq.symm)
  refine ⟨H, fun u hu => ?_⟩
  --> u : Y → ℝ;  hu : IsH1 Z u
  --> ⊢ Integrable (fun x => (fun x => …) x * u x) μ ∧ ∫ (x : Y), dens Z d a b w u x ∂μ = ∫ (x : Y), (fun x => (a * Z.w x + b) * w x - ∑ i, (fderiv ℝ (fun y => (fderiv ℝ w y) (d i)) x) (d i)) x * u x ∂μ
  have h1 (v) : ∃ g : Y → ℝ, Integrable g μ ∧ ∫ x, g x ∂μ = 0 ∧
      ∀ x ∈ Z.S, g x = fderiv ℝ (fun y => fderiv ℝ w y v) x v * u x + fderiv ℝ w x v * fderiv ℝ u x v := by
    obtain ⟨_, _, g1, g2, j, b, c, rfl, rfl⟩ := key v
    --> g1 g2 : Y → ℝ;  b : Gr Z.w 1 g1;  c : Gr Z.w 2 g2
    --> j : JS Z.S v w (fun x => g1 x * Real.exp (Φ x)) fun x => g2 x * Real.exp (Φ x)
    have i : Integrable (fun x => g2 x * Real.exp (Φ x) * u x + g1 x * Real.exp (Φ x) * fderiv ℝ u x v) μ := by
      refine Integrable.add ?_ (l2mul (b.l2 hρ) (hu.l2d v))
      --> ⊢ Integrable (fun x => g2 x * Real.exp (Φ x) * u x) μ
      obtain ⟨g, hg, rfl⟩ := c.down
      --> g : Y → ℝ;  hg : Gr Z.w 1 g;  c : Gr Z.w 2 fun x => g x * (1 + Z.w x)
      --> j : JS Z.S v w (fun x => g1 x * Real.exp (Φ x)) fun x => (fun x => g x * (1 + Z.w x)) x * Real.exp (Φ x)
      --> ⊢ Integrable (fun x => (fun x => g x * (1 + Z.w x)) x * Real.exp (Φ x) * u x) μ
      exact (l2mul (hg.l2 hρ) (hu.l2.add hu.l2w)).congr (.of_forall fun x => by simp; /-> x : Y  ⊢ g x * Real.exp (Φ x) * (u x + Z.w x * u x) = g x * (1 + Z.w x) * Real.exp (Φ x) * u x -/ ring)
    refine ⟨_, i, ibp (v := v) ?_ (l2mul (b.l2 hρ) hu.l2) i
      (((c.1.mul hρ.1).mul hu.meas).add ((b.1.mul hρ.1).mul (measurable_fderiv_apply_const ℝ u v))), fun x hx => ?_⟩
    --> ⊢ ∀ᵐ (x : Y) ∂μ, ∀ (t : ℝ), HD (fun x => g1 x * Real.exp (Φ x) * u x) (g2 (x + t • v) * Real.exp (Φ (x + t • v)) * u (x + t • v) + g1 (x + t • v) * Real.exp (Φ (x + t • v)) * (fderiv ℝ u (x + t • v)) v) (x + t • v) v
    · filter_upwards [Z.full v, hu.diff v] with x hx hx' t using (j _ (hx t)).2.mul (.of (hx' t))
    --> x : Y;  hx : x ∈ Z.S  ⊢ g2 x * Real.exp (Φ x) * u x + g1 x * Real.exp (Φ x) * (fderiv ℝ u x) v = …
    · rw [j.dd Z.op (fun _ _ => rfl) hx, (j x hx).1.eq]
  choose g gi g0 ge using h1
  --> g : Y → Y → ℝ;  gi : ∀ (v : Y), Integrable (g v) μ;  g0 : ∀ (v : Y), ∫ (x : Y), g v x ∂μ = 0
  --> ge : ∀ (v x : Y), x ∈ Z.S → g v x = (fderiv ℝ (fun y => (fderiv ℝ w y) v) x) v * u x + (fderiv ℝ w x) v * (fderiv ℝ u x) v
  have i2 := integrable_finsetSum Finset.univ fun i _ => gi (d i)
  --> i2 : Integrable (fun a => ∑ i, g (d i) a) μ
  have e : (fun x => dens Z d a b w u x - ∑ i, g (d i) x) =ᵐ[μ]
      fun x => ((a * Z.w x + b) * w x - ∑ i, fderiv ℝ (fun y => fderiv ℝ w y (d i)) x (d i)) * u x := by
    filter_upwards [Z.ae] with x hx
    --> x : Y;  hx : x ∈ Z.S  ⊢ dens Z d a b w u x - ∑ i, g (d i) x = …
    simp only [dens, ge _ x hx, Finset.sum_add_distrib, ← Finset.sum_mul]; /-> ⊢ ∑ i, (fderiv ℝ w x) (d i) * (fderiv ℝ u x) (d i) + (a * Z.w x + b) * (w x * u x) - ((∑ i, …) * u x + ∑ i, (fderiv ℝ w x) (d i) * (fderiv ℝ u x) (d i)) = ((a * Z.w x + b) * w x - ∑ i, (fderiv ℝ (fun y => (fderiv ℝ w y) (d i)) x) (d i)) * u x -/ ring
  refine ⟨((dens_int d a b H hu).sub i2).congr e, ?_⟩
  --> ⊢ ∫ (x : Y), dens Z d a b w u x ∂μ = ∫ (x : Y), (fun x => (a * Z.w x + b) * w x - ∑ i, (fderiv ℝ (fun y => (fderiv ℝ w y) (d i)) x) (d i)) x * u x ∂μ
  rw [← integral_congr_ae e, integral_sub (dens_int d a b H hu) i2, integral_finsetSum _ fun i _ => gi (d i)]
  --> ⊢ ∫ (x : Y), dens Z d a b w u x ∂μ = ∫ (a_1 : Y), dens Z d a b w u a_1 ∂μ - ∑ i, ∫ (a : Y), g (d i) a ∂μ
  simp [g0]
end
end WD
end

/-! Polynomials are dense, and a triangular operator is bounded below by its diagonal. -/
noncomputable section
open MeasureTheory Filter Topology Set ProbabilityTheory
namespace WD
variable {Y : Type} [NormedAddCommGroup Y] [NormedSpace ℝ Y]
variable [FiniteDimensional ℝ Y] [MeasurableSpace Y] [BorelSpace Y] [Nontrivial Y] {μ : Measure Y} [μ.IsAddHaarMeasure]

lemma moments_zero {f : Y → ℝ} {c : ℝ} (hc : 0 < c) (hf : Integrable f μ)
    (he : Integrable (fun x => f x * Real.exp (c * ‖x‖)) μ)
    (h : ∀ (L : Y →L[ℝ] ℝ) (n : ℕ), ∫ x, L x ^ n * f x ∂μ = 0) : ∀ᵐ x ∂μ, f x = 0 := by
  let ν (s : ℝ) := μ.withDensity fun x => ENNReal.ofReal (s * f x)
  have fin (s) : IsFiniteMeasure (ν s) := isFiniteMeasure_withDensity_ofReal (hf.const_mul s).2
  have m (s : ℝ) : AEMeasurable (fun x => ENNReal.ofReal (s * f x)) μ := (hf.const_mul s).aemeasurable.ennreal_ofReal
  have : ν 1 = ν (-1) := by
    refine Measure.ext_of_charFunDual (funext fun L => ?_)
    --> L : StrongDual ℝ Y  ⊢ charFunDual (ν 1) L = charFunDual (ν (-1)) L
    have hL (s) : (0 : ℂ).re ∈ interior (integrableExpSet L (ν s)) := by
      refine mem_interior_iff_mem_nhds.2 (Metric.mem_nhds_iff.2 ⟨c / (‖L‖ + 1), by positivity, fun t ht => ?_⟩)
      --> t : ℝ;  ht : t ∈ Metric.ball (Complex.re 0) (c / (‖L‖ + 1))  ⊢ t ∈ integrableExpSet (⇑L) (ν s)
      have ht : |t| * (‖L‖ + 1) < c := by rw [← lt_div_iff₀ (by positivity)]; /-> ⊢ |t| < c / (‖L‖ + 1) -/ simpa using ht
      refine (integrable_withDensity_iff_integrable_smul₀' (m s) (by simp)).2 ?_
      --> ⊢ Integrable (fun x => (ENNReal.ofReal (s * f x)).toReal • Real.exp (t * L x)) μ
      refine (he.const_mul s).mono ((m s).ennreal_toReal.aestronglyMeasurable.smul (by fun_prop)) (.of_forall fun x => ?_)
      --> x : Y  ⊢ ‖(ENNReal.ofReal (s * f x)).toReal • Real.exp (t * L x)‖ ≤ ‖s * (f x * Real.exp (c * ‖x‖))‖
      rw [← mul_assoc, smul_eq_mul, norm_mul, norm_mul _ (Real.exp _)]
      --> ⊢ ‖(ENNReal.ofReal (s * f x)).toReal‖ * ‖Real.exp (t * L x)‖ ≤ ‖s * f x‖ * ‖Real.exp (c * ‖x‖)‖
      simp only [Real.norm_eq_abs, Real.abs_exp, ENNReal.abs_toReal]
      --> ⊢ (ENNReal.ofReal (s * f x)).toReal * Real.exp (t * L x) ≤ |s * f x| * Real.exp (c * ‖x‖)
      have : t * L x ≤ c * ‖x‖ := by
        have h1 : |L x| ≤ _ := L.le_opNorm x
        --> h1 : |L x| ≤ ‖L‖ * ‖x‖
        have h2 := le_abs_self (t * L x); rw [abs_mul] at h2
        --> h2 : t * L x ≤ |t| * |L x|
        nlinarith [norm_nonneg x, abs_nonneg t, mul_nonneg (abs_nonneg t) (norm_nonneg x)]
      refine mul_le_mul ?_ (Real.exp_le_exp.2 this) (by positivity) (by positivity)
      --> ⊢ (ENNReal.ofReal (s * f x)).toReal ≤ |s * f x|
      rw [ENNReal.toReal_ofReal']; /-> ⊢ max (s * f x) 0 ≤ |s * f x| -/ exact max_le (le_abs_self _) (abs_nonneg _)
    have hd (n) : iteratedDeriv n (complexMGF L (ν 1)) 0 = iteratedDeriv n (complexMGF L (ν (-1))) 0 := by
      rw [iteratedDeriv_complexMGF (hL _), iteratedDeriv_complexMGF (hL _)]
      --> ⊢ ∫ (x : Y), (fun ω => ↑(L ω) ^ n * Complex.exp (0 * ↑(L ω))) x ∂ν 1 = ∫ (x : Y), (fun ω => ↑(L ω) ^ n * Complex.exp (0 * ↑(L ω))) x ∂ν (-1)
      simp only [zero_mul, Complex.exp_zero, mul_one, ← Complex.ofReal_pow, integral_complex_ofReal]
      --> ⊢ ↑(∫ (x : Y), L x ^ n ∂ν 1) = ↑(∫ (x : Y), L x ^ n ∂ν (-1))
      congr 1
      --> ⊢ ∫ (x : Y), L x ^ n ∂ν 1 = ∫ (x : Y), L x ^ n ∂ν (-1)
      have i (s) := (integrable_withDensity_iff_integrable_smul₀' (m s) (by simp)).1 (integrable_pow_of_mem_interior_integrableExpSet (hL s) n)
      --> i : ∀ (s : ℝ), Integrable (fun x => (ENNReal.ofReal (s * f x)).toReal • L x ^ n) μ
      rw [integral_withDensity_eq_integral_toReal_smul₀ (m _) (by simp), integral_withDensity_eq_integral_toReal_smul₀ (m _) (by simp),
        ← sub_eq_zero, ← integral_sub (i _) (i _)]
      --> ⊢ ∫ (a : Y), (ENNReal.ofReal (1 * f a)).toReal • L a ^ n - (ENNReal.ofReal (-1 * f a)).toReal • L a ^ n ∂μ = 0
      refine Eq.trans ?_ (h L n); congr 1; ext x
      --> x : Y
      --> ⊢ (ENNReal.ofReal (1 * f x)).toReal • L x ^ n - (ENNReal.ofReal (-1 * f x)).toReal • L x ^ n = L x ^ n * f x
      simp only [ENNReal.toReal_ofReal', smul_eq_mul, ← sub_mul, one_mul, neg_mul, max_zero_sub_max_neg_zero_eq_self]; /-> ⊢ f x * L x ^ n = L x ^ n * f x -/ ring
    have a (s) := (analyticAt_complexMGF (hL s)).hasFPowerSeriesAt
    --> a : ∀ (s : ℝ), HasFPowerSeriesAt (complexMGF (⇑L) (ν s)) (FormalMultilinearSeries.ofScalars ℂ fun n => iteratedDeriv n (complexMGF (⇑L) (ν s)) 0 / ↑n.factorial) 0
    have e := (a 1).sub (a (-1))
    --> e : HasFPowerSeriesAt (complexMGF (⇑L) (ν 1) - complexMGF (⇑L) (ν (-1))) ((FormalMultilinearSeries.ofScalars ℂ fun n => iteratedDeriv n (complexMGF (⇑L) (ν 1)) 0 / ↑n.factorial) - FormalMultilinearSeries.ofScalars ℂ fun n => iteratedDeriv n (complexMGF (⇑L) (ν (-1))) 0 / ↑n.factorial) 0
    simp only [hd, sub_self] at e
    --> e : HasFPowerSeriesAt (complexMGF (⇑L) (ν 1) - complexMGF (⇑L) (ν (-1))) 0 0
    have U : EqOn (complexMGF L (ν 1)) (complexMGF L (ν (-1))) {z : ℂ | z.re = 0} := by
      refine AnalyticOnNhd.eqOn_of_preconnected_of_eventuallyEq (𝕜 := ℂ) (z₀ := 0) (fun z hz => analyticAt_complexMGF (by rw [hz]; /-> z : ℂ;  hz : z ∈ {z | z.re = 0}  ⊢ 0 ∈ interior (integrableExpSet (⇑L) (ν 1)) -/ exact hL _))
        (fun z hz => analyticAt_complexMGF (by rw [hz]; exact hL _)) (LinearMap.ker Complex.reLm).convex.isPreconnected rfl ?_
      --> ⊢ complexMGF (⇑L) (ν 1) =ᶠ[𝓝 0] complexMGF (⇑L) (ν (-1))
      filter_upwards [e.eventually_eq_zero] with z hz using sub_eq_zero.1 hz
    simpa [charFunDual_apply, complexMGF, mul_comm] using U (x := Complex.I) rfl
  filter_upwards [(withDensity_eq_iff_of_sigmaFinite (m _) (m _)).1 this] with x hx
  --> x : Y;  hx : ENNReal.ofReal (1 * f x) = ENNReal.ofReal (-1 * f x)
  have := congrArg ENNReal.toReal hx
  --> this : (ENNReal.ofReal (1 * f x)).toReal = (ENNReal.ofReal (-1 * f x)).toReal
  simp only [ENNReal.toReal_ofReal', one_mul, neg_mul] at this
  --> this : max (f x) 0 = max (-f x) 0
  rw [← max_zero_sub_max_neg_zero_eq_self (f x), this, sub_self]

lemma l2_inner {α : Type} [MeasurableSpace α] {ν : Measure α} (F G : Lp ℝ 2 ν) {f g : α → ℝ} (hf : F =ᵐ[ν] f) (hg : G =ᵐ[ν] g) :
    inner ℝ F G = ∫ x, f x * g x ∂ν := by
  rw [L2.inner_def]; refine integral_congr_ae ?_
  --> ⊢ (fun a => inner ℝ (↑↑F a) (↑↑G a)) =ᵐ[ν] fun x => f x * g x
  filter_upwards [hf, hg] with x a b; /-> x : α;  a : ↑↑F x = f x;  b : ↑↑G x = g x  ⊢ inner ℝ (↑↑F x) (↑↑G x) = f x * g x -/ simp [a, b, mul_comm]
lemma l2_cs {α : Type} [MeasurableSpace α] {ν : Measure α} {f g : α → ℝ} (hf : MemLp f 2 ν) (hg : MemLp g 2 ν) :
    (∫ x, f x * g x ∂ν) ^ 2 ≤ (∫ x, f x * f x ∂ν) * ∫ x, g x * g x ∂ν := by
  rw [← l2_inner _ _ hf.coeFn_toLp hg.coeFn_toLp, ← l2_inner _ _ hf.coeFn_toLp hf.coeFn_toLp, ← l2_inner _ _ hg.coeFn_toLp hg.coeFn_toLp, sq]
  --> ⊢ inner ℝ (MemLp.toLp f hf) (MemLp.toLp g hg) * inner ℝ (MemLp.toLp f hf) (MemLp.toLp g hg) ≤ inner ℝ (MemLp.toLp f hf) (MemLp.toLp f hf) * inner ℝ (MemLp.toLp g hg) (MemLp.toLp g hg)
  exact real_inner_mul_inner_self_le _ _

variable {V : Type} [AddCommGroup V] [Module ℝ V]
theorem dense_poly (T : V →ₗ[ℝ] Y → ℝ) (hT : ∀ v, MemLp (T v) 2 μ) {ρ : Y → ℝ} (h0 : ∀ᵐ x ∂μ, ρ x ≠ 0) {c : ℝ} (hc : 0 < c)
    (hρ : MemLp (fun x => ρ x * Real.exp (c * ‖x‖)) 2 μ) (h : ∀ (L : Y →L[ℝ] ℝ) (n : ℕ), ∃ v, ∀ x, T v x = L x ^ n * ρ x)
    {f : Y → ℝ} (hf : MemLp f 2 μ) {ε : ℝ} (hε : 0 < ε) : ∃ v, ∫ x, (f x - T v x) ^ 2 ∂μ < ε := by
  let T' : V →ₗ[ℝ] Lp ℝ 2 μ :=
    { toFun := fun v => (hT v).toLp
      map_add' := fun u v => by rw [← MemLp.toLp_add]; /-> u v : V  ⊢ MemLp.toLp (T (u + v)) ⋯ = MemLp.toLp (T u + T v) ⋯ -/ simp only [map_add]
      map_smul' := fun c v => by rw [← MemLp.toLp_const_smul]; simp only [map_smul]; rfl }
  have : (LinearMap.range T').topologicalClosure = ⊤ := by
    rw [Submodule.topologicalClosure_eq_top_iff, Submodule.eq_bot_iff]
    --> ⊢ ∀ x ∈ T'.rangeᗮ, x = 0
    intro g hg
    --> g : ↥(Lp ℝ 2 μ);  hg : g ∈ T'.rangeᗮ  ⊢ g = 0
    have r2 : MemLp ρ 2 μ := by obtain ⟨v, hv⟩ := h 0 0; /-> v : V;  hv : ∀ (x : Y), T v x = 0 x ^ 0 * ρ x -/ exact (hT v).ae_eq (.of_forall fun x => by simp [hv])
    have := moments_zero hc (l2mul r2 (Lp.memLp g)) ((l2mul hρ (Lp.memLp g)).congr (.of_forall fun x => by ring)) (fun L n => by
      --> L : Y →L[ℝ] ℝ;  n : ℕ  ⊢ ∫ (x : Y), L x ^ n * (ρ x * ↑↑g x) ∂μ = 0
      obtain ⟨v, hv⟩ := h L n
      --> v : V;  hv : ∀ (x : Y), T v x = L x ^ n * ρ x
      have := hg _ ⟨v, rfl⟩
      --> this : inner ℝ (T' v) g = 0
      rw [l2_inner (T' v) g (hT v).coeFn_toLp .rfl] at this
      --> this : ∫ (x : Y), T v x * ↑↑g x ∂μ = 0
      simpa only [hv, mul_assoc] using this)
    --> this : ∀ᵐ (x : Y) ∂μ, ρ x * ↑↑g x = 0
    rw [Lp.eq_zero_iff_ae_eq_zero]
    --> ⊢ ↑↑g =ᵐ[μ] 0
    filter_upwards [this, h0] with x a b using (mul_eq_zero.1 a).resolve_left b
  have h1 : hf.toLp ∈ closure (LinearMap.range T' : Set (Lp ℝ 2 μ)) := eq_top_iff.1 this Submodule.mem_top
  obtain ⟨_, ⟨v, rfl⟩, hv⟩ := Metric.mem_closure_iff.1 h1 _ (Real.sqrt_pos.2 hε)
  --> v : V;  hv : dist (MemLp.toLp f hf) (T' v) < √ε
  refine ⟨v, ?_⟩
  --> ⊢ ∫ (x : Y), (f x - T v x) ^ 2 ∂μ < ε
  have e := (hf.sub (hT v)).coeFn_toLp
  --> e : ↑↑(MemLp.toLp (f - T v) ⋯) =ᵐ[μ] f - T v
  rw [dist_eq_norm, Real.lt_sqrt (norm_nonneg _), ← real_inner_self_eq_norm_sq, l2_inner (hf.toLp - T' v) (hf.toLp - T' v) e e] at hv
  --> hv : ∫ (x : Y), (f - T v) x * (f - T v) x ∂μ < ε
  simpa [sq] using hv

lemma exists_proj (A : V →ₗ[ℝ] V →ₗ[ℝ] ℝ) (hs : ∀ u v, A u v = A v u) (hp : ∀ u, 0 ≤ A u u) {W : Submodule ℝ V} (hW : W.FG) (u : V) :
    ∃ p ∈ W, ∀ w ∈ W, A w p = A w u := by
  induction W, hW using Submodule.fg_sup_span_induction generalizing u with
  --> ⊢ ∃ p ∈ ⊥, ∀ w ∈ ⊥, (A w) p = (A w) u
  | bot => exact ⟨0, by simp⟩
  | sup W b _ ih =>
    --> b : V;  ih : ∀ (u : V), ∃ p ∈ W, ∀ w ∈ W, (A w) p = (A w) u
    --> ⊢ ∃ p ∈ W ⊔ ℝ ∙ b, ∀ w ∈ W ⊔ ℝ ∙ b, (A w) p = (A w) u
    obtain ⟨p, hp1, hp2⟩ := ih u; obtain ⟨q, hq1, hq2⟩ := ih b
    --> p : V;  hp1 : p ∈ W;  hp2 : ∀ w ∈ W, (A w) p = (A w) u;  q : V;  hq1 : q ∈ W
    --> hq2 : ∀ w ∈ W, (A w) q = (A w) b
    obtain ⟨d, rfl⟩ : ∃ d, b = q + d := ⟨b - q, by simp⟩
    --> ⊢ ∃ p ∈ W ⊔ ℝ ∙ (q + d), ∀ w ∈ W ⊔ ℝ ∙ (q + d), (A w) p = (A w) u
    have hd (w) (hw : w ∈ W) : A w d = 0 := by simpa using hq2 w hw
    have hm : d ∈ W ⊔ Submodule.span ℝ {q + d} := Submodule.mem_sup.2 ⟨-q, W.neg_mem hq1, _, Submodule.mem_span_singleton_self _, by simp⟩
    refine ⟨p + (A d u / A d d) • d, add_mem (Submodule.mem_sup_left hp1) (Submodule.smul_mem _ _ hm), fun w hw => ?_⟩
    --> w : V;  hw : w ∈ W ⊔ ℝ ∙ (q + d)  ⊢ (A w) (p + ((A d) u / (A d) d) • d) = (A w) u
    obtain ⟨y, hy, z, hz, rfl⟩ := Submodule.mem_sup.1 hw
    --> y : V;  hy : y ∈ W;  z : V;  hz : z ∈ ℝ ∙ (q + d);  hw : y + z ∈ W ⊔ ℝ ∙ (q + d)
    --> ⊢ (A (y + z)) (p + ((A d) u / (A d) d) • d) = (A (y + z)) u
    obtain ⟨t, rfl⟩ := Submodule.mem_span_singleton.1 hz
    --> t : ℝ;  hz : t • (q + d) ∈ ℝ ∙ (q + d);  hw : y + t • (q + d) ∈ W ⊔ ℝ ∙ (q + d)
    --> ⊢ (A (y + t • (q + d))) (p + ((A d) u / (A d) d) • d) = (A (y + t • (q + d))) u
    have : A d u / A d d * A d d = A d u := by
      refine div_mul_cancel_of_imp fun h0 => ?_
      --> h0 : (A d) d = 0  ⊢ (A d) u = 0
      by_contra hn
      --> hn : ¬(A d) u = 0  ⊢ False
      have := hp (u - ((A u u + 1) / A d u) • d)
      --> this : 0 ≤ (A (u - (((A u) u + 1) / (A d) u) • d)) (u - (((A u) u + 1) / (A d) u) • d)
      simp [h0, hs u d, hn] at this; /-> this : (A u) u + 1 ≤ -1 -/ linarith [hp u]
    simp [hp2 y hy, hp2 q hq1, hd y hy, hd q hq1, hs d p, hd p hp1]; /-> ⊢ (A d) u / (A d) d * (A d) d = (A d) u ∨ t = 0 -/ exact .inl this

theorem triangular (A B : V →ₗ[ℝ] V →ₗ[ℝ] ℝ) (As : ∀ u v, A u v = A v u) (Ap : ∀ u, 0 ≤ A u u) (Bs : ∀ u v, B u v = B v u) (Bp : ∀ u, 0 ≤ B u u)
    (W : ℕ → Submodule ℝ V) (fg : ∀ n, (W n).FG) (mono : Monotone W) (l : ℕ → ℝ) (lm : Monotone l) (k : ℕ) (l0 : 0 < l (k + 1))
    (tri : ∀ n, ∀ p ∈ W (n + 1), ∃ q ∈ W n, ∀ u, B p u = l n * A p u + A q u) (u : V) (hu : ∀ w ∈ W (k + 1), A w u = 0)
    (dense : ∀ ε > 0, ∃ n, ∃ p ∈ W n, A (u - p) (u - p) < ε) : l (k + 1) * A u u ≤ B u u := by
  have eq (n) (p q : V) (h : ∀ w ∈ W (n + 1), A w p = A w q) (w) (hw : w ∈ W (n + 1)) : B w p = B w q := by
    obtain ⟨r, hr, e⟩ := tri n w hw; /-> r : V;  hr : r ∈ W n;  e : ∀ (u : V), (B w) u = l n * (A w) u + (A r) u -/ rw [e, e, h w hw, h r (mono n.le_succ hr)]
  have key (n) (hn : k ≤ n) : ∃ p ∈ W (n + 1), (∀ w ∈ W (n + 1), A w p = A w u) ∧ l (k + 1) * A p p ≤ B p p := by
    induction n, hn using Nat.le_induction with
    --> ⊢ ∃ p ∈ W (k + 1), (∀ w ∈ W (k + 1), (A w) p = (A w) u) ∧ l (k + 1) * (A p) p ≤ (B p) p
    | base => exact ⟨0, zero_mem _, fun w hw => by simp [hu w hw], by simp⟩
    | succ n hn ih =>
      --> ih : ∃ p ∈ W (n + 1), (∀ w ∈ W (n + 1), (A w) p = (A w) u) ∧ l (k + 1) * (A p) p ≤ (B p) p
      --> ⊢ ∃ p ∈ W (n + 1 + 1), (∀ w ∈ W (n + 1 + 1), (A w) p = (A w) u) ∧ l (k + 1) * (A p) p ≤ (B p) p
      obtain ⟨p, p1, p2, p3⟩ := ih
      --> p : V;  p1 : p ∈ W (n + 1);  p2 : ∀ w ∈ W (n + 1), (A w) p = (A w) u
      --> p3 : l (k + 1) * (A p) p ≤ (B p) p
      obtain ⟨q, q1, q2⟩ := exists_proj A As Ap (fg (n + 1 + 1)) u
      --> q : V;  q1 : q ∈ W (n + 1 + 1);  q2 : ∀ w ∈ W (n + 1 + 1), (A w) q = (A w) u
      refine ⟨q, q1, q2, ?_⟩
      --> ⊢ l (k + 1) * (A q) q ≤ (B q) q
      have e (w) (hw : w ∈ W (n + 1)) : A w p = A w q := by rw [p2 w hw, q2 w (mono (Nat.le_succ _) hw)]
      obtain ⟨r, hr, h⟩ := tri (n + 1) (q - p) (sub_mem q1 (mono (Nat.le_succ _) p1))
      --> r : V;  hr : r ∈ W (n + 1);  h : ∀ (u : V), (B (q - p)) u = l (n + 1) * (A (q - p)) u + (A r) u
      have h1 : l (k + 1) * A (q - p) (q - p) ≤ B (q - p) (q - p) := by
        rw [h, map_sub (A r), e r hr, sub_self, add_zero]; /-> ⊢ l (k + 1) * (A (q - p)) (q - p) ≤ l (n + 1) * (A (q - p)) (q - p) -/ exact mul_le_mul_of_nonneg_right (lm (by omega)) (Ap _)
      simp only [map_sub, LinearMap.sub_apply, As q p, Bs q p, ← e p p1, ← eq n p q e p p1] at h1; /-> h1 : l (k + 1) * ((A q) q - (A p) p - ((A p) p - (A p) p)) ≤ (B q) q - (B p) p - ((B p) p - (B p) p) -/ linarith
  refine le_of_forall_pos_le_add fun ε hε => ?_
  --> ε : ℝ;  hε : 0 < ε  ⊢ l (k + 1) * (A u) u ≤ (B u) u + ε
  obtain ⟨n, q, q1, q2⟩ := dense (ε / l (k + 1)) (by positivity)
  --> n : ℕ;  q : V;  q1 : q ∈ W n;  q2 : (A (u - q)) (u - q) < ε / l (k + 1)
  obtain ⟨p, p1, p2, p3⟩ := key (n + k) (by omega)
  --> p : V;  p1 : p ∈ W (n + k + 1);  p2 : ∀ w ∈ W (n + k + 1), (A w) p = (A w) u
  --> p3 : l (k + 1) * (A p) p ≤ (B p) p
  have h1 := Bp (u - p); have h2 := Ap (p - q)
  --> h1 : 0 ≤ (B (u - p)) (u - p);  h2 : 0 ≤ (A (p - q)) (p - q)
  rw [lt_div_iff₀ l0] at q2
  --> q2 : (A (u - q)) (u - q) * l (k + 1) < ε
  simp only [map_sub, LinearMap.sub_apply, Bs u p, ← eq _ p u p2 p p1, As p q, As u q, p2 q (mono (by omega) q1)] at h1 h2 q2
  --> h1 : 0 ≤ (B u) u - (B p) p - ((B p) p - (B p) p);  h2 : 0 ≤ (A p) p - (A q) u - ((A q) u - (A q) q)
  --> q2 : ((A u) u - (A q) u - ((A q) u - (A q) q)) * l (k + 1) < ε
  nlinarith
end WD
end

/-! The hydrogen atom on odd functions. -/
noncomputable section
open MeasureTheory Filter Topology Set
namespace WD
def ee (i : Fin 3) : E := EuclideanSpace.single i 1
/-- The area of the unit sphere. -/
def area : ℝ := (volume : Measure E).toSphere.real univ
lemma area_pos : 0 < area := by
  have : NeZero (volume : Measure E).toSphere := ⟨Measure.toSphere_ne_zero _⟩
  exact measureReal_univ_pos
lemma radial_int (f : ℝ → ℝ) : ∫ x : E, f ‖x‖ = area * ∫ r in Ioi (0 : ℝ), r ^ 2 * f r := by
  rw [integral_fun_norm_addHaar, area, Measure.toSphere_real_apply_univ]; /-> ⊢ Module.finrank ℝ E • volume.real (Metric.ball 0 1) • ∫ (y : ℝ) in Ioi 0, y ^ (Module.finrank ℝ E - 1) • f y = ↑(Module.finrank ℝ E) * volume.real (Metric.ball 0 1) * ∫ (r : ℝ) in Ioi 0, r ^ 2 * f r -/ simp [mul_assoc]
lemma radial_integrable {f : ℝ → ℝ} : Integrable (fun x : E => f ‖x‖) ↔ IntegrableOn (fun r => r ^ 2 * f r) (Ioi 0) := by
  rw [integrable_fun_norm_addHaar]; simp
lemma norm_sq3 (x : E) : ‖x‖ ^ 2 = x 0 ^ 2 + x 1 ^ 2 + x 2 ^ 2 := by simp [EuclideanSpace.norm_sq_eq, Fin.sum_univ_three]
lemma inner_ee (i) (x : E) : inner ℝ (ee i) x = x i := by simp [ee, EuclideanSpace.inner_single_left]
lemma norm_ee (i) : ‖ee i‖ = 1 := by simp [ee]
def Z3 : Sing (volume : Measure E) where
  S := {x | x ≠ 0}
  w x := ‖x‖⁻¹
  op := isOpen_ne
  full v := ae_line (.id ℝ E) Function.surjective_id 0 v
  meas := by fun_prop
  pos x := by positivity
  l2 c hc := by
    --> ⊢ MemLp (fun x => ‖x‖⁻¹ * Real.exp (-(c * ‖x‖))) 2 volume
    rw [memLp_two_iff_integrable_sq (by fun_prop), radial_integrable (f := fun r => (r⁻¹ * Real.exp (-(c * r))) ^ 2)]
    --> ⊢ IntegrableOn (fun r => r ^ 2 * (r⁻¹ * Real.exp (-(c * r))) ^ 2) (Ioi 0) volume
    refine (gamma_integrable 0 (add_pos hc hc)).congr_fun (fun r (hr : 0 < r) => ?_) measurableSet_Ioi
    --> r : ℝ;  hr : 0 < r
    --> ⊢ (fun r => r ^ 0 * Real.exp (-((c + c) * r))) r = r ^ 2 * (r⁻¹ * Real.exp (-(c * r))) ^ 2
    simp only [add_mul, neg_add, Real.exp_add]; /-> ⊢ r ^ 0 * (Real.exp (-(c * r)) * Real.exp (-(c * r))) = r ^ 2 * (r⁻¹ * Real.exp (-(c * r))) ^ 2 -/ field_simp
lemma Z3w (x : E) : Z3.w x = ‖x‖⁻¹ := rfl
lemma reg_r : Reg Z3 fun x => ‖x‖ := Reg.norm (.id ℝ E) (fun _ h => h) fun _ => le_rfl

def orb (κ b : ℝ) (k : E) (a d : ℕ) (x : E) : ℝ := inner ℝ k x ^ a * ‖x‖ ^ d * Real.exp (-κ * ‖x‖ + -b * (‖x‖ * ‖x‖))
lemma JS.pow {Y : Type} [NormedAddCommGroup Y] [NormedSpace ℝ Y] {S : Set Y} {v f f1 f2} (h : JS S v f f1 f2) (n : ℕ) :
    JS S v (fun x => f x ^ n) (fun x => n * f x ^ (n - 1) * f1 x) (fun x => n * ((n - 1 : ℕ) * f x ^ (n - 2)) * f1 x ^ 2 + n * f x ^ (n - 1) * f2 x) :=
  h.comp (· ^ n) (fun t => n * t ^ (n - 1)) (fun t => n * ((n - 1 : ℕ) * t ^ (n - 2)))
    fun _ _ => ⟨hasDerivAt_pow _ _, (hasDerivAt_pow _ _).const_mul _⟩
lemma pow_low (n : ℕ) (r : ℝ) : n * r ^ (n - 1) * r = n * r ^ n := by cases n <;> simp [pow_succ, mul_assoc]
lemma pow_low1 (n : ℕ) {r : ℝ} (h : r ≠ 0) : n * r ^ (n - 1) = n * r ^ n / r := by rw [← pow_low n r]; field_simp
lemma pow_low2 (n : ℕ) {r : ℝ} (h : r ≠ 0) : n * ((n - 1 : ℕ) * r ^ (n - 2)) = n * (n - 1) * r ^ n / r ^ 2 := by
  rcases n with _ | _ | n <;> simp [pow_succ]; /-> ⊢ (↑n + 1 + 1) * ((↑n + 1) * r ^ n) = (↑n + 1 + 1) * (↑n + 1) * (r ^ n * r * r) / (r * r) -/ field_simp
lemma dec_orb {κ b : ℝ} (h : 0 < κ ∧ b = 0 ∨ κ = 0 ∧ 0 < b) : Dec fun x : E => Real.exp (-κ * ‖x‖ + -b * (‖x‖ * ‖x‖)) := by
  refine ⟨by fun_prop, ?_⟩
  --> ⊢ ∃ c C, 0 < c ∧ ∀ (x : E), |(fun x => Real.exp (-κ * ‖x‖ + -b * (‖x‖ * ‖x‖))) x| ≤ C * Real.exp (-(c * ‖x‖))
  rcases h with ⟨h, rfl⟩ | ⟨rfl, h⟩
  --> h : 0 < κ
  --> ⊢ ∃ c C, 0 < c ∧ ∀ (x : E), |(fun x => Real.exp (-κ * ‖x‖ + -0 * (‖x‖ * ‖x‖))) x| ≤ C * Real.exp (-(c * ‖x‖))
  · exact ⟨κ, 1, h, by simp⟩
  --> h : 0 < b
  --> ⊢ ∃ c C, 0 < c ∧ ∀ (x : E), |(fun x => Real.exp (-0 * ‖x‖ + -b * (‖x‖ * ‖x‖))) x| ≤ C * Real.exp (-(c * ‖x‖))
  · refine ⟨2 * b, Real.exp b, by positivity, fun x => ?_⟩
    --> x : E
    --> ⊢ |(fun x => Real.exp (-0 * ‖x‖ + -b * (‖x‖ * ‖x‖))) x| ≤ Real.exp b * Real.exp (-(2 * b * ‖x‖))
    rw [Real.abs_exp, ← Real.exp_add, Real.exp_le_exp]; /-> ⊢ -0 * ‖x‖ + -b * (‖x‖ * ‖x‖) ≤ b + -(2 * b * ‖x‖) -/ nlinarith [mul_nonneg h.le (sq_nonneg (‖x‖ - 1))]
lemma orb_weak {κ b : ℝ} (h : 0 < κ ∧ b = 0 ∨ κ = 0 ∧ 0 < b) (k : E) (a d : ℕ) (z c : ℝ) :
    Weak Z3 ee z c (orb κ b k a d) fun x => -(a * (a - 1 : ℕ) * ‖k‖ ^ 2) * orb κ b k (a - 2) d x + orb κ b k a d x *
      (z / ‖x‖ + c - d * (d + 1 + 2 * a) / ‖x‖ ^ 2 + 2 * (d + a + 1) * (κ + 2 * b * ‖x‖) / ‖x‖ + 2 * b - (κ + 2 * b * ‖x‖) ^ 2) := by
  refine (Reg.weak ee z c (w := orb κ b k a d) (((Reg.lin (innerSL ℝ k)).pow a).mul (reg_r.pow d))
    (((Reg.const (-κ)).mul reg_r).add ((Reg.const (-b)).mul (reg_r.mul reg_r))) (dec_orb h) rfl).congr (fun _ => rfl) fun x hx => ?_
  --> x : E;  hx : x ∈ Z3.S
  --> ⊢ (z * Z3.w x + c) * orb κ b k a d x - ∑ i, (fderiv ℝ (fun y => (fderiv ℝ (orb κ b k a d) y) (ee i)) x) (ee i) = …
  have r (v) := JS.norm (S := Z3.S) (v := v) (.id ℝ E) fun _ h => h
  --> r : ∀ (v : E), JS Z3.S v (fun x => ‖(ContinuousLinearMap.id ℝ E) x‖) (slope (ContinuousLinearMap.id ℝ E) v) fun x => (‖(ContinuousLinearMap.id ℝ E) v‖ ^ 2 - slope (ContinuousLinearMap.id ℝ E) v x ^ 2) * ‖(ContinuousLinearMap.id ℝ E) x‖⁻¹
  have j (v) := ((((JS.lin (innerSL ℝ k)).pow a).mul ((r v).pow d)).mul
    (((JS.const (-κ)).mul (r v)).add ((JS.const (-b)).mul ((r v).mul (r v)))).exp).dd (g := orb κ b k a d) Z3.op (fun _ _ => rfl) hx
  have h0 : ‖x‖ ≠ 0 := norm_ne_zero_iff.2 hx
  set R := ‖x‖ with hR
  --> ⊢ … = … + orb κ b k a d x * (z / R + c - ↑d * (↑d + 1 + 2 * ↑a) / R ^ 2 + 2 * (↑d + ↑a + 1) * (κ + 2 * b * R) / R + 2 * b - (κ + 2 * b * R) ^ 2)
  set l := inner ℝ k x with hl
  set e := R ^ d * Real.exp (-κ * R + -b * (R * R)) with he
  set m := d / R - κ - 2 * b * R with hm
  have j2 (i) : fderiv ℝ (fun y => fderiv ℝ (orb κ b k a d) y (ee i)) x (ee i) = e * (a * (a - 1 : ℕ) * l ^ (a - 2) * k i ^ 2 +
      2 * m / R * (a * l ^ (a - 1) * (k i * x i)) + l ^ a * ((m ^ 2 - d / R ^ 2 - 2 * b - m / R) / R ^ 2) * x i ^ 2 + l ^ a * m / R) := by
    rw [j]; simp only [slope, ContinuousLinearMap.id_apply, innerSL_apply_apply, real_inner_comm (ee i) k, inner_ee, norm_ee, ← hR, ← hl, pow_low1 d h0, pow_low2 d h0, he, hm]
    field_simp; ring
  have s1 (x : E) : ∑ i, x i ^ 2 = ‖x‖ ^ 2 := by simp [EuclideanSpace.norm_sq_eq]
  have s2 : ∑ i, k i * x i = l := by simp [hl, PiLp.inner_apply, mul_comm]
  simp only [j2, Finset.sum_add_distrib, ← Finset.mul_sum, s1, s2, pow_low, Z3w]
  --> ⊢ (z * ‖x‖⁻¹ + c) * orb κ b k a d x - e * (↑a * ↑(a - 1) * l ^ (a - 2) * ‖k‖ ^ 2 + 2 * m / R * (↑a * l ^ a) + l ^ a * ((m ^ 2 - ↑d / R ^ 2 - 2 * b - m / R) / R ^ 2) * ‖x‖ ^ 2 + ∑ x, l ^ a * m / R) = …
  simp only [orb, ← hR, ← hl, he, hm, Fin.sum_univ_three]; field_simp; ring

lemma ipw_nonneg (u : H1 Z3) : 0 ≤ ipw Z3 u u := by
  rw [ipw_apply]; /-> ⊢ 0 ≤ ∫ (x : E), Z3.w x * (↑u x * ↑u x) -/ exact integral_nonneg fun x => mul_nonneg (Z3.pos x) (mul_self_nonneg _)

/-- Odd functions have only three states below the third level. -/
theorem hydrogen {κ : ℝ} (hκ : 0 < κ) : ∃ χ : H1 Z3 →ₗ[ℝ] Fin 3 → ℝ, ∀ u : H1 Z3, (∀ x, u.1 (-x) = -u.1 x) → χ u = 0 →
    0 ≤ form Z3 ee (-(6 * κ)) (κ ^ 2) u u := by
  have wk (k a d) := orb_weak (.inl ⟨hκ, rfl⟩) k a d 0 (κ ^ 2)
  --> wk : ∀ (k : E) (a d : ℕ), Weak Z3 ee 0 (κ ^ 2) (orb κ 0 k a d) fun x => -(↑a * ↑(a - 1) * ‖k‖ ^ 2) * orb κ 0 k (a - 2) d x + orb κ 0 k a d x * (0 / ‖x‖ + κ ^ 2 - ↑d * (↑d + 1 + 2 * ↑a) / ‖x‖ ^ 2 + 2 * (↑d + ↑a + 1) * (κ + 2 * 0 * ‖x‖) / ‖x‖ + 2 * 0 - (κ + 2 * 0 * ‖x‖) ^ 2)
  let m (k a d) : H1 Z3 := ⟨orb κ 0 k a d, (wk k a d).1⟩
  let W (n : ℕ) : Submodule ℝ (H1 Z3) := Submodule.span ℝ {p | ∃ k a d, a + d < n ∧ p = m k a d}
  have mem {n} (k a d) (h : a + d < n) : m k a d ∈ W n := Submodule.subset_span ⟨k, a, d, h, rfl⟩
  have mono : Monotone W := fun i j hij => Submodule.span_mono fun p ⟨k, a, d, h, e⟩ => ⟨k, a, d, by omega, e⟩
  refine ⟨LinearMap.pi fun i => ipw Z3 (m (ee i) 1 0), fun u odd hu => ?_⟩
  --> u : ↥(H1 Z3);  odd : ∀ (x : E), ↑u (-x) = -↑u x
  --> hu : (LinearMap.pi fun i => (ipw Z3) (m (ee i) 1 0)) u = 0
  have := triangular (ipw Z3) (form Z3 ee 0 (κ ^ 2)) (form_comm _ _ _ _) ipw_nonneg (form_comm _ _ _ _) (fun u => ?_) W (fun n => ?_) mono
    (fun n => 2 * κ * (n + 1)) (fun i j h => by dsimp only; gcongr) 1 (by positivity) (fun n p hp => ?_) u (fun w hw => ?_) (fun ε hε => ?_)
  --> this : 2 * κ * (↑(1 + 1) + 1) * ((ipw Z3) u) u ≤ ((form Z3 ee 0 (κ ^ 2)) u) u
  · rw [form_shift Z3 ee _ _ 0 (κ ^ 2)]; norm_num at this; /-> this : 2 * κ * 3 * ((ipw Z3) u) u ≤ ((form Z3 ee 0 (κ ^ 2)) u) u  ⊢ 0 ≤ ((form Z3 ee 0 (κ ^ 2)) u) u + (-(6 * κ) - 0) * ((ipw Z3) u) u + (κ ^ 2 - κ ^ 2) * ((ip Z3) u) u -/ linarith
  --> odd : ∀ (x : E), ↑u✝ (-x) = -↑u✝ x;  hu : (LinearMap.pi fun i => (ipw Z3) (m (ee i) 1 0)) u✝ = 0
  --> ⊢ 0 ≤ ((form Z3 ee 0 (κ ^ 2)) u) u
  · exact integral_nonneg fun x => add_nonneg (Finset.sum_nonneg fun _ _ => mul_self_nonneg _) (mul_nonneg (by simp [sq_nonneg]) (mul_self_nonneg _))
  --> n : ℕ  ⊢ (W n).FG
  · let U : Submodule ℝ (E → ℝ) := Submodule.span ℝ {1, fun x => ‖x‖} ⊔ Submodule.span ℝ (range fun i (x : E) => x i)
    have fg : U.FG := (Submodule.fg_span (by simp)).sup (Submodule.fg_span (finite_range _))
    refine Submodule.fg_of_fg_map_injective (H1 Z3).subtype Subtype.val_injective
      (((fg.pow n).map (LinearMap.mulRight ℝ (orb κ 0 0 0 0))).of_le (Submodule.map_le_iff_le_comap.2 (Submodule.span_le.2 ?_)))
    --> ⊢ {p | ∃ k a d, a + d < n ∧ p = m k a d} ⊆ ↑(Submodule.comap (H1 Z3).subtype (Submodule.map (LinearMap.mulRight ℝ (orb κ 0 0 0 0)) (U ^ n)))
    rintro _ ⟨k, a, d, h, rfl⟩
    --> k : E;  a d : ℕ;  h : a + d < n
    --> ⊢ m k a d ∈ ↑(Submodule.comap (H1 Z3).subtype (Submodule.map (LinearMap.mulRight ℝ (orb κ 0 0 0 0)) (U ^ n)))
    obtain ⟨j, rfl⟩ := Nat.exists_eq_add_of_le h.le
    --> j : ℕ;  h : a + d < a + d + j
    --> ⊢ m k a d ∈ ↑(Submodule.comap (H1 Z3).subtype (Submodule.map … (U ^ (a + d + j))))
    refine ⟨(fun x => inner ℝ k x) ^ a * (fun x => ‖x‖) ^ d * 1 ^ j, ?_, by ext x; /-> x : E  ⊢ … ((fun x => inner ℝ k x) ^ a * (fun x => ‖x‖) ^ d * 1 ^ j) x = (H1 Z3).subtype (m k a d) x -/ simp [m, orb]⟩
    --> ⊢ (fun x => inner ℝ k x) ^ a * (fun x => ‖x‖) ^ d * 1 ^ j ∈ ↑(U ^ (a + d + j))
    rw [pow_add, pow_add]
    --> ⊢ (fun x => inner ℝ k x) ^ a * (fun x => ‖x‖) ^ d * 1 ^ j ∈ ↑(U ^ a * U ^ d * U ^ j)
    refine Submodule.mul_mem_mul (Submodule.mul_mem_mul (U.pow_mem_pow ?_ _) (U.pow_mem_pow ?_ _)) (U.pow_mem_pow ?_ _)
    --> ⊢ (fun x => inner ℝ k x) ∈ U
    · exact Submodule.mem_sup_right ((Submodule.mem_span_range_iff_exists_fun ℝ).2 ⟨fun i => k i, by ext x; /-> x : E  ⊢ (∑ i, (fun i => k.ofLp i) i • fun x => x.ofLp i) x = inner ℝ k x -/ simp [PiLp.inner_apply, mul_comm]⟩)
    --> ⊢ (fun x => ‖x‖) ∈ U
    all_goals exact Submodule.mem_sup_left (Submodule.subset_span (by simp))
  --> n : ℕ;  p : ↥(H1 Z3);  hp : p ∈ W (n + 1)
  --> ⊢ ∃ q ∈ W n, ∀ (u : ↥(H1 Z3)), ((form Z3 ee 0 (κ ^ 2)) p) u = 2 * κ * (↑n + 1) * ((ipw Z3) p) u + ((ipw Z3) q) u
  · induction hp using Submodule.span_induction with
    --> ⊢ ∃ q ∈ W n, ∀ (u : ↥(H1 Z3)), ((form Z3 ee 0 (κ ^ 2)) 0) u = 2 * κ * (↑n + 1) * ((ipw Z3) 0) u + ((ipw Z3) q) u
    | zero => exact ⟨0, zero_mem _, by simp⟩
    | add p q _ _ a b =>
      --> q : ↥(H1 Z3);  hx✝ : p ∈ Submodule.span ℝ {p | ∃ k a d, a + d < n + 1 ∧ p = m k a d}
      --> hy✝ : q ∈ Submodule.span ℝ {p | ∃ k a d, a + d < n + 1 ∧ p = m k a d}
      --> a : ∃ q ∈ W n, ∀ (u : ↥(H1 Z3)), ((form Z3 ee 0 (κ ^ 2)) p) u = 2 * κ * (↑n + 1) * ((ipw Z3) p) u + ((ipw Z3) q) u
      --> b : ∃ q_1 ∈ W n, ∀ (u : ↥(H1 Z3)), ((form Z3 ee 0 (κ ^ 2)) q) u = 2 * κ * (↑n + 1) * ((ipw Z3) q) u + ((ipw Z3) q_1) u
      --> ⊢ ∃ q_1 ∈ W n, ∀ (u : ↥(H1 Z3)), ((form Z3 ee 0 (κ ^ 2)) (p + q)) u = 2 * κ * (↑n + 1) * ((ipw Z3) (p + q)) u + ((ipw Z3) q_1) u
      obtain ⟨p', h, e⟩ := a; obtain ⟨q', h', e'⟩ := b
      --> p' : ↥(H1 Z3);  h : p' ∈ W n
      --> e : ∀ (u : ↥(H1 Z3)), ((form Z3 ee 0 (κ ^ 2)) p) u = 2 * κ * (↑n + 1) * ((ipw Z3) p) u + ((ipw Z3) p') u
      --> q' : ↥(H1 Z3);  h' : q' ∈ W n
      --> e' : ∀ (u : ↥(H1 Z3)), ((form Z3 ee 0 (κ ^ 2)) q) u = 2 * κ * (↑n + 1) * ((ipw Z3) q) u + ((ipw Z3) q') u
      exact ⟨p' + q', add_mem h h', fun u => by simp [e, e']; /-> odd : ∀ (x : E), ↑u✝ (-x) = -↑u✝ x;  hu : (LinearMap.pi fun i => (ipw Z3) (m (ee i) 1 0)) u✝ = 0  ⊢ 2 * κ * (↑n + 1) * ((ipw Z3) p) u + ((ipw Z3) p') u + (2 * κ * (↑n + 1) * ((ipw Z3) q) u + ((ipw Z3) q') u) = 2 * κ * (↑n + 1) * (((ipw Z3) p) u + ((ipw Z3) q) u) + (((ipw Z3) p') u + ((ipw Z3) q') u) -/ ring⟩
    | smul c p _ a =>
      --> c : ℝ;  hx✝ : p ∈ Submodule.span ℝ {p | ∃ k a d, a + d < n + 1 ∧ p = m k a d}
      --> a : ∃ q ∈ W n, ∀ (u : ↥(H1 Z3)), ((form Z3 ee 0 (κ ^ 2)) p) u = 2 * κ * (↑n + 1) * ((ipw Z3) p) u + ((ipw Z3) q) u
      --> ⊢ ∃ q ∈ W n, ∀ (u : ↥(H1 Z3)), ((form Z3 ee 0 (κ ^ 2)) (c • p)) u = 2 * κ * (↑n + 1) * ((ipw Z3) (c • p)) u + ((ipw Z3) q) u
      obtain ⟨p', h, e⟩ := a
      --> p' : ↥(H1 Z3);  h : p' ∈ W n
      --> e : ∀ (u : ↥(H1 Z3)), ((form Z3 ee 0 (κ ^ 2)) p) u = 2 * κ * (↑n + 1) * ((ipw Z3) p) u + ((ipw Z3) p') u
      exact ⟨c • p', Submodule.smul_mem _ _ h, fun u => by simp [e]; /-> odd : ∀ (x : E), ↑u✝ (-x) = -↑u✝ x;  hu : (LinearMap.pi fun i => (ipw Z3) (m (ee i) 1 0)) u✝ = 0  ⊢ c * (2 * κ * (↑n + 1) * ((ipw Z3) p) u + ((ipw Z3) p') u) = 2 * κ * (↑n + 1) * (c * ((ipw Z3) p) u) + c * ((ipw Z3) p') u -/ ring⟩
    | mem p hp =>
      --> hp : p ∈ {p | ∃ k a d, a + d < n + 1 ∧ p = m k a d}
      obtain ⟨k, a, d, h, rfl⟩ := hp
      --> k : E;  a d : ℕ;  h : a + d < n + 1
      --> ⊢ ∃ q ∈ W n, ∀ (u : ↥(H1 Z3)), ((form Z3 ee 0 (κ ^ 2)) (m k a d)) u = 2 * κ * (↑n + 1) * ((ipw Z3) (m k a d)) u + ((ipw Z3) q) u
      have sm (c : ℝ) (a d) (h : n ≤ a + d → c = 0) : c • m k a d ∈ W n := by
        by_cases e : a + d < n
        --> e : a + d < n
        · exact Submodule.smul_mem _ _ (mem _ _ _ e)
        --> e : ¬a + d < n
        · simp [h (by omega)]
      refine ⟨_, add_mem (add_mem (sm (2 * κ * ((a + d : ℕ) - n)) a d fun _ => by simp [show a + d = n by omega])
        (sm (-(a * (a - 1 : ℕ) * ‖k‖ ^ 2)) (a - 2) (d + 1) fun _ => by simp [show a - 1 = 0 by omega]))
        (sm (-(d * (d + 1 + 2 * a))) a (d - 1) fun _ => by simp [show d = 0 by omega]), fun u => ?_⟩
      --> odd : ∀ (x : E), ↑u✝ (-x) = -↑u✝ x;  hu : (LinearMap.pi fun i => (ipw Z3) (m (ee i) 1 0)) u✝ = 0
      --> ⊢ … = … + ((ipw Z3) ((2 * κ * (↑(a + d) - ↑n)) • m k a d + -(↑a * ↑(a - 1) * ‖k‖ ^ 2) • m k (a - 2) (d + 1) + -(↑d * (↑d + 1 + 2 * ↑a)) • m k a (d - 1))) u
      rw [← smul_eq_mul _ (ipw Z3 _ u), ← LinearMap.map_smul₂, ← LinearMap.map_add₂, form_apply, ((wk k a d).2 u.1 u.2).2, ipw_apply]
      --> ⊢ ∫ (x : E), (fun x => -(↑a * ↑(a - 1) * ‖k‖ ^ 2) * orb κ 0 k (a - 2) d x + orb κ 0 k a d x * (0 / ‖x‖ + κ ^ 2 - ↑d * (↑d + 1 + 2 * ↑a) / ‖x‖ ^ 2 + 2 * (↑d + ↑a + 1) * (κ + 2 * 0 * ‖x‖) / ‖x‖ + 2 * 0 - (κ + 2 * 0 * ‖x‖) ^ 2)) x * ↑u x = ∫ (x : E), Z3.w x * (↑((2 * κ * (↑n + 1)) • m k a d + …) x * ↑u x)
      refine integral_congr_ae ?_
      --> ⊢ (fun x => …) =ᵐ[volume] fun x => …
      filter_upwards [Z3.ae] with x hx
      --> x : E;  hx : x ∈ Z3.S  ⊢ (… + …) * ↑u x = …
      have h0 : ‖x‖ ≠ 0 := norm_ne_zero_iff.2 hx
      cases d <;> simp [m, orb, Z3w, pow_succ] <;> field_simp <;> ring
  --> w : ↥(H1 Z3);  hw : w ∈ W (1 + 1)  ⊢ ((ipw Z3) w) u = 0
  · refine (Submodule.span_le (p := LinearMap.ker ((ipw Z3).flip u))).2 ?_ hw
    --> ⊢ {p | ∃ k a d, a + d < 1 + 1 ∧ p = m k a d} ⊆ ↑((ipw Z3).flip u).ker
    rintro _ ⟨k, a, d, h, rfl⟩
    --> k : E;  a d : ℕ;  h : a + d < 1 + 1  ⊢ m k a d ∈ ↑((ipw Z3).flip u).ker
    show ipw Z3 (m k a d) u = 0
    obtain rfl | ⟨rfl, rfl⟩ : a = 0 ∨ a = 1 ∧ d = 0 := by omega
    --> ⊢ ((ipw Z3) (m k 0 d)) u = 0
    · rw [ipw_apply, ← self_eq_neg, ← integral_neg, ← integral_neg_eq_self]; /-> ⊢ ∫ (x : E), Z3.w (-x) * (↑(m k 0 d) (-x) * ↑u (-x)) = ∫ (a : E), -(Z3.w a * (↑(m k 0 d) a * ↑u a)) -/ simp [m, orb, odd, Z3w]
    --> ⊢ ((ipw Z3) (m k 1 0)) u = 0
    · have : m k 1 0 = ∑ i, k i • m (ee i) 1 0 := by
        ext x; simp [m, orb, inner_ee, Fin.sum_univ_three]; simp [PiLp.inner_apply, Fin.sum_univ_three]; /-> x : E  ⊢ (x.ofLp 0 * k.ofLp 0 + x.ofLp 1 * k.ofLp 1 + x.ofLp 2 * k.ofLp 2) * Real.exp (-(κ * ‖x‖)) = k.ofLp 0 * (x.ofLp 0 * Real.exp (-(κ * ‖x‖))) + k.ofLp 1 * (x.ofLp 1 * Real.exp (-(κ * ‖x‖))) + k.ofLp 2 * (x.ofLp 2 * Real.exp (-(κ * ‖x‖))) -/ ring
      have z (i) : ipw Z3 (m (ee i) 1 0) u = 0 := congrFun hu i
      simp [this, z]
  --> ε : ℝ;  hε : ε > 0  ⊢ ∃ n, ∃ p ∈ W n, ((ipw Z3) (u - p)) (u - p) < ε
  · have l2 (v : H1 Z3) : MemLp (fun x => √(Z3.w x) * v.1 x) 2 volume := by
      rw [memLp_two_iff_integrable_sq (by exact (Z3.meas.sqrt.mul (isH1 v).meas).aestronglyMeasurable)]
      --> ⊢ Integrable (fun x => (√(Z3.w x) * ↑v x) ^ 2) volume
      exact (l2mul (isH1 v).l2w (isH1 v).l2).congr (.of_forall fun x => by simp only [mul_pow, Real.sq_sqrt (Z3.pos x)]; /-> x : E  ⊢ Z3.w x * ↑v x * ↑v x = Z3.w x * ↑v x ^ 2 -/ ring)
    let T : ↥(⨆ n, W n) →ₗ[ℝ] E → ℝ := (LinearMap.mulLeft ℝ fun x => √(Z3.w x)) ∘ₗ (H1 Z3).subtype ∘ₗ Submodule.subtype _
    have hT (v : ↥(⨆ n, W n)) (x) : T v x = √(Z3.w x) * v.1.1 x := rfl
    obtain ⟨v, hv⟩ := dense_poly (V := ↥(⨆ n, W n)) (μ := volume) T (fun v => l2 v.1) (ρ := fun x => √(Z3.w x) * Real.exp (-κ * ‖x‖))
      (by filter_upwards [Z3.ae] with x hx; have := norm_pos_iff.2 hx; rw [Z3w]; positivity) (half_pos hκ)
      ((l2 ⟨_, (orb_weak (.inl ⟨half_pos hκ, rfl⟩) 0 0 0 0 0).1⟩).ae_eq (.of_forall fun x => by
        --> x : E
        --> ⊢ √(Z3.w x) * ↑⟨orb (κ / 2) 0 0 0 0, ⋯⟩ x = (fun x => √(Z3.w x) * Real.exp (-κ * ‖x‖) * Real.exp (κ / 2 * ‖x‖)) x
        simp only [orb, pow_zero, one_mul, mul_assoc, ← Real.exp_add]; /-> ⊢ √(Z3.w x) * Real.exp (-(κ / 2) * ‖x‖ + -0 * (‖x‖ * ‖x‖)) = √(Z3.w x) * Real.exp (-κ * ‖x‖ + κ / 2 * ‖x‖) -/ ring_nf))
      (fun L n => ⟨⟨m ((InnerProductSpace.toDual ℝ E).symm L) n 0, Submodule.mem_iSup_of_mem (n + 1) (mem _ _ _ (by omega))⟩,
        fun x => by rw [hT]; simp [m, orb]; ring⟩) (l2 u) hε
    --> v : ↥(⨆ n, W n);  hv : ∫ (x : E), (√(Z3.w x) * ↑u x - T v x) ^ 2 < ε
    obtain ⟨n, hn⟩ := (Submodule.mem_iSup_of_directed W mono.directed_le).1 v.2
    --> n : ℕ;  hn : ↑v ∈ W n
    refine ⟨n, v.1, hn, lt_of_eq_of_lt ?_ hv⟩
    --> ⊢ ((ipw Z3) (u - ↑v)) (u - ↑v) = ∫ (x : E), (√(Z3.w x) * ↑u x - T v x) ^ 2
    rw [ipw_apply]; congr 1; ext x
    --> x : E  ⊢ Z3.w x * (↑(u - ↑v) x * ↑(u - ↑v) x) = (√(Z3.w x) * ↑u x - T v x) ^ 2
    rw [hT, ← mul_sub, mul_pow, Real.sq_sqrt (Z3.pos x), sq]; /-> ⊢ Z3.w x * (↑(u - ↑v) x * ↑(u - ↑v) x) = Z3.w x * ((↑u x - ↑↑v x) * (↑u x - ↑↑v x)) -/ rfl

lemma angular (f : ℝ → ℝ) (h : ∀ i, Integrable fun x : E => x i * x i * f ‖x‖) (i j : Fin 3) :
    ∫ x : E, x i * x j * f ‖x‖ = if i = j then area / 3 * ∫ r in Ioi (0 : ℝ), r ^ 4 * f r else 0 := by
  have inv (T : E ≃ₗᵢ[ℝ] E) (i j) : ∫ x : E, T x i * T x j * f ‖x‖ = ∫ x : E, x i * x j * f ‖x‖ := by
    simpa using T.measurePreserving.integral_comp T.toHomeomorph.measurableEmbedding fun x : E => x i * x j * f ‖x‖
  split_ifs with e
  --> e : i = j  ⊢ ∫ (x : E), x.ofLp i * x.ofLp j * f ‖x‖ = area / 3 * ∫ (r : ℝ) in Ioi 0, r ^ 4 * f r
  · subst e
    --> ⊢ ∫ (x : E), x.ofLp i * x.ofLp i * f ‖x‖ = area / 3 * ∫ (r : ℝ) in Ioi 0, r ^ 4 * f r
    have e (k) : ∫ x : E, x k * x k * f ‖x‖ = ∫ x : E, x i * x i * f ‖x‖ := by
      simpa using inv (LinearIsometryEquiv.piLpCongrLeft 2 ℝ ℝ (Equiv.swap i k)) i i
    have h1 := integral_finsetSum Finset.univ fun k _ => h k
    --> h1 : ∫ (a : E), ∑ i, a.ofLp i * a.ofLp i * f ‖a‖ ∂volume = ∑ i, ∫ (a : E), a.ofLp i * a.ofLp i * f ‖a‖ ∂volume
    have s1 (x : E) : ∑ i, x i * x i = ‖x‖ ^ 2 := by rw [norm_sq3, Fin.sum_univ_three]; /-> ⊢ x.ofLp 0 * x.ofLp 0 + x.ofLp 1 * x.ofLp 1 + x.ofLp 2 * x.ofLp 2 = x.ofLp 0 ^ 2 + x.ofLp 1 ^ 2 + x.ofLp 2 ^ 2 -/ ring
    simp only [e, ← Finset.sum_mul, s1] at h1
    --> h1 : ∫ (a : E), ‖a‖ ^ 2 * f ‖a‖ ∂volume = ∑ x, ∫ (x : E), x.ofLp i * x.ofLp i * f ‖x‖
    rw [radial_int fun r => r ^ 2 * f r, Fin.sum_univ_three] at h1
    --> h1 : area * ∫ (r : ℝ) in Ioi 0, r ^ 2 * (r ^ 2 * f r) = ((∫ (x : E), x.ofLp i * x.ofLp i * f ‖x‖) + …) + ∫ (x : E), x.ofLp i * x.ofLp i * f ‖x‖
    simp only [← mul_assoc, ← pow_add] at h1; /-> h1 : area * ∫ (r : ℝ) in Ioi 0, r ^ (2 + 2) * f r = … -/ linarith
  --> e : ¬i = j  ⊢ ∫ (x : E), x.ofLp i * x.ofLp j * f ‖x‖ = 0
  · have := inv (LinearIsometryEquiv.piLpCongrRight 2 fun k => if k = j then LinearIsometryEquiv.neg ℝ else .refl ℝ ℝ) i j
    --> this : ∫ (x : E), ((LinearIsometryEquiv.piLpCongrRight 2 fun k => if k = j then LinearIsometryEquiv.neg ℝ else LinearIsometryEquiv.refl ℝ ℝ) x).ofLp i * ((LinearIsometryEquiv.piLpCongrRight 2 fun k => if k = j then LinearIsometryEquiv.neg ℝ else LinearIsometryEquiv.refl ℝ ℝ) x).ofLp j * f ‖x‖ = ∫ (x : E), x.ofLp i * x.ofLp j * f ‖x‖
    simp [e, integral_neg] at this; /-> this : -∫ (a : E), a.ofLp i * a.ofLp j * f ‖a‖ = ∫ (x : E), x.ofLp i * x.ofLp j * f ‖x‖ -/ linarith

def gmom (b : ℝ) (k : ℕ) : ℝ := ∫ r in Ioi (0 : ℝ), r ^ k * Real.exp (-(2 * b) * r ^ 2)
def pol (n : ℕ) (c : ℕ → ℝ) (r : ℝ) : ℝ := ∑ i ∈ Finset.range n, c i * r ^ i
/-- A p wave with a polynomial-Gaussian radial part. -/
def pw (b : ℝ) (n : ℕ) (c : ℕ → ℝ) (i : Fin 3) (x : E) : ℝ := x i * ‖x‖⁻¹ * pol n c ‖x‖ * Real.exp (-b * ‖x‖ ^ 2)
def bil (b : ℝ) (n : ℕ) (c d : ℕ → ℝ) : ℝ := ∑ i ∈ Finset.range n, ∑ j ∈ Finset.range n, c i * d j * gmom b (i + j + 2)
variable {b : ℝ} (hb : 0 < b) (n : ℕ)
include hb
lemma pw_l2 (c i) : MemLp (pw b n c i) 2 volume := by
  refine ((((Gr.slope (.id ℝ E) (ee i)).mul0 (Gr.sum (Finset.range n) fun k => (Gr.const (c k)).mul0 (reg_r.1.pow k))).dec
    (dec_orb (.inr ⟨rfl, hb⟩))).l2).ae_eq (.of_forall fun x => ?_)
  --> x : E
  --> ⊢ (slope (ContinuousLinearMap.id ℝ E) (ee i) x * ∑ i ∈ Finset.range n, c i * ‖x‖ ^ i) * Real.exp (-0 * ‖x‖ + -b * (‖x‖ * ‖x‖)) = pw b n c i x
  simp [pw, pol, slope, inner_ee, sq]
lemma pw_inner (c d i j) : ∫ x, pw b n c i x * pw b n d j x = if i = j then area / 3 * bil b n c d else 0 := by
  let f (r : ℝ) := r⁻¹ ^ 2 * (pol n c r * pol n d r * Real.exp (-(2 * b) * r ^ 2))
  have e (i j x) : pw b n c i x * pw b n d j x = x i * x j * f ‖x‖ := by
    simp only [pw, f, two_mul, neg_add, add_mul, Real.exp_add]; /-> ⊢ x.ofLp i * ‖x‖⁻¹ * pol n c ‖x‖ * Real.exp (-b * ‖x‖ ^ 2) * (x.ofLp j * ‖x‖⁻¹ * pol n d ‖x‖ * Real.exp (-b * ‖x‖ ^ 2)) = x.ofLp i * x.ofLp j * (‖x‖⁻¹ ^ 2 * (pol n c ‖x‖ * pol n d ‖x‖ * (Real.exp (-b * ‖x‖ ^ 2) * Real.exp (-b * ‖x‖ ^ 2)))) -/ ring
  simp only [e]
  --> ⊢ ∫ (x : E), x.ofLp i * x.ofLp j * f ‖x‖ = if i = j then area / 3 * bil b n c d else 0
  rw [angular f fun i => by simpa only [e] using l2mul (pw_l2 hb n c i) (pw_l2 hb n d i)]
  --> ⊢ (if i = j then area / 3 * ∫ (r : ℝ) in Ioi 0, r ^ 4 * f r else 0) = …
  congr 2
  --> ⊢ ∫ (r : ℝ) in Ioi 0, r ^ 4 * f r = bil b n c d
  have I (k : ℕ) : IntegrableOn (fun r : ℝ => r ^ k * Real.exp (-(2 * b) * r ^ 2)) (Ioi 0) := by
    simpa using integrableOn_rpow_mul_exp_neg_mul_sq (b := 2 * b) (by positivity) (s := k) (by linarith [k.cast_nonneg (α := ℝ)])
  simp only [bil, gmom, ← integral_const_mul, ← Finset.sum_product']
  --> ⊢ ∫ (r : ℝ) in Ioi 0, r ^ 4 * f r = ∑ x ∈ Finset.range n ×ˢ Finset.range n, ∫ (a : ℝ) in Ioi 0, c x.1 * d x.2 * (a ^ (x.1 + x.2 + 2) * Real.exp (-(2 * b) * a ^ 2))
  rw [← integral_finsetSum _ fun _ _ => (I _).const_mul _]
  --> ⊢ ∫ (r : ℝ) in Ioi 0, r ^ 4 * f r = ∫ (a : ℝ) in Ioi 0, ∑ i ∈ Finset.range n ×ˢ Finset.range n, c i.1 * d i.2 * (a ^ (i.1 + i.2 + 2) * Real.exp (-(2 * b) * a ^ 2))
  refine setIntegral_congr_fun measurableSet_Ioi fun r (hr : 0 < r) => ?_
  --> r : ℝ;  hr : 0 < r
  --> ⊢ r ^ 4 * f r = ∑ i ∈ Finset.range n ×ˢ Finset.range n, c i.1 * d i.2 * (r ^ (i.1 + i.2 + 2) * Real.exp (-(2 * b) * r ^ 2))
  simp only [f, pol]; rw [Finset.sum_mul_sum, ← Finset.sum_product', Finset.sum_mul, Finset.mul_sum, Finset.mul_sum]
  --> ⊢ ∑ i ∈ Finset.range n ×ˢ Finset.range n, r ^ 4 * (r⁻¹ ^ 2 * (c i.1 * r ^ i.1 * (d i.2 * r ^ i.2) * Real.exp (-(2 * b) * r ^ 2))) = …
  refine Finset.sum_congr rfl fun _ _ => ?_
  --> x✝¹ : ℕ × ℕ;  x✝ : x✝¹ ∈ Finset.range n ×ˢ Finset.range n
  --> ⊢ r ^ 4 * (r⁻¹ ^ 2 * (c x✝¹.1 * r ^ x✝¹.1 * (d x✝¹.2 * r ^ x✝¹.2) * Real.exp (-(2 * b) * r ^ 2))) = c x✝¹.1 * d x✝¹.2 * (r ^ (x✝¹.1 + x✝¹.2 + 2) * Real.exp (-(2 * b) * r ^ 2))
  rw [pow_add, pow_add]; /-> ⊢ … = c x✝¹.1 * d x✝¹.2 * (r ^ x✝¹.1 * r ^ x✝¹.2 * r ^ 2 * Real.exp (-(2 * b) * r ^ 2)) -/ field_simp

/-- The pair Hamiltonian is above a constant, less a few projections on chosen p waves. -/
theorem pair_ineq {z c0 xr : ℝ} (hz : 0 < z) (hc : (z / 6) ^ 2 ≤ c0) (w g rest : ℕ → ℝ) (G : ℕ → ℕ → ℝ) (c y : ℕ → ℝ) (w0 : w 0 = 0)
    (hg : ∀ r, pol n g r = ∑ i ∈ Finset.range n, w i * ((i - 1) * (i + 2) * r ^ (i - 2) + z * r ^ (i - 1) - (b * (4 * i + 6) + c0) * r ^ i + 4 * b ^ 2 * r ^ (i + 2)))
    (hr : ∀ i, rest i = g i - ∑ k ∈ Finset.range 4, c k * G k i) (hy : ∀ k < 4, 0 < y k) (hx : 0 < xr) (r0 : 0 < bil b n rest rest)
    (main : ∑ k ∈ Finset.range 4, c k ^ 2 / y k + 3 * bil b n rest rest / xr ≤ bil b n g w)
    (u : H1 Z3) (odd : ∀ x, u.1 (-x) = -u.1 x) :
    0 ≤ form Z3 ee (-z) (c0 + xr) u u + ∑ k ∈ Finset.range 4, y k / (area / 3) * ∑ i, (∫ x, pw b n (G k) i x * u.1 x) ^ 2 := by
  have ha : 0 < area / 3 := by linarith [area_pos]
  have wk (i) : Weak Z3 ee (-z) c0 (pw b n w i) fun x => -pw b n g i x := by
    refine (Weak.sum (Finset.range n) fun k _ => (orb_weak (.inr ⟨rfl, hb⟩) (ee i) 1 (k - 1) (-z) c0).smul (w k)).congr (fun x => ?_) fun x hx => ?_
    --> x : E  ⊢ ∑ i_1 ∈ Finset.range n, w i_1 * orb 0 b (ee i) 1 (i_1 - 1) x = pw b n w i x
    · by_cases hx : x = 0
      --> hx : x = 0
      · simp [hx, pw, orb]
      --> hx : ¬x = 0
      have h0 : ‖x‖ ≠ 0 := norm_ne_zero_iff.2 hx
      simp only [pw, pol, Finset.mul_sum, Finset.sum_mul]
      --> ⊢ … = ∑ i_1 ∈ Finset.range n, x.ofLp i * ‖x‖⁻¹ * (w i_1 * ‖x‖ ^ i_1) * Real.exp (-b * ‖x‖ ^ 2)
      refine Finset.sum_congr rfl fun k _ => ?_
      --> k : ℕ;  x✝ : k ∈ Finset.range n
      --> ⊢ w k * orb 0 b (ee i) 1 (k - 1) x = x.ofLp i * ‖x‖⁻¹ * (w k * ‖x‖ ^ k) * Real.exp (-b * ‖x‖ ^ 2)
      cases k <;> simp [w0, orb, inner_ee, pow_succ]; /-> x✝ : n✝ + 1 ∈ Finset.range n  ⊢ w (n✝ + 1) * (x.ofLp i * ‖x‖ ^ n✝ * Real.exp (-(b * (‖x‖ * ‖x‖)))) = x.ofLp i * ‖x‖⁻¹ * (w (n✝ + 1) * (‖x‖ ^ n✝ * ‖x‖)) * Real.exp (-(b * (‖x‖ * ‖x‖))) -/ field_simp
    --> x : E;  hx : x ∈ Z3.S
    --> ⊢ ∑ i_1 ∈ Finset.range n, w i_1 * (-(↑1 * ↑(1 - 1) * ‖ee i‖ ^ 2) * orb 0 b (ee i) (1 - 2) (i_1 - 1) x + orb 0 b (ee i) 1 (i_1 - 1) x * (-z / ‖x‖ + c0 - ↑(i_1 - 1) * (↑(i_1 - 1) + 1 + 2 * ↑1) / ‖x‖ ^ 2 + 2 * (↑(i_1 - 1) + ↑1 + 1) * (0 + 2 * b * ‖x‖) / ‖x‖ + 2 * b - (0 + 2 * b * ‖x‖) ^ 2)) = -pw b n g i x
    · have h0 : ‖x‖ ≠ 0 := norm_ne_zero_iff.2 hx
      simp only [pw, hg, Finset.mul_sum, Finset.sum_mul, ← Finset.sum_neg_distrib]
      --> ⊢ … = ∑ x_1 ∈ Finset.range n, -(x.ofLp i * ‖x‖⁻¹ * (w x_1 * ((↑x_1 - 1) * (↑x_1 + 2) * ‖x‖ ^ (x_1 - 2) + z * ‖x‖ ^ (x_1 - 1) - (b * (4 * ↑x_1 + 6) + c0) * ‖x‖ ^ x_1 + 4 * b ^ 2 * ‖x‖ ^ (x_1 + 2))) * Real.exp (-b * ‖x‖ ^ 2))
      refine Finset.sum_congr rfl fun k _ => ?_
      --> k : ℕ;  x✝ : k ∈ Finset.range n  ⊢ (long)
      rcases k with _ | _ | k <;> simp [w0, orb, inner_ee, pow_succ] <;> field_simp <;> ring
  let W (i) : H1 Z3 := ⟨_, (wk i).1⟩
  set Q := form Z3 ee (-z) c0 with hQ
  have Qs : ∀ u v, Q u v = Q v u := form_comm _ _ _ _
  have QW (i) (v : H1 Z3) : Q (W i) v = -∫ x, pw b n g i x * v.1 x := by
    rw [hQ, form_apply, ((wk i).2 v.1 v.2).2, ← integral_neg]; /-> ⊢ ∫ (x : E), (fun x => -pw b n g i x) x * ↑v x = ∫ (a : E), -(pw b n g i a * ↑v a) -/ simp
  have s0 : 0 ≤ ∑ k ∈ Finset.range 4, c k ^ 2 / y k := Finset.sum_nonneg fun k hk => by have := hy k (Finset.mem_range.1 hk); /-> k : ℕ;  hk : k ∈ Finset.range 4;  this : 0 < y k  ⊢ 0 ≤ c k ^ 2 / y k -/ positivity
  have q0 : 0 < bil b n g w := lt_of_lt_of_le (by positivity) main
  obtain ⟨q, hq⟩ : ∃ q, q = area / 3 * bil b n g w := ⟨_, rfl⟩
  have qp : 0 < q := by rw [hq]; /-> ⊢ 0 < area / 3 * bil b n g w -/ positivity
  have QWW (i j) : Q (W i) (W j) = -if i = j then q else 0 := by rw [QW, pw_inner hb, hq]
  obtain ⟨χ, hχ⟩ := hydrogen (κ := z / 6) (by positivity)
  --> χ : ↥(H1 Z3) →ₗ[ℝ] Fin 3 → ℝ
  --> hχ : ∀ (u : ↥(H1 Z3)), (∀ (x : E), ↑u (-x) = -↑u x) → χ u = 0 → 0 ≤ ((form Z3 ee (-(6 * (z / 6))) ((z / 6) ^ 2)) u) u
  have pos (v : H1 Z3) (o : ∀ x, v.1 (-x) = -v.1 x) (h : χ v = 0) : 0 ≤ Q v v := by
    rw [hQ, form_shift Z3 ee _ _ (-(6 * (z / 6))) ((z / 6) ^ 2)]; /-> ⊢ 0 ≤ ((form Z3 ee (-(6 * (z / 6))) ((z / 6) ^ 2)) v) v + (-z - -(6 * (z / 6))) * ((ipw Z3) v) v + (c0 - (z / 6) ^ 2) * ((ip Z3) v) v -/ nlinarith [hχ v o h, ip_nonneg Z3 v]
  let T := Fintype.linearCombination ℝ W
  have hT (t) : T t = t 0 • W 0 + t 1 • W 1 + t 2 • W 2 := by simp only [T, Fintype.linearCombination_apply, Fin.sum_univ_three]
  have To (t x) : (T t).1 (-x) = -(T t).1 x := by simp [hT, W, pw]; ring
  have TT (t) : Q (T t) (T t) = -q * ∑ i, t i ^ 2 := by simp [hT, QWW, Fin.sum_univ_three]; /-> ⊢ -(t 0 * (t 0 * q)) + -(t 1 * (t 1 * q)) + -(t 2 * (t 2 * q)) = -(q * (t 0 ^ 2 + t 1 ^ 2 + t 2 ^ 2)) -/ ring
  obtain ⟨t, ht⟩ : ∃ t, χ (T t) = χ u := LinearMap.surjective_of_injective (f := χ ∘ₗ T) ((injective_iff_map_eq_zero _).2 fun t h => by
    --> t : Fin 3 → ℝ;  h : (χ ∘ₗ T) t = 0  ⊢ t = 0
    have := pos _ (To t) h
    --> this : 0 ≤ (Q (T t)) (T t)
    rw [TT] at this
    --> this : 0 ≤ -q * ∑ i, t i ^ 2
    ext i
    --> i : Fin 3  ⊢ t i = 0 i
    have h2 : t i ^ 2 ≤ ∑ i, t i ^ 2 := Finset.single_le_sum (fun i _ => sq_nonneg (t i)) (Finset.mem_univ i)
    exact pow_eq_zero_iff two_ne_zero |>.1 (le_antisymm (by nlinarith) (sq_nonneg _))) _
  have h1 := pos (u - T t) (fun x => by simp [odd, To]; ring) (by simp [ht])
  --> h1 : 0 ≤ (Q (u - T t)) (u - T t)
  simp only [map_sub, LinearMap.sub_apply, TT, Qs u (T t)] at h1
  --> h1 : 0 ≤ (Q u) u - (Q (T t)) u - ((Q (T t)) u - -q * ∑ i, t i ^ 2)
  have h2 (i) : -2 * t i * Q (W i) u - q * t i ^ 2 ≤ xr / 3 * ip Z3 u u +
      ∑ k ∈ Finset.range 4, y k / (area / 3) * (∫ x, pw b n (G k) i x * u.1 x) ^ 2 := by
    have I (c) := l2mul (pw_l2 hb n c i) (isH1 u).l2
    --> I : ∀ (c : ℕ → ℝ), Integrable (fun x => pw b n c i x * ↑u x) volume
    have e : ∫ x, pw b n g i x * u.1 x = (∫ x, pw b n rest i x * u.1 x) + ∑ k ∈ Finset.range 4, c k * ∫ x, pw b n (G k) i x * u.1 x := by
      simp only [← integral_const_mul]
      --> ⊢ ∫ (x : E), pw b n g i x * ↑u x = (∫ (x : E), pw b n rest i x * ↑u x) + ∑ x ∈ Finset.range 4, ∫ (a : E), c x * (pw b n (G x) i a * ↑u a)
      rw [← integral_finsetSum _ fun _ _ => (I _).const_mul _, ← integral_add (I _) (integrable_finsetSum _ fun _ _ => (I _).const_mul _)]
      --> ⊢ ∫ (x : E), pw b n g i x * ↑u x = ∫ (a : E), pw b n rest i a * ↑u a + ∑ i_1 ∈ Finset.range 4, c i_1 * (pw b n (G i_1) i a * ↑u a)
      congr 1; ext x
      --> x : E
      --> ⊢ pw b n g i x * ↑u x = pw b n rest i x * ↑u x + ∑ i_1 ∈ Finset.range 4, c i_1 * (pw b n (G i_1) i x * ↑u x)
      simp only [pw, pol, hr, Finset.sum_range_succ, Finset.sum_range_zero, zero_add, sub_mul, add_mul, mul_assoc, Finset.sum_sub_distrib, Finset.sum_add_distrib, ← Finset.mul_sum]; ring
    have cs := l2_cs (pw_l2 hb n rest i) (isH1 u).l2
    --> cs : (∫ (x : E), pw b n rest i x * ↑u x) ^ 2 ≤ (∫ (x : E), pw b n rest i x * pw b n rest i x) * ∫ (x : E), ↑u x * ↑u x
    rw [pw_inner hb, if_pos rfl, ← ip_apply] at cs
    --> cs : (∫ (x : E), pw b n rest i x * ↑u x) ^ 2 ≤ area / 3 * bil b n rest rest * ((ip Z3) u) u
    have am (s a y : ℝ) (h : 0 < y) : 2 * t i * (s * a) ≤ area / 3 * t i ^ 2 * (s ^ 2 / y) + y / (area / 3) * a ^ 2 := by
      generalize area / 3 = A at ha
      --> A : ℝ;  ha : 0 < A  ⊢ 2 * t i * (s * a) ≤ A * t i ^ 2 * (s ^ 2 / y) + y / A * a ^ 2
      have : 0 ≤ (A * t i * s - y * a) ^ 2 / (A * y) := by positivity
      refine sub_nonneg.1 (this.trans (le_of_eq ?_)); field_simp; /-> ⊢ (A * t i * s - y * a) ^ 2 = A ^ 2 * t i ^ 2 * s ^ 2 + y ^ 2 * a ^ 2 - A * t i * s * y * a * 2 -/ ring
    have a1 := Finset.sum_le_sum fun k hk => am (c k) (∫ x, pw b n (G k) i x * u.1 x) (y k) (hy k (Finset.mem_range.1 hk))
    --> a1 : ∑ i_1 ∈ Finset.range 4, 2 * t i * (c i_1 * ∫ (x : E), pw b n (G i_1) i x * ↑u x) ≤ ∑ i_1 ∈ Finset.range 4, (area / 3 * t i ^ 2 * (c i_1 ^ 2 / y i_1) + y i_1 / (area / 3) * (∫ (x : E), pw b n (G i_1) i x * ↑u x) ^ 2)
    have a2 := am 1 (∫ x, pw b n rest i x * u.1 x) (xr / (3 * bil b n rest rest)) (by positivity)
    --> a2 : 2 * t i * (1 * ∫ (x : E), pw b n rest i x * ↑u x) ≤ area / 3 * t i ^ 2 * (1 ^ 2 / (xr / (3 * bil b n rest rest))) + xr / (3 * bil b n rest rest) / (area / 3) * (∫ (x : E), pw b n rest i x * ↑u x) ^ 2
    have a3 : xr / (3 * bil b n rest rest) / (area / 3) * (∫ x, pw b n rest i x * u.1 x) ^ 2 ≤ xr / 3 * ip Z3 u u :=
      (mul_le_mul_of_nonneg_left cs (by positivity)).trans (le_of_eq (by have := area_pos; /-> this : 0 < area  ⊢ xr / (3 * bil b n rest rest) / (area / 3) * (area / 3 * bil b n rest rest * ((ip Z3) u) u) = xr / 3 * ((ip Z3) u) u -/ field_simp))
    rw [Finset.sum_add_distrib, ← Finset.mul_sum, ← Finset.mul_sum] at a1
    --> a1 : 2 * t i * ∑ i_1 ∈ Finset.range 4, c i_1 * … ≤ area / 3 * t i ^ 2 * ∑ i ∈ Finset.range 4, c i ^ 2 / y i + ∑ x ∈ Finset.range 4, y x / (area / 3) * (∫ (x_1 : E), pw b n (G x) i x_1 * ↑u x_1) ^ 2
    rw [one_pow, one_div_div] at a2
    --> a2 : … ≤ area / 3 * t i ^ 2 * (3 * bil b n rest rest / xr) + …
    have a4 := mul_le_mul_of_nonneg_left main (show 0 ≤ area / 3 * t i ^ 2 by positivity)
    --> a4 : area / 3 * t i ^ 2 * (∑ k ∈ Finset.range 4, c k ^ 2 / y k + 3 * bil b n rest rest / xr) ≤ area / 3 * t i ^ 2 * bil b n g w
    rw [QW, e, hq]; /-> ⊢ -2 * t i * -((∫ (x : E), pw b n rest i x * ↑u x) + ∑ k ∈ Finset.range 4, c k * ∫ (x : E), pw b n (G k) i x * ↑u x) - area / 3 * bil b n g w * t i ^ 2 ≤ … -/ linarith
  rw [form_shift Z3 ee _ _ (-z) c0, ← hQ]
  --> ⊢ 0 ≤ (Q u) u + (-z - -z) * ((ipw Z3) u) u + (c0 + xr - c0) * ((ip Z3) u) u + …
  simp only [hT, map_add, map_smul, LinearMap.add_apply, LinearMap.smul_apply, smul_eq_mul, Fin.sum_univ_three] at h1
  --> h1 : 0 ≤ (Q u) u - (t 0 * (Q (W 0)) u + t 1 * (Q (W 1)) u + t 2 * (Q (W 2)) u) - (t 0 * (Q (W 0)) u + t 1 * (Q (W 1)) u + t 2 * (Q (W 2)) u - -q * (t 0 ^ 2 + t 1 ^ 2 + t 2 ^ 2))
  simp only [Fin.sum_univ_three, mul_add, Finset.sum_add_distrib]
  --> ⊢ 0 ≤ … + (∑ x ∈ Finset.range 4, y x / (area / 3) * (∫ (x_1 : E), pw b n (G x) 0 x_1 * ↑u x_1) ^ 2 + ∑ x ∈ Finset.range 4, y x / (area / 3) * (∫ (x_1 : E), pw b n (G x) 1 x_1 * ↑u x_1) ^ 2 + ∑ x ∈ Finset.range 4, y x / (area / 3) * (∫ (x_1 : E), pw b n (G x) 2 x_1 * ↑u x_1) ^ 2)
  linarith [h2 0, h2 1, h2 2]
end WD
end

/-! How much of an antisymmetric state can have few oscillator quanta in one pair. -/
noncomputable section
open MvPolynomial Finset Matrix
namespace WD
abbrev M3 := Matrix (Fin 3) (Fin 3) ℝ
def hh : ℝ := √2 / 2
lemma hh_sq : hh * hh = 1 / 2 := by unfold hh; nlinarith [Real.mul_self_sqrt (zero_le_two (α := ℝ))]
/-- Three transpositions, acting on orthonormal Jacobi vectors. -/
def gen : Fin 3 → M3 := ![!![-1, 0, 0; 0, 1, 0; 0, 0, 1], !![1, 0, 0; 0, -1, 0; 0, 0, 1], !![1 / 2, -(1 / 2), hh; -(1 / 2), 1 / 2, hh; hh, hh, 0]]
variable {n : ℕ}
def kron (M : Fin n → M3) : Matrix (Fin n → Fin 3) (Fin n → Fin 3) ℝ := .of fun a b => ∏ k, M k (a k) (b k)
lemma kron_mul (M N : Fin n → M3) : kron M * kron N = kron fun k => M k * N k := by
  ext a b; /-> a b : Fin n → Fin 3  ⊢ (kron M * kron N) a b = kron (fun k => M k * N k) a b -/ simp only [kron, Matrix.mul_apply, of_apply, ← prod_mul_distrib, Fintype.prod_sum]
def cnt (a : Fin n → Fin 3) : ℕ := ∑ k, if a k = 0 then 1 else 0
def Anti (t : (Fin n → Fin 3) → ℝ) : Prop := ∀ j, t ᵥ* kron (fun _ => gen j) = -t
def Level (n : ℕ) (x : ℕ → ℝ) (Λ : ℝ) : Prop := ∀ t : (Fin n → Fin 3) → ℝ, Anti t → ∑ a, x (cnt a) * t a ^ 2 ≤ Λ * ∑ a, t a ^ 2
lemma sum_cons' {α : Type} [Fintype α] (f : (Fin (n + 1) → α) → ℝ) : ∑ a, f a = ∑ i, ∑ a, f (vecCons i a) := by
  rw [← (Fin.consEquiv fun _ => α).sum_comp, Fintype.sum_prod_type]; /-> ⊢ ∑ x, ∑ y, f ((Fin.consEquiv fun x => α) (x, y)) = ∑ i, ∑ a, f (vecCons i a) -/ rfl

lemma Anti.third {t : (Fin n → Fin 3) → ℝ} (h : Anti t) (k : Fin n) : ∑ a, (if a k = 0 then 1 else 0) * t a ^ 2 = (∑ a, t a ^ 2) / 3 := by
  let R (M : M3) := t ᵥ* kron (Function.update (fun _ => 1) k M) ⬝ᵥ t
  have hR (M) : R M = ∑ b, ∑ a, M (a k) (b k) * (t a * t b * ∏ l ∈ {k}ᶜ, (1 : M3) (a l) (b l)) := by
    simp only [R, dotProduct, vecMul, sum_mul, kron, of_apply]
    --> ⊢ ∑ i, ∑ i_1, (t i_1 * ∏ k_1, Function.update (fun x => 1) k M k_1 (i_1 k_1) (i k_1)) * t i = …
    refine sum_congr rfl fun b _ => sum_congr rfl fun a _ => ?_
    --> b : Fin n → Fin 3;  x✝¹ : b ∈ univ;  a : Fin n → Fin 3;  x✝ : a ∈ univ
    --> ⊢ (t a * ∏ k_1, Function.update (fun x => 1) k M k_1 (a k_1) (b k_1)) * t b = …
    rw [Fintype.prod_eq_mul_prod_compl k, Function.update_self, prod_congr rfl fun l hl => by rw [Function.update_of_ne (by simpa using hl)]]; /-> ⊢ t a * (M (a k) (b k) * ∏ l ∈ {k}ᶜ, 1 (a l) (b l)) * t b = … -/ ring
  obtain ⟨ρ, hρ⟩ : ∃ ρ : Fin 3 × Fin 3 → ℝ, ∀ M, R M = ∑ i, M i.1 i.2 * ρ i := by
    refine ⟨fun i => ∑ b, ∑ a, if (a k, b k) = i then t a * t b * ∏ l ∈ {k}ᶜ, (1 : M3) (a l) (b l) else 0, fun M => ?_⟩
    --> M : M3
    --> ⊢ R M = ∑ i, M i.1 i.2 * (fun i => ∑ b, ∑ a, if (a k, b k) = i then t a * t b * ∏ l ∈ {k}ᶜ, 1 (a l) (b l) else 0) i
    simp only [hR, mul_sum]; symm; rw [sum_comm]; refine sum_congr rfl fun b _ => ?_
    --> b : Fin n → Fin 3;  x✝ : b ∈ univ
    --> ⊢ (∑ x, ∑ i, M x.1 x.2 * if (i k, b k) = x then t i * t b * ∏ l ∈ {k}ᶜ, 1 (i l) (b l) else 0) = ∑ a, M (a k) (b k) * (t a * t b * ∏ l ∈ {k}ᶜ, 1 (a l) (b l))
    rw [sum_comm]; /-> ⊢ (∑ y, ∑ x, M x.1 x.2 * if (y k, b k) = x then t y * t b * ∏ l ∈ {k}ᶜ, 1 (y l) (b l) else 0) = … -/ simp
  have inv (j M) : R (gen j * M * gen j) = R M := by
    have s : gen j * gen j = 1 := by
      have := hh_sq
      --> this : hh * hh = 1 / 2
      ext a b; /-> a b : Fin 3  ⊢ (gen j * gen j) a b = 1 a b -/ fin_cases j <;> fin_cases a <;> fin_cases b <;> simp [gen] <;> linarith
    have e : kron (Function.update (fun _ => 1) k (gen j * M * gen j)) = kron (fun _ => gen j) * kron (Function.update (fun _ => 1) k M) * kron fun _ => gen j := by
      rw [kron_mul, kron_mul]; congr 1; funext l; /-> l : Fin n  ⊢ Function.update (fun x => 1) k (gen j * M * gen j) l = gen j * Function.update (fun x => 1) k M l * gen j -/ by_cases e : l = k <;> simp [e, s]
    --> e : kron (Function.update (fun x => 1) k (gen j * M * gen j)) = (kron fun x => gen j) * kron (Function.update (fun x => 1) k M) * kron fun x => gen j
    have tr : (kron fun _ : Fin n => gen j)ᵀ = kron fun _ => gen j := by
      have this (a b) : gen j a b = gen j b a := by fin_cases j <;> fin_cases a <;> fin_cases b <;> rfl
      ext a b; simp only [kron, transpose_apply, of_apply]; /-> a b : Fin n → Fin 3  ⊢ ∏ x, gen j (b x) (a x) = ∏ x, gen j (a x) (b x) -/ exact prod_congr rfl fun _ _ => this _ _
    --> tr : (kron fun x => gen j)ᵀ = kron fun x => gen j
    simp only [R]; rw [e, ← vecMul_vecMul, ← vecMul_vecMul, h j, ← dotProduct_mulVec, ← vecMul_transpose, tr, h j]
    --> ⊢ -t ᵥ* kron (Function.update (fun x => 1) k M) ⬝ᵥ -t = t ᵥ* kron (Function.update (fun x => 1) k M) ⬝ᵥ t
    simp [neg_vecMul]
  have dg (d : Fin 3 → ℝ) : ∑ a, d (a k) * t a ^ 2 = R (diagonal d) := by
    rw [hR]; refine sum_congr rfl fun b _ => ?_
    --> b : Fin n → Fin 3;  x✝ : b ∈ univ
    --> ⊢ d (b k) * t b ^ 2 = ∑ a, diagonal d (a k) (b k) * (t a * t b * ∏ l ∈ {k}ᶜ, 1 (a l) (b l))
    rw [sum_eq_single b _ (by simp)]; /-> ⊢ d (b k) * t b ^ 2 = diagonal d (b k) (b k) * (t b * t b * ∏ l ∈ {k}ᶜ, 1 (b l) (b l)) -/ · simp [sq]
    --> ⊢ ∀ b_1 ∈ univ, b_1 ≠ b → diagonal d (b_1 k) (b k) * (t b_1 * t b * ∏ l ∈ {k}ᶜ, 1 (b_1 l) (b l)) = 0
    intro a _ hab
    --> a : Fin n → Fin 3;  a✝ : a ∈ univ;  hab : a ≠ b
    --> ⊢ diagonal d (a k) (b k) * (t a * t b * ∏ l ∈ {k}ᶜ, 1 (a l) (b l)) = 0
    obtain ⟨l, hl⟩ := Function.ne_iff.1 hab
    --> l : Fin n;  hl : a l ≠ b l
    by_cases e : l = k
    --> e : l = k
    · simp [← e, hl]
    --> e : ¬l = k
    · rw [prod_eq_zero (i := l) (by simpa) (by simp [hl])]; /-> ⊢ diagonal d (a k) (b k) * (t a * t b * 0) = 0 -/ simp
  have h1 := dg fun i => if i = 0 then 1 else 0
  --> h1 : ∑ a, (if a k = 0 then 1 else 0) * t a ^ 2 = R (diagonal fun i => if i = 0 then 1 else 0)
  have h2 := dg fun _ => 1
  --> h2 : ∑ a, 1 * t a ^ 2 = R (diagonal fun x => 1)
  simp only [one_mul] at h2
  --> h2 : ∑ x, t x ^ 2 = R (diagonal fun x => 1)
  rw [h1, h2]
  --> ⊢ R (diagonal fun i => if i = 0 then 1 else 0) = R (diagonal fun x => 1) / 3
  have a := inv 0 !![0, 1, 0; 1, 0, 0; 0, 0, 0]; have b := inv 0 !![0, 0, hh; 0, 0, 0; hh, 0, 0]; have c := inv 1 !![0, 0, 0; 0, 0, hh; 0, hh, 0]
  --> a : R (gen 0 * !![0, 1, 0; 1, 0, 0; 0, 0, 0] * gen 0) = R !![0, 1, 0; 1, 0, 0; 0, 0, 0]
  --> b : R (gen 0 * !![0, 0, hh; 0, 0, 0; hh, 0, 0] * gen 0) = R !![0, 0, hh; 0, 0, 0; hh, 0, 0]
  --> c : R (gen 1 * !![0, 0, 0; 0, 0, hh; 0, hh, 0] * gen 1) = R !![0, 0, 0; 0, 0, hh; 0, hh, 0]
  have d := inv 2 !![1, 0, 0; 0, 0, 0; 0, 0, 0]; have e := inv 2 !![0, 0, 0; 0, 0, 0; 0, 0, 1]
  --> d : R (gen 2 * !![1, 0, 0; 0, 0, 0; 0, 0, 0] * gen 2) = R !![1, 0, 0; 0, 0, 0; 0, 0, 0]
  --> e : R (gen 2 * !![0, 0, 0; 0, 0, 0; 0, 0, 1] * gen 2) = R !![0, 0, 0; 0, 0, 0; 0, 0, 1]
  simp [hρ, gen, Fintype.sum_prod_type, Fin.sum_univ_three, hh_sq] at a b c d e ⊢
  --> a : -ρ (0, 1) + -ρ (1, 0) = ρ (0, 1) + ρ (1, 0)
  --> b : -(hh * ρ (0, 2)) + -(hh * ρ (2, 0)) = hh * ρ (0, 2) + hh * ρ (2, 0)
  --> c : -(hh * ρ (1, 2)) + -(hh * ρ (2, 1)) = hh * ρ (1, 2) + hh * ρ (2, 1)
  --> d : 2⁻¹ * 2⁻¹ * ρ (0, 0) + -(2⁻¹ * 2⁻¹ * ρ (0, 1)) + 2⁻¹ * hh * ρ (0, 2) + (-(2⁻¹ * 2⁻¹ * ρ (1, 0)) + 2⁻¹ * 2⁻¹ * ρ (1, 1) + -(2⁻¹ * hh * ρ (1, 2))) + (hh * 2⁻¹ * ρ (2, 0) + -(hh * 2⁻¹ * ρ (2, 1)) + 2⁻¹ * ρ (2, 2)) = ρ (0, 0)
  --> e : 2⁻¹ * ρ (0, 0) + 2⁻¹ * ρ (0, 1) + (2⁻¹ * ρ (1, 0) + 2⁻¹ * ρ (1, 1)) = ρ (2, 2)
  --> ⊢ ρ (0, 0) = (ρ (0, 0) + ρ (1, 1) + ρ (2, 2)) / 3
  linarith

/-- A pair holds a third of the quanta on average, and never more than all of them. -/
lemma level_tail {x : ℕ → ℝ} {Λ : ℝ} (hn : 0 < n) (h : ∀ k ≤ n, x k ≤ 3 / 2 * Λ * (1 - k / n)) : Level n x Λ := by
  intro t ht
  --> t : (Fin n → Fin 3) → ℝ;  ht : Anti t  ⊢ ∑ a, x (cnt a) * t a ^ 2 ≤ Λ * ∑ a, t a ^ 2
  have e : ∑ a, (cnt a : ℝ) * t a ^ 2 = n * ((∑ a, t a ^ 2) / 3) := by
    simp only [cnt, Nat.cast_sum, Nat.cast_ite, Nat.cast_one, Nat.cast_zero, sum_mul]
    --> ⊢ ∑ x, ∑ i, (if x i = 0 then 1 else 0) * t x ^ 2 = ↑n * ((∑ a, t a ^ 2) / 3)
    rw [sum_comm]; simp only [ht.third]; /-> ⊢ ∑ x, (∑ a, t a ^ 2) / 3 = ↑n * ((∑ a, t a ^ 2) / 3) -/ simp
  calc _ ≤ ∑ a, (3 / 2 * Λ * t a ^ 2 - 3 / 2 * Λ / n * (cnt a * t a ^ 2)) := sum_le_sum fun a _ =>
        (mul_le_mul_of_nonneg_right (h _ (by simpa [cnt] using card_le_univ (univ.filter fun k => a k = 0))) (sq_nonneg _)).trans (le_of_eq (by ring))
    _ = _ := by rw [sum_sub_distrib, ← mul_sum, ← mul_sum, e]; field_simp; /-> ⊢ (Λ * ∑ x, t x ^ 2) * (3 - 1) = 2 * Λ * ∑ x, t x ^ 2 -/ ring

lemma Anti.three {t : (Fin 3 → Fin 3) → ℝ} (h : Anti t) (a b c : Fin 3) :
    t ![a, b, c] = ((b : ℝ) - a) * ((c : ℝ) - a) * ((c : ℝ) - b) / 2 * t ![0, 1, 2] := by
  have e (j a b c) : ∑ x, ∑ y, ∑ z, t ![x, y, z] * (gen j x a * gen j y b * gen j z c) = -t ![a, b, c] := by
    have := congrFun (h j) ![a, b, c]
    --> this : (t ᵥ* kron fun x => gen j) ![a, b, c] = (-t) ![a, b, c]
    simp only [vecMul, dotProduct, kron, of_apply, sum_cons', Fin.prod_univ_three] at this
    --> this : ∑ x, ∑ x_1, ∑ i, ∑ a_1, t (vecCons x (vecCons x_1 (vecCons i a_1))) * (gen j (vecCons x (vecCons x_1 (vecCons i a_1)) 0) (![a, b, c] 0) * gen j (vecCons x (vecCons x_1 (vecCons i a_1)) 1) (![a, b, c] 1) * gen j (vecCons x (vecCons x_1 (vecCons i a_1)) 2) (![a, b, c] 2)) = (-t) ![a, b, c]
    simpa [Matrix.empty_eq] using this
  have z (a b c : Fin 3) (h : a = b ∨ a = c ∨ b = c) : t ![a, b, c] = 0 := by
    have g0 (x a) : gen 0 x a = if x = a then (if a = 0 then -1 else 1) else 0 := by fin_cases x <;> fin_cases a <;> rfl
    have g1 (x a) : gen 1 x a = if x = a then (if a = 1 then -1 else 1) else 0 := by fin_cases x <;> fin_cases a <;> rfl
    have k (j) (s : Fin 3 → ℝ) (hs : ∀ x a, gen j x a = if x = a then s a else 0) : t ![a, b, c] * (s a * s b * s c) = -t ![a, b, c] := by
      simpa [hs] using e j a b c
    have e0 := k 0 _ g0; have e1 := k 1 _ g1
    --> e0 : t ![a, b, c] * (((if a = 0 then -1 else 1) * if b = 0 then -1 else 1) * if c = 0 then -1 else 1) = -t ![a, b, c]
    --> e1 : t ![a, b, c] * (((if a = 1 then -1 else 1) * if b = 1 then -1 else 1) * if c = 1 then -1 else 1) = -t ![a, b, c]
    generalize t ![a, b, c] = y at e0 e1; clear k
    --> y : ℝ
    --> e0 : y * (((if a = 0 then -1 else 1) * if b = 0 then -1 else 1) * if c = 0 then -1 else 1) = -y
    --> e1 : y * (((if a = 1 then -1 else 1) * if b = 1 then -1 else 1) * if c = 1 then -1 else 1) = -y
    --> ⊢ y = 0
    fin_cases a <;> fin_cases b <;> fin_cases c <;> simp at h <;> simp at e0 e1 <;> linarith
  have e1 := e 2 0 0 1; have e2 := e 2 0 1 0; have e3 := e 2 1 0 0; have e4 := e 2 0 0 2; have e5 := e 2 0 2 0; have e6 := e 2 2 0 0
  --> e1 : ∑ x, ∑ y, ∑ z, t ![x, y, z] * (gen 2 x 0 * gen 2 y 0 * gen 2 z 1) = -t ![0, 0, 1]
  --> e2 : ∑ x, ∑ y, ∑ z, t ![x, y, z] * (gen 2 x 0 * gen 2 y 1 * gen 2 z 0) = -t ![0, 1, 0]
  --> e3 : ∑ x, ∑ y, ∑ z, t ![x, y, z] * (gen 2 x 1 * gen 2 y 0 * gen 2 z 0) = -t ![1, 0, 0]
  --> e4 : ∑ x, ∑ y, ∑ z, t ![x, y, z] * (gen 2 x 0 * gen 2 y 0 * gen 2 z 2) = -t ![0, 0, 2]
  --> e5 : ∑ x, ∑ y, ∑ z, t ![x, y, z] * (gen 2 x 0 * gen 2 y 2 * gen 2 z 0) = -t ![0, 2, 0]
  --> e6 : ∑ x, ∑ y, ∑ z, t ![x, y, z] * (gen 2 x 2 * gen 2 y 0 * gen 2 z 0) = -t ![2, 0, 0]
  simp [Fin.sum_univ_three, z, gen] at e1 e2 e3 e4 e5 e6
  --> e1 : -(t ![0, 1, 2] * (2⁻¹ * 2⁻¹ * hh)) + t ![0, 2, 1] * (2⁻¹ * hh * 2⁻¹) + (-(t ![1, 0, 2] * (2⁻¹ * 2⁻¹ * hh)) + t ![1, 2, 0] * (2⁻¹ * hh * 2⁻¹)) + (t ![2, 0, 1] * (hh * 2⁻¹ * 2⁻¹) + t ![2, 1, 0] * (hh * 2⁻¹ * 2⁻¹)) = 0
  --> e2 : t ![0, 1, 2] * (2⁻¹ * 2⁻¹ * hh) + -(t ![0, 2, 1] * (2⁻¹ * hh * 2⁻¹)) + (t ![1, 0, 2] * (2⁻¹ * 2⁻¹ * hh) + -(t ![1, 2, 0] * (2⁻¹ * hh * 2⁻¹))) + (t ![2, 0, 1] * (hh * 2⁻¹ * 2⁻¹) + t ![2, 1, 0] * (hh * 2⁻¹ * 2⁻¹)) = 0
  --> e3 : t ![0, 1, 2] * (2⁻¹ * 2⁻¹ * hh) + t ![0, 2, 1] * (2⁻¹ * hh * 2⁻¹) + (t ![1, 0, 2] * (2⁻¹ * 2⁻¹ * hh) + t ![1, 2, 0] * (2⁻¹ * hh * 2⁻¹)) + (-(t ![2, 0, 1] * (hh * 2⁻¹ * 2⁻¹)) + -(t ![2, 1, 0] * (hh * 2⁻¹ * 2⁻¹))) = 0
  --> e4 : t ![0, 2, 1] * (2⁻¹ * hh * hh) + -(t ![1, 2, 0] * (2⁻¹ * hh * hh)) + (t ![2, 0, 1] * (hh * 2⁻¹ * hh) + -(t ![2, 1, 0] * (hh * 2⁻¹ * hh))) = 0
  --> e5 : t ![0, 1, 2] * (2⁻¹ * hh * hh) + -(t ![1, 0, 2] * (2⁻¹ * hh * hh)) + (-(t ![2, 0, 1] * (hh * hh * 2⁻¹)) + t ![2, 1, 0] * (hh * hh * 2⁻¹)) = 0
  --> e6 : -(t ![0, 1, 2] * (hh * 2⁻¹ * hh)) + -(t ![0, 2, 1] * (hh * hh * 2⁻¹)) + (t ![1, 0, 2] * (hh * 2⁻¹ * hh) + t ![1, 2, 0] * (hh * hh * 2⁻¹)) = 0
  have h0 : hh ≠ 0 := by unfold hh; /-> ⊢ √2 / 2 ≠ 0 -/ positivity
  have h2 : hh ^ 2 = 1 / 2 := by rw [sq, hh_sq]
  ring_nf at e4 e5 e6; rw [h2] at e4 e5 e6
  --> e4 : t ![0, 2, 1] * (1 / 2) * (1 / 2) + 1 / 2 * t ![1, 2, 0] * (-1 / 2) + 1 / 2 * t ![2, 0, 1] * (1 / 2) + 1 / 2 * t ![2, 1, 0] * (-1 / 2) = 0
  --> e5 : 1 / 2 * t ![2, 0, 1] * (-1 / 2) + 1 / 2 * t ![2, 1, 0] * (1 / 2) + 1 / 2 * t ![0, 1, 2] * (1 / 2) + 1 / 2 * t ![1, 0, 2] * (-1 / 2) = 0
  --> e6 : t ![0, 2, 1] * (1 / 2) * (-1 / 2) + 1 / 2 * t ![1, 2, 0] * (1 / 2) + 1 / 2 * t ![0, 1, 2] * (-1 / 2) + 1 / 2 * t ![1, 0, 2] * (1 / 2) = 0
  have : t ![1, 0, 2] = -t ![0, 1, 2] ∧ t ![0, 2, 1] = -t ![0, 1, 2] ∧ t ![2, 1, 0] = -t ![0, 1, 2] ∧ t ![1, 2, 0] = t ![0, 1, 2] ∧ t ![2, 0, 1] = t ![0, 1, 2] := by
    clear e z h; refine ⟨?_, ?_, ?_, ?_, ?_⟩ <;> apply mul_left_cancel₀ h0 <;> linarith [congrArg (hh * ·) e4, congrArg (hh * ·) e5, congrArg (hh * ·) e6]
  fin_cases a <;> fin_cases b <;> fin_cases c <;> simp [z, this] <;> norm_num

abbrev Pol := MvPolynomial (Fin 3 × Fin 3) ℝ
def cr (i : Fin 3 × Fin 3) : Pol →ₗ[ℝ] Pol := LinearMap.mulLeft ℝ (X i) - (pderiv i).toLinearMap
lemma cr_apply (i p) : cr i p = X i * p - pderiv i p := rfl
lemma pd_X (i j : Fin 3 × Fin 3) : pderiv i (X j : Pol) = C (if i = j then 1 else 0) := by
  split_ifs with h <;> simp [h]
lemma pd_comm (i j) (p : Pol) : pderiv i (pderiv j p) = pderiv j (pderiv i p) := by
  induction p using MvPolynomial.induction_on with
  --> a : ℝ  ⊢ (pderiv i) ((pderiv j) (C a)) = (pderiv j) ((pderiv i) (C a))
  | C a => simp
  --> p q : MvPolynomial (Fin 3 × Fin 3) ℝ;  a : (pderiv i) ((pderiv j) p) = (pderiv j) ((pderiv i) p)
  --> b : (pderiv i) ((pderiv j) q) = (pderiv j) ((pderiv i) q)
  --> ⊢ (pderiv i) ((pderiv j) (p + q)) = (pderiv j) ((pderiv i) (p + q))
  | add p q a b => simp [a, b]
  --> p : MvPolynomial (Fin 3 × Fin 3) ℝ;  k : Fin 3 × Fin 3
  --> h : (pderiv i) ((pderiv j) p) = (pderiv j) ((pderiv i) p)
  --> ⊢ (pderiv i) ((pderiv j) (p * X k)) = (pderiv j) ((pderiv i) (p * X k))
  | mul_X p k h => simp only [pderiv_mul, map_add, h, pd_X, pderiv_C]; /-> ⊢ (pderiv j) ((pderiv i) p) * X k + (pderiv j) p * C (if i = k then 1 else 0) + ((pderiv i) p * C (if j = k then 1 else 0) + p * 0) = (pderiv j) ((pderiv i) p) * X k + (pderiv i) p * C (if j = k then 1 else 0) + ((pderiv j) p * C (if i = k then 1 else 0) + p * 0) -/ ring
lemma pd_cr (i j p) : pderiv i (cr j p) = cr j (pderiv i p) + (if i = j then 1 else 0 : ℝ) • p := by
  simp only [cr_apply, map_sub, pderiv_mul, pd_X, pd_comm i j, smul_eq_C_mul]; /-> ⊢ C (if i = j then 1 else 0) * p + X j * (pderiv i) p - (pderiv j) ((pderiv i) p) = X j * (pderiv i) p - (pderiv j) ((pderiv i) p) + C (if i = j then 1 else 0) * p -/ ring
inductive Wick : Pol → Prop
  | one : Wick 1
  | add {p q} : Wick p → Wick q → Wick (p + q)
  | smul {p} (c : ℝ) : Wick p → Wick (c • p)
  | cr {p} (i) : Wick p → Wick (cr i p)
lemma wick (p : Pol) : Wick p := by
  have d (i p) (h : Wick p) : Wick (pderiv i p) := by
    induction h with
    --> ⊢ Wick ((pderiv i) 1)
    | one => simpa using Wick.one.smul 0
    --> a✝¹ : Wick p✝;  a✝ : Wick q✝;  a : Wick ((pderiv i) p✝);  b : Wick ((pderiv i) q✝)
    --> ⊢ Wick ((pderiv i) (p✝ + q✝))
    | add _ _ a b => simpa using a.add b
    --> c : ℝ;  a✝ : Wick p✝;  a : Wick ((pderiv i) p✝)  ⊢ Wick ((pderiv i) (c • p✝))
    | smul c _ a => simpa using a.smul c
    --> j : Fin 3 × Fin 3;  h : Wick p✝;  a : Wick ((pderiv i) p✝)  ⊢ Wick ((pderiv i) ((cr j) p✝))
    | cr j h a => rw [pd_cr]; /-> ⊢ Wick ((cr j) ((pderiv i) p✝) + (if i = j then 1 else 0) • p✝) -/ exact (a.cr j).add (h.smul _)
  induction p using MvPolynomial.induction_on with
  --> a : ℝ  ⊢ Wick (C a)
  | C a => simpa [smul_eq_C_mul] using Wick.one.smul a
  --> p q : MvPolynomial (Fin 3 × Fin 3) ℝ;  a : Wick p;  b : Wick q  ⊢ Wick (p + q)
  | add p q a b => exact a.add b
  --> p : MvPolynomial (Fin 3 × Fin 3) ℝ;  k : Fin 3 × Fin 3;  h : Wick p  ⊢ Wick (p * X k)
  | mul_X p k h => simpa [cr_apply, mul_comm] using (h.cr k).add (d k p h)

variable (Em : Pol →ₗ[ℝ] ℝ)
/-- Hermite coefficients, as a tensor. -/
def tt : (n : ℕ) → (Fin n → Fin 3) → (Fin n → Fin 3) → Pol →ₗ[ℝ] ℝ
  | 0, _, _ => Em
  | n + 1, m, a => tt n (vecTail m) (vecTail a) ∘ₗ (pderiv (a 0, m 0)).toLinearMap
lemma tt_cons (i j m a p) : tt Em (n + 1) (vecCons i m) (vecCons j a) p = tt Em n m a (pderiv (j, i) p) := by simp [tt]
def BB (n : ℕ) (p q : Pol) : ℝ := ∑ m, ∑ a, tt Em n m a p * tt Em n m a q
lemma BB_zero (p q) : BB Em 0 p q = Em p * Em q := by simp [BB, tt]
lemma BB_succ (p q) : BB Em (n + 1) p q = ∑ i, BB Em n (pderiv i p) (pderiv i q) := by
  simp only [BB, sum_cons', tt_cons, Fintype.sum_prod_type_right]
  --> ⊢ ∑ x, ∑ x_1, ∑ x_2, ∑ x_3, (tt Em n x_1 x_3) ((pderiv (x_2, x)) p) * (tt Em n x_1 x_3) ((pderiv (x_2, x)) q) = ∑ y, ∑ x, ∑ m, ∑ a, (tt Em n m a) ((pderiv (x, y)) p) * (tt Em n m a) ((pderiv (x, y)) q)
  exact sum_congr rfl fun _ _ => sum_comm
lemma BB_add (p p' q) : BB Em n (p + p') q = BB Em n p q + BB Em n p' q := by simp [BB, add_mul, sum_add_distrib]
lemma BB_smul (c : ℝ) (p q) : BB Em n (c • p) q = c * BB Em n p q := by simp [BB, mul_sum, mul_assoc]
def sub3 (g : M3) : Pol →ₐ[ℝ] Pol := aeval fun i => ∑ b, g i.1 b • X (b, i.2)
def Nx (p : Pol) : Pol := ∑ i, cr (0, i) (pderiv (0, i) p)
lemma tt_sub {g : M3} (hg : ∀ p, Em (sub3 g p) = Em p) (m b p) : tt Em n m b (sub3 g p) = ((fun a => tt Em n m a p) ᵥ* kron fun _ => g) b := by
  have d (b i) (p : Pol) : pderiv (b, i) (sub3 g p) = ∑ a, g a b • sub3 g (pderiv (a, i) p) := by
    induction p using MvPolynomial.induction_on with
    --> a : ℝ  ⊢ (pderiv (b, i)) ((sub3 g) (C a)) = ∑ a_1, g a_1 b • (sub3 g) ((pderiv (a_1, i)) (C a))
    | C a => simp
    --> p q : MvPolynomial (Fin 3 × Fin 3) ℝ
    --> a : (pderiv (b✝, i)) ((sub3 g) p) = ∑ a, g a b✝ • (sub3 g) ((pderiv (a, i)) p)
    --> b : (pderiv (b✝, i)) ((sub3 g) q) = ∑ a, g a b✝ • (sub3 g) ((pderiv (a, i)) q)
    --> ⊢ (pderiv (b✝, i)) ((sub3 g) (p + q)) = ∑ a, g a b✝ • (sub3 g) ((pderiv (a, i)) (p + q))
    | add p q a b => simp [a, b, sum_add_distrib]
    | mul_X p k h =>
      --> p : MvPolynomial (Fin 3 × Fin 3) ℝ;  k : Fin 3 × Fin 3
      --> h : (pderiv (b, i)) ((sub3 g) p) = ∑ a, g a b • (sub3 g) ((pderiv (a, i)) p)
      --> ⊢ (pderiv (b, i)) ((sub3 g) (p * X k)) = ∑ a, g a b • (sub3 g) ((pderiv (a, i)) (p * X k))
      have : pderiv (b, i) (sub3 g (X k)) = ∑ a, g a b • sub3 g (pderiv (a, i) (X k)) := by
        obtain ⟨c, j⟩ := k
        --> c j : Fin 3
        --> ⊢ (pderiv (b, i)) ((sub3 g) (X (c, j))) = ∑ a, g a b • (sub3 g) ((pderiv (a, i)) (X (c, j)))
        by_cases e : j = i <;> simp [sub3, Pi.single_apply, e, apply_ite]
      simp only [map_mul, pderiv_mul, h, this, map_add, Fin.sum_univ_three, smul_eq_C_mul]; ring
  induction n generalizing p with
  --> m b : Fin 0 → Fin 3  ⊢ (tt Em 0 m b) ((sub3 g) p) = ((fun a => (tt Em 0 m a) p) ᵥ* kron fun x => g) b
  | zero => simp [tt, hg, vecMul, dotProduct, kron]
  | succ n ih =>
    --> ih : ∀ (m b : Fin n → Fin 3) (p : Pol), (tt Em n m b) ((sub3 g) p) = ((fun a => (tt Em n m a) p) ᵥ* kron fun x => g) b
    --> m b : Fin (n + 1) → Fin 3
    --> ⊢ (tt Em (n + 1) m b) ((sub3 g) p) = ((fun a => (tt Em (n + 1) m a) p) ᵥ* kron fun x => g) b
    rw [← cons_head_tail m, ← cons_head_tail b]
    --> ⊢ (tt Em (n + 1) (vecCons (vecHead m) (vecTail m)) (vecCons (vecHead b) (vecTail b))) ((sub3 g) p) = ((fun a => (tt Em (n + 1) (vecCons (vecHead m) (vecTail m)) a) p) ᵥ* kron fun x => g) (vecCons (vecHead b) (vecTail b))
    simp only [tt_cons, d, map_sum, map_smul, ih, vecMul, dotProduct, kron, of_apply, sum_cons', Fin.prod_univ_succ, cons_val_zero, cons_val_succ, smul_eq_mul, mul_sum]
    --> ⊢ ∑ x, ∑ i, g x (vecHead b) * ((tt Em n (vecTail m) i) ((pderiv (x, vecHead m)) p) * ∏ x, g (i x) (vecTail b x)) = ∑ x, ∑ x_1, (tt Em n (vecTail m) x_1) ((pderiv (x, vecHead m)) p) * (g x (vecHead b) * ∏ x, g (x_1 x) (vecTail b x))
    exact sum_congr rfl fun _ _ => sum_congr rfl fun _ _ => by ring
variable {Em} (stein : ∀ i p, Em (X i * p) = Em (pderiv i p))
include stein
lemma cr_adj (i p q) : Em (cr i p * q) = Em (p * pderiv i q) := by
  rw [cr_apply, sub_mul, map_sub, mul_assoc, stein, pderiv_mul, map_add]; /-> ⊢ Em ((pderiv i) p * q) + Em (p * (pderiv i) q) - Em ((pderiv i) p * q) = Em (p * (pderiv i) q) -/ ring
lemma Em_cr (i p) : Em (cr i p) = 0 := by simpa using cr_adj stein i p 1
lemma parseval (p q : Pol) : HasSum (fun n => BB Em n p q / n.factorial) (Em 1 * Em (p * q)) := by
  have key (n j p q) : BB Em (n + 1) (cr j p) q = (n + 1) * BB Em n p (pderiv j q) := by
    induction n generalizing p q with
    --> ⊢ BB Em (0 + 1) ((cr j) p) q = (↑0 + 1) * BB Em 0 p ((pderiv j) q)
    | zero => rw [BB_succ]; simp only [pd_cr, BB_add, BB_smul]; /-> ⊢ ∑ x, (BB Em 0 ((cr j) ((pderiv x) p)) ((pderiv x) q) + (if x = j then 1 else 0) * BB Em 0 p ((pderiv x) q)) = (↑0 + 1) * BB Em 0 p ((pderiv j) q) -/ simp [BB_zero, Em_cr stein]
    | succ n ih =>
      --> ih : ∀ (p q : Pol), BB Em (n + 1) ((cr j) p) q = (↑n + 1) * BB Em n p ((pderiv j) q)
      --> ⊢ BB Em (n + 1 + 1) ((cr j) p) q = (↑(n + 1) + 1) * BB Em (n + 1) p ((pderiv j) q)
      rw [BB_succ]; simp only [pd_cr, BB_add, BB_smul, ih, sum_add_distrib, ← mul_sum, pd_comm j, ← BB_succ]
      --> ⊢ (↑n + 1) * BB Em (n + 1) p ((pderiv j) q) + ∑ x, (if x = j then 1 else 0) * BB Em (n + 1) p ((pderiv x) q) = …
      simp; /-> ⊢ … + BB Em (n + 1) p ((pderiv j) q) = (↑n + 1 + 1) * BB Em (n + 1) p ((pderiv j) q) -/ ring
  induction wick p generalizing q with
  | one =>
    --> ⊢ HasSum (fun n => BB Em n 1 q / ↑n.factorial) (Em 1 * Em (1 * q))
    convert hasSum_single (L := .unconditional ℕ) (f := fun n => BB Em n 1 q / n.factorial) 0 fun n hn => ?_
    --> ⊢ Em 1 * Em (1 * q) = BB Em 0 1 q / ↑(Nat.factorial 0)
    · simp [BB_zero]
    --> n : ℕ;  hn : n ≠ 0  ⊢ BB Em n 1 q / ↑n.factorial = 0
    · obtain ⟨n, rfl⟩ := Nat.exists_eq_succ_of_ne_zero hn
      --> hn : n.succ ≠ 0  ⊢ BB Em n.succ 1 q / ↑n.succ.factorial = 0
      rw [BB_succ]; /-> ⊢ (∑ i, BB Em n ((pderiv i) 1) ((pderiv i) q)) / ↑n.succ.factorial = 0 -/ simp [BB]
  --> a✝¹ : Wick p✝;  a✝ : Wick q✝
  --> a : ∀ (q : Pol), HasSum (fun n => BB Em n p✝ q / ↑n.factorial) (Em 1 * Em (p✝ * q))
  --> b : ∀ (q : Pol), HasSum (fun n => BB Em n q✝ q / ↑n.factorial) (Em 1 * Em (q✝ * q))
  --> ⊢ HasSum (fun n => BB Em n (p✝ + q✝) q / ↑n.factorial) (Em 1 * Em ((p✝ + q✝) * q))
  | add _ _ a b => simpa only [BB_add, add_div, add_mul, map_add, mul_add] using (a q).add (b q)
  --> c : ℝ;  a✝ : Wick p✝
  --> a : ∀ (q : Pol), HasSum (fun n => BB Em n p✝ q / ↑n.factorial) (Em 1 * Em (p✝ * q))
  --> ⊢ HasSum (fun n => BB Em n (c • p✝) q / ↑n.factorial) (Em 1 * Em (c • p✝ * q))
  | smul c _ a => simpa [BB_smul, mul_div_assoc, mul_left_comm] using (a q).mul_left c
  | cr j _ a =>
    --> j : Fin 3 × Fin 3;  a✝ : Wick p✝
    --> a : ∀ (q : Pol), HasSum (fun n => BB Em n p✝ q / ↑n.factorial) (Em 1 * Em (p✝ * q))
    --> ⊢ HasSum (fun n => BB Em n ((cr j) p✝) q / ↑n.factorial) (Em 1 * Em ((cr j) p✝ * q))
    rw [← hasSum_nat_add_iff' 1]
    --> ⊢ HasSum (fun n => BB Em (n + 1) ((cr j) p✝) q / ↑(n + 1).factorial) (Em 1 * Em ((cr j) p✝ * q) - ∑ i ∈ range 1, BB Em i ((cr j) p✝) q / ↑i.factorial)
    simpa [key, BB_zero, Em_cr stein, cr_adj stein, Nat.factorial_succ, mul_div_mul_left _ _ (Nat.cast_add_one_ne_zero (R := ℝ) _)] using a (pderiv j q)
lemma tt_Nx (m a p) : tt Em n m a (Nx p) = cnt a * tt Em n m a p := by
  induction n generalizing p with
  --> m a : Fin 0 → Fin 3  ⊢ (tt Em 0 m a) (Nx p) = ↑(cnt a) * (tt Em 0 m a) p
  | zero => simp [tt, Nx, Em_cr stein, cnt]
  | succ n ih =>
    --> ih : ∀ (m a : Fin n → Fin 3) (p : Pol), (tt Em n m a) (Nx p) = ↑(cnt a) * (tt Em n m a) p
    --> m a : Fin (n + 1) → Fin 3  ⊢ (tt Em (n + 1) m a) (Nx p) = ↑(cnt a) * (tt Em (n + 1) m a) p
    have d (b i) : pderiv (b, i) (Nx p) = Nx (pderiv (b, i) p) + (if b = 0 then 1 else 0 : ℝ) • pderiv (b, i) p := by
      simp only [Nx, map_sum, pd_cr, sum_add_distrib, pd_comm (b, i)]
      --> ⊢ ∑ x, (cr (0, x)) ((pderiv (0, x)) ((pderiv (b, i)) p)) + ∑ x, (if (b, i) = (0, x) then 1 else 0) • (pderiv (0, x)) p = ∑ x, (cr (0, x)) ((pderiv (0, x)) ((pderiv (b, i)) p)) + …
      by_cases e : b = 0 <;> simp [e]
    have c (i) (a : Fin n → Fin 3) : (cnt (vecCons i a) : ℝ) = cnt a + if i = 0 then 1 else 0 := by
      rw [cnt, Fin.sum_univ_succ, Nat.cast_add, add_comm]; congr 1; /-> ⊢ ↑(if vecCons i a 0 = 0 then 1 else 0) = if i = 0 then 1 else 0 -/ by_cases e : i = 0 <;> simp [e]
    rw [← cons_head_tail m, ← cons_head_tail a]
    --> ⊢ (tt Em (n + 1) (vecCons (vecHead m) (vecTail m)) (vecCons (vecHead a) (vecTail a))) (Nx p) = ↑(cnt (vecCons (vecHead a) (vecTail a))) * (tt Em (n + 1) (vecCons (vecHead m) (vecTail m)) (vecCons (vecHead a) (vecTail a))) p
    simp only [tt_cons, d, map_add, map_smul, ih, c, smul_eq_mul]; /-> ⊢ ↑(cnt (vecTail a)) * (tt Em n (vecTail m) (vecTail a)) ((pderiv (vecHead a, vecHead m)) p) + (if vecHead a = 0 then 1 else 0) * (tt Em n (vecTail m) (vecTail a)) ((pderiv (vecHead a, vecHead m)) p) = (↑(cnt (vecTail a)) + if vecHead a = 0 then 1 else 0) * (tt Em n (vecTail m) (vecTail a)) ((pderiv (vecHead a, vecHead m)) p) -/ ring

def Phi : Pol := cr (0, 0) (cr (1, 1) (cr (2, 2) 1))
structure Inv (Em U : Pol →ₗ[ℝ] ℝ) (g : M3) (s : ℝ) : Prop where
  adj : ∀ p q, Em (p * sub3 g q) = Em (sub3 g p * q)
  sgn : ∀ p, U (sub3 g p) = s * U p

theorem fock {U : Pol →ₗ[ℝ] ℝ} {N σ Λ : ℝ} {x : ℕ → ℝ} (pos : ∀ p (s : ℝ), 0 ≤ Em (p * p) + 2 * s * U p + s ^ 2 * N) (one : 0 < Em 1)
    (anti : ∀ j, Inv Em U (gen j) (-1)) (par : Inv Em U (-1) σ) (orth : σ = -1 → U Phi = 0)
    (lev : ∀ n, n ≠ 3 → (-1) ^ n = σ → Level n x Λ) (hΛ : 0 ≤ Λ) (hx : ∀ k, 0 ≤ x k) (f : ℕ → Pol)
    (hf : ∀ k < 4, Nx (f k) = (2 * k + 1 : ℝ) • f k) : ∑ k ∈ range 4, x (2 * k + 1) * (2 * U (f k) - Em (f k * f k)) ≤ Λ * N := by
  let V : Submodule ℝ Pol := Submodule.span ℝ (insert 1 (Set.range X))
  have VX (i) : X i ∈ V := Submodule.subset_span (by simp)
  have V1 : (1 : Pol) ∈ V := Submodule.subset_span (by simp)
  have ex (p : Pol) : ∀ᶠ d in Filter.atTop, p ∈ V ^ d := by
    induction p using MvPolynomial.induction_on with
    --> a : ℝ  ⊢ ∀ᶠ (d : ℕ) in Filter.atTop, C a ∈ V ^ d
    | C a => exact .of_forall fun d => by simpa [smul_eq_C_mul] using Submodule.smul_mem _ a (V.pow_mem_pow V1 d)
    --> p q : MvPolynomial (Fin 3 × Fin 3) ℝ;  a : ∀ᶠ (d : ℕ) in Filter.atTop, p ∈ V ^ d
    --> b : ∀ᶠ (d : ℕ) in Filter.atTop, q ∈ V ^ d  ⊢ ∀ᶠ (d : ℕ) in Filter.atTop, p + q ∈ V ^ d
    | add p q a b => filter_upwards [a, b] with d using add_mem
    --> p : MvPolynomial (Fin 3 × Fin 3) ℝ;  k : Fin 3 × Fin 3;  h : ∀ᶠ (d : ℕ) in Filter.atTop, p ∈ V ^ d
    --> ⊢ ∀ᶠ (d : ℕ) in Filter.atTop, p * X k ∈ V ^ d
    | mul_X p k h => rw [← Filter.map_add_atTop_eq_nat 1]; /-> ⊢ ∀ᶠ (d : ℕ) in Filter.map (fun a => a + 1) Filter.atTop, p * X k ∈ V ^ d -/ exact h.mono fun d h => by simp only [pow_succ]; /-> d : ℕ;  h : p ∈ V ^ d  ⊢ d + 1 ∈ {x | p * X k ∈ V ^ x} -/ exact Submodule.mul_mem_mul h (VX k)
  obtain ⟨d, hΦ, hfd⟩ := ((ex Phi).and ((Filter.eventually_all_finset (range 4)).2 fun k _ => ex (f k))).exists
  --> d : ℕ;  hΦ : Phi ∈ V ^ d;  hfd : ∀ i ∈ range 4, f i ∈ V ^ d
  have cl (g p) (h : p ∈ V ^ d) : sub3 g p ∈ V ^ d := by
    have : V.map (sub3 g).toLinearMap ≤ V := (Submodule.map_span_le _ _ _).2 (by
      --> ⊢ ∀ m ∈ insert 1 (Set.range X), (sub3 g).toLinearMap m ∈ V
      rintro _ (rfl | ⟨i, rfl⟩)
      --> ⊢ (sub3 g).toLinearMap 1 ∈ V
      · simpa using V1
      --> i : Fin 3 × Fin 3  ⊢ (sub3 g).toLinearMap (X i) ∈ V
      · simp only [AlgHom.toLinearMap_apply, sub3, aeval_X]; /-> ⊢ ∑ b, g i.1 b • X (b, i.2) ∈ V -/ exact sum_mem fun _ _ => V.smul_mem _ (VX _))
    exact pow_le_pow_left' this d (by rw [← Submodule.map_pow]; /-> ⊢ (sub3 g) p ∈ Submodule.map (sub3 g).toLinearMap (V ^ d) -/ exact ⟨p, h, rfl⟩)
  obtain ⟨p, hp, pU⟩ : ∃ p ∈ V ^ d, ∀ w ∈ V ^ d, Em (w * p) = U w := by
    let A : Pol × ℝ →ₗ[ℝ] Pol × ℝ →ₗ[ℝ] ℝ := LinearMap.mk₂ ℝ (fun p q => Em (p.1 * q.1) + p.2 * U q.1 + q.2 * U p.1 + p.2 * q.2 * N)
      (by intros; simp [add_mul]; ring) (by intros; simp; ring) (by intros; simp [mul_add]; ring) (by intros; simp; /-> m✝ n✝ : Pol × ℝ  ⊢ c✝ * Em (m✝.1 * n✝.1) + m✝.2 * (c✝ * U n✝.1) + c✝ * n✝.2 * U m✝.1 + m✝.2 * (c✝ * n✝.2) * N = c✝ * (Em (m✝.1 * n✝.1) + m✝.2 * U n✝.1 + n✝.2 * U m✝.1 + m✝.2 * n✝.2 * N) -/ ring)
    obtain ⟨_, ⟨p, hp, rfl⟩, h⟩ := exists_proj A (fun u v => by simp [A, mul_comm u.1]; ring) (fun u => by simp [A]; /-> u : Pol × ℝ  ⊢ 0 ≤ Em (u.1 * u.1) + u.2 * U u.1 + u.2 * U u.1 + u.2 * u.2 * N -/ linarith [pos u.1 u.2])
      (((Submodule.fg_span ((Set.finite_range _).insert _) : V.FG).pow d).map (LinearMap.inl ℝ Pol ℝ)) (0, 1)
    --> p : Pol;  hp : p ∈ ↑(Submodule.span ℝ (insert 1 (Set.range X)) ^ d)
    --> h : ∀ w ∈ Submodule.map (LinearMap.inl ℝ Pol ℝ) (Submodule.span ℝ (insert 1 (Set.range X)) ^ d), (A w) ((LinearMap.inl ℝ Pol ℝ) p) = (A w) (0, 1)
    exact ⟨p, hp, fun w hw => by simpa [A] using h _ ⟨w, hw, rfl⟩⟩
  have sym {g s} (h : Inv Em U g s) (n m a) : tt Em n m a (sub3 g p) = s * tt Em n m a p := by
    have z (w) (hw : w ∈ V ^ d) : Em (w * (sub3 g p - s • p)) = 0 := by simp [mul_sub, h.adj, pU _ (cl g w hw), pU w hw, h.sgn]
    have := parseval stein (sub3 g p - s • p) (sub3 g p - s • p)
    --> this : HasSum (fun n => BB Em n ((sub3 g) p - s • p) ((sub3 g) p - s • p) / ↑n.factorial) (Em 1 * Em (((sub3 g) p - s • p) * ((sub3 g) p - s • p)))
    rw [z _ (sub_mem (cl g p hp) (Submodule.smul_mem _ _ hp)), mul_zero, hasSum_zero_iff_of_nonneg
      fun n => div_nonneg (sum_nonneg fun _ _ => sum_nonneg fun _ _ => mul_self_nonneg _) (Nat.cast_nonneg _)] at this
    --> this : (fun n => BB Em n ((sub3 g) p - s • p) ((sub3 g) p - s • p) / ↑n.factorial) = 0
    have := (div_eq_zero_iff.1 (congrFun this n)).resolve_right (by positivity)
    --> this : BB Em n ((sub3 g) p - s • p) ((sub3 g) p - s • p) = 0
    rw [BB, ← sum_product', sum_mul_self_eq_zero_iff] at this
    --> this : ∀ i ∈ univ ×ˢ univ, (tt Em n i.1 i.2) ((sub3 g) p - s • p) = 0
    simpa [sub_eq_zero] using this (m, a) (by simp)
  have an (n m) : Anti fun a => tt Em n m a p := fun j => funext fun b => by
    --> n : ℕ;  m : Fin n → Fin 3;  j : Fin 3;  b : Fin n → Fin 3
    --> ⊢ ((fun a => (tt Em n m a) p) ᵥ* kron fun x => gen j) b = (-fun a => (tt Em n m a) p) b
    rw [← tt_sub Em (fun q => by simpa using (anti j).adj 1 q), sym (anti j)]; /-> ⊢ -1 * (tt Em n m b) p = (-fun a => (tt Em n m a) p) b -/ simp
  have lv (n m) : ∑ a, x (cnt a) * tt Em n m a p ^ 2 ≤ Λ * ∑ a, tt Em n m a p ^ 2 := by
    by_cases e : (-1) ^ n = σ
    swap
    --> e : ¬(-1) ^ n = σ
    · have this (b) : tt Em n m b p = 0 := by
        have h := sym par n m b
        --> h : (tt Em n m b) ((sub3 (-1)) p) = σ * (tt Em n m b) p
        rw [tt_sub Em (fun q => by simpa using par.adj 1 q), vecMul, dotProduct, sum_eq_single b _ (by simp)] at h
        --> h : (tt Em n m b) p * kron (fun x => -1) b b = σ * (tt Em n m b) p
        · simpa [kron, mul_comm σ, e] using h
        --> h : ∑ i, (tt Em n m i) p * kron (fun x => -1) i b = σ * (tt Em n m b) p
        --> ⊢ ∀ b_1 ∈ univ, b_1 ≠ b → (tt Em n m b_1) p * kron (fun x => -1) b_1 b = 0
        · intro a _ hab
          --> a : Fin n → Fin 3;  a✝ : a ∈ univ;  hab : a ≠ b  ⊢ (tt Em n m a) p * kron (fun x => -1) a b = 0
          obtain ⟨l, hl⟩ := Function.ne_iff.1 hab
          --> l : Fin n;  hl : a l ≠ b l
          exact mul_eq_zero_of_right _ (prod_eq_zero (mem_univ l) (by simp [hl]))
      simp [this]
    --> e : (-1) ^ n = σ
    by_cases h3 : n = 3
    swap; /-> h3 : ¬n = 3 -/ exact lev n h3 e _ (an n m)
    --> h3 : n = 3
    subst h3
    --> m : Fin 3 → Fin 3;  e : (-1) ^ 3 = σ
    --> ⊢ ∑ a, x (cnt a) * (tt Em 3 m a) p ^ 2 ≤ Λ * ∑ a, (tt Em 3 m a) p ^ 2
    obtain ⟨τ, hτ⟩ : ∃ τ : Fin 3 → Fin 3 → Fin 3 → ℝ, ∀ i j k, τ i j k = tt Em 3 ![i, j, k] ![0, 1, 2] p := ⟨_, fun _ _ _ => rfl⟩
    have h0 : τ 0 1 2 = 0 := by
      rw [hτ, ← orth (by rw [← e]; norm_num), ← pU _ hΦ]; simp only [Phi, cr_adj stein, tt_cons, one_mul]; /-> ⊢ (tt Em 0 ![] ![]) ((pderiv (2, 2)) ((pderiv (1, 1)) ((pderiv (0, 0)) p))) = Em ((pderiv (2, 2)) ((pderiv (1, 1)) ((pderiv (0, 0)) p))) -/ rfl
    have s1 (i j k) : τ i j k = -τ j i k := by
      have := (an 3 ![j, i, k]).three 1 0 2
      --> this : (tt Em 3 ![j, i, k] ![1, 0, 2]) p = (↑↑0 - ↑↑1) * (↑↑2 - ↑↑1) * (↑↑2 - ↑↑0) / 2 * (tt Em 3 ![j, i, k] ![0, 1, 2]) p
      simp only [hτ, tt_cons] at this ⊢; rw [pd_comm (1, j), this]; /-> this : (tt Em 0 ![] ![]) ((pderiv (2, k)) ((pderiv (0, i)) ((pderiv (1, j)) p))) = … * (tt Em 0 ![] ![]) ((pderiv (2, k)) ((pderiv (1, i)) ((pderiv (0, j)) p)))  ⊢ (↑↑0 - ↑↑1) * (↑↑2 - ↑↑1) * (↑↑2 - ↑↑0) / 2 * (tt Em 0 ![] ![]) ((pderiv (2, k)) ((pderiv (1, i)) ((pderiv (0, j)) p))) = -(tt Em 0 ![] ![]) ((pderiv (2, k)) ((pderiv (1, i)) ((pderiv (0, j)) p))) -/ norm_num
    have s2 (i j k) : τ i j k = -τ i k j := by
      have := (an 3 ![i, k, j]).three 0 2 1
      --> this : (tt Em 3 ![i, k, j] ![0, 2, 1]) p = (↑↑2 - ↑↑0) * (↑↑1 - ↑↑0) * (↑↑1 - ↑↑2) / 2 * (tt Em 3 ![i, k, j] ![0, 1, 2]) p
      simp only [hτ, tt_cons] at this ⊢; rw [pd_comm (2, k), this]; /-> this : (tt Em 0 ![] ![]) ((pderiv (1, j)) ((pderiv (2, k)) ((pderiv (0, i)) p))) = … * (tt Em 0 ![] ![]) ((pderiv (2, j)) ((pderiv (1, k)) ((pderiv (0, i)) p)))  ⊢ (↑↑2 - ↑↑0) * (↑↑1 - ↑↑0) * (↑↑1 - ↑↑2) / 2 * (tt Em 0 ![] ![]) ((pderiv (2, j)) ((pderiv (1, k)) ((pderiv (0, i)) p))) = -(tt Em 0 ![] ![]) ((pderiv (2, j)) ((pderiv (1, k)) ((pderiv (0, i)) p))) -/ norm_num
    have z (i j k) : τ i j k = 0 := by
      have a := s1 i j k; have b := s2 i j k; have c := s2 j i k; have d := s1 i k j; have e := s1 j k i
      --> hΦ : Phi ∈ V ^ d✝;  hfd : ∀ i ∈ range 4, f i ∈ V ^ d✝
      --> cl : ∀ (g : M3), ∀ p ∈ V ^ d✝, (sub3 g) p ∈ V ^ d✝;  hp : p ∈ V ^ d✝
      --> pU : ∀ w ∈ V ^ d✝, Em (w * p) = U w;  a : τ i j k = -τ j i k;  b : τ i j k = -τ i k j
      --> c : τ j i k = -τ j k i;  d : τ i k j = -τ k i j;  e : τ j k i = -τ k j i
      fin_cases i <;> fin_cases j <;> fin_cases k <;> simp only [Fin.zero_eta, Fin.mk_one, Fin.reduceFinMk] at a b c d e ⊢ <;> linarith only [a, b, c, d, e, h0]
    have v (a : Fin 3 → Fin 3) : a = ![a 0, a 1, a 2] := by ext i; /-> i : Fin 3  ⊢ ↑(a i) = ↑(![a 0, a 1, a 2] i) -/ fin_cases i <;> rfl
    have this (a) : tt Em 3 m a p = 0 := by rw [v a]; refine ((an 3 m).three _ _ _).trans ?_; /-> ⊢ (↑↑(a 1) - ↑↑(a 0)) * (↑↑(a 2) - ↑↑(a 0)) * (↑↑(a 2) - ↑↑(a 1)) / 2 * (tt Em 3 m ![0, 1, 2]) p = 0 -/ rw [v m, ← hτ, z, mul_zero]
    simp [this]
  have S := hasSum_sum (s := range 4) fun k _ => (((parseval stein (f k) p).mul_left 2).sub (parseval stein (f k) (f k))).mul_left (x (2 * k + 1))
  --> S : HasSum (fun b => ∑ i ∈ range 4, x (2 * i + 1) * (2 * (BB Em b (f i) p / ↑b.factorial) - BB Em b (f i) (f i) / ↑b.factorial)) (∑ i ∈ range 4, x (2 * i + 1) * (2 * (Em 1 * Em (f i * p)) - Em 1 * Em (f i * f i)))
  have le := hasSum_le (fun n => ?_) S ((parseval stein p p).mul_left Λ)
  --> le : ∑ i ∈ range 4, x (2 * i + 1) * (2 * (Em 1 * Em (f i * p)) - Em 1 * Em (f i * f i)) ≤ Λ * (Em 1 * Em (p * p))
  · have h1 : Em (p * p) ≤ N := by linarith [pos p (-1), pU p hp]
    refine le_trans (le_of_mul_le_mul_left ?_ one) (mul_le_mul_of_nonneg_left h1 hΛ)
    --> ⊢ Em 1 * ∑ k ∈ range 4, x (2 * k + 1) * (2 * U (f k) - Em (f k * f k)) ≤ Em 1 * (Λ * Em (p * p))
    rw [mul_sum, mul_left_comm]; refine le_trans (le_of_eq (sum_congr rfl fun k hk => ?_)) le
    --> k : ℕ;  hk : k ∈ range 4
    --> ⊢ Em 1 * (x (2 * k + 1) * (2 * U (f k) - Em (f k * f k))) = x (2 * k + 1) * (2 * (Em 1 * Em (f k * p)) - Em 1 * Em (f k * f k))
    rw [pU _ (hfd k hk)]; /-> ⊢ … = x (2 * k + 1) * (2 * (Em 1 * U (f k)) - Em 1 * Em (f k * f k)) -/ ring
  --> n : ℕ
  --> ⊢ ∑ i ∈ range 4, x (2 * i + 1) * (2 * (BB Em n (f i) p / ↑n.factorial) - BB Em n (f i) (f i) / ↑n.factorial) ≤ Λ * (BB Em n p p / ↑n.factorial)
  simp only [← mul_div_assoc, ← sub_div, ← sum_div]
  --> ⊢ (∑ i ∈ range 4, x (2 * i + 1) * (2 * BB Em n (f i) p - BB Em n (f i) (f i))) / ↑n.factorial ≤ Λ * BB Em n p p / ↑n.factorial
  refine div_le_div_of_nonneg_right ?_ (Nat.cast_nonneg _)
  --> ⊢ ∑ i ∈ range 4, x (2 * i + 1) * (2 * BB Em n (f i) p - BB Em n (f i) (f i)) ≤ Λ * BB Em n p p
  conv_lhs => simp only [BB, mul_sum, ← sum_sub_distrib]
  --> ⊢ ∑ x_1 ∈ range 4, ∑ x_2, ∑ i, x (2 * x_1 + 1) * (2 * ((tt Em n x_2 i) (f x_1) * (tt Em n x_2 i) p) - (tt Em n x_2 i) (f x_1) * (tt Em n x_2 i) (f x_1)) ≤ Λ * BB Em n p p
  rw [sum_comm, BB, mul_sum]; refine sum_le_sum fun m _ => le_trans ?_ ((lv n m).trans (by simp [sq]))
  --> m : Fin n → Fin 3;  x✝ : m ∈ univ
  --> ⊢ ∑ x_1 ∈ range 4, ∑ i, x (2 * x_1 + 1) * (2 * ((tt Em n m i) (f x_1) * (tt Em n m i) p) - (tt Em n m i) (f x_1) * (tt Em n m i) (f x_1)) ≤ ∑ a, x (cnt a) * (tt Em n m a) p ^ 2
  rw [sum_comm]; refine sum_le_sum fun a _ => ?_
  --> a : Fin n → Fin 3;  x✝ : a ∈ univ
  --> ⊢ ∑ x_1 ∈ range 4, x (2 * x_1 + 1) * (2 * ((tt Em n m a) (f x_1) * (tt Em n m a) p) - (tt Em n m a) (f x_1) * (tt Em n m a) (f x_1)) ≤ x (cnt a) * (tt Em n m a) p ^ 2
  refine (sum_le_sum (g := fun k => if k = cnt a / 2 then x (cnt a) * tt Em n m a p ^ 2 else 0) fun k hk => ?_).trans ?_
  --> k : ℕ;  hk : k ∈ range 4
  --> ⊢ x (2 * k + 1) * (2 * ((tt Em n m a) (f k) * (tt Em n m a) p) - (tt Em n m a) (f k) * (tt Em n m a) (f k)) ≤ if k = cnt a / 2 then x (cnt a) * (tt Em n m a) p ^ 2 else 0
  · by_cases e : cnt a = 2 * k + 1
    --> e : cnt a = 2 * k + 1
    · rw [if_pos (by omega), e]; /-> ⊢ … ≤ x (2 * k + 1) * (tt Em n m a) p ^ 2 -/ exact mul_le_mul_of_nonneg_left (by nlinarith [sq_nonneg (tt Em n m a p - tt Em n m a (f k))]) (hx _)
    --> e : ¬cnt a = 2 * k + 1
    · have := tt_Nx stein m a (f k)
      --> this : (tt Em n m a) (Nx (f k)) = ↑(cnt a) * (tt Em n m a) (f k)
      rw [hf k (mem_range.1 hk), map_smul, smul_eq_mul, mul_eq_mul_right_iff] at this
      --> this : 2 * ↑k + 1 = ↑(cnt a) ∨ (tt Em n m a) (f k) = 0
      rw [this.resolve_left (by exact_mod_cast Ne.symm e)]; have := hx (cnt a); simp; /-> this : 0 ≤ x (cnt a)  ⊢ 0 ≤ if k = cnt a / 2 then x (cnt a) * (tt Em n m a) p ^ 2 else 0 -/ positivity
  --> ⊢ (∑ i ∈ range 4, if i = cnt a / 2 then x (cnt a) * (tt Em n m a) p ^ 2 else 0) ≤ x (cnt a) * (tt Em n m a) p ^ 2
  · rw [sum_ite_eq']; split_ifs; rfl; have := hx (cnt a); /-> h✝ : cnt a / 2 ∉ range 4;  this : 0 ≤ x (cnt a)  ⊢ 0 ≤ x (cnt a) * (tt Em n m a) p ^ 2 -/ positivity
end WD
end

/-! Jacobi coordinates of four particles. -/
noncomputable section
open MeasureTheory Filter Topology
namespace WD
abbrev X9 := E × E × E
instance haar2 : (volume : Measure (E × E)).IsAddHaarMeasure := Measure.prod.instIsAddHaarMeasure _ _
instance haar3 : (volume : Measure X9).IsAddHaarMeasure := Measure.prod.instIsAddHaarMeasure _ _
def comb (c : Fin 3 → ℝ) : X9 →L[ℝ] E :=
  c 0 • .fst ℝ _ _ + c 1 • (ContinuousLinearMap.fst ℝ E E).comp (.snd ℝ _ _) + c 2 • (ContinuousLinearMap.snd ℝ E E).comp (.snd ℝ _ _)
lemma comb_apply (c) (x : X9) : comb c x = c 0 • x.1 + c 1 • x.2.1 + c 2 • x.2.2 := rfl
def lin9 (M : Fin 3 → Fin 3 → ℝ) : X9 →L[ℝ] X9 := (comb (M 0)).prod ((comb (M 1)).prod (comb (M 2)))
lemma lin9_apply (M) (x : X9) : lin9 M x = (comb (M 0) x, comb (M 1) x, comb (M 2) x) := rfl
def wv : Fin 6 → Fin 3 → ℝ := ![![1, 0, 0], ![1 / 2, -(1 / 2), 1], ![1 / 2, 1 / 2, 1], ![0, 1, 0], ![-(1 / 2), 1 / 2, 1], ![-(1 / 2), -(1 / 2), 1]]
/-- The separations 01, 02, 03, 23, 13 and 12. -/
def ed (e : Fin 6) : X9 →L[ℝ] E := comb (wv e)
def tr (j : Fin 3) : X9 →L[ℝ] X9 := lin9 (![![![-1, 0, 0], ![0, 1, 0], ![0, 0, 1]], ![![1, 0, 0], ![0, -1, 0], ![0, 0, 1]],
  ![![1 / 2, -(1 / 2), 1], ![-(1 / 2), 1 / 2, 1], ![1 / 2, 1 / 2, 0]]] j)
def sg : Fin 3 → Fin 6 → Fin 6 := ![![0, 5, 4, 3, 2, 1], ![0, 2, 1, 3, 5, 4], ![1, 0, 2, 4, 3, 5]]
lemma tr_inv (j) : Function.Involutive (tr j) := fun x => by
  --> ⊢ (tr j) ((tr j) x) = x
  fin_cases j <;> refine Prod.ext ?_ (Prod.ext ?_ ?_) <;> simp [tr, lin9_apply, comb_apply] <;> module
lemma norm_pm {a b : E} (h : a = b ∨ a = -b) : ‖a‖ = ‖b‖ := by rcases h with rfl | rfl <;> simp
lemma ed_tr (j e x) : ‖ed e (tr j x)‖ = ‖ed (sg j e) x‖ := by
  apply norm_pm
  --> ⊢ (ed e) ((tr j) x) = (ed (sg j e)) x ∨ (ed e) ((tr j) x) = -(ed (sg j e)) x
  fin_cases j <;> fin_cases e <;> simp only [ed, tr, sg, wv, lin9_apply, comb_apply, Fin.zero_eta, Fin.mk_one, Fin.reduceFinMk, Matrix.cons_val] <;>
    first | (left; module) | (right; module)
lemma ed_zero (x : X9) : ed 0 x = x.1 := by simp [ed, wv, comb_apply]
lemma edge_ind {P : Fin 6 → Prop} (h0 : P 0) (h : ∀ j e, P e → P (sg j e)) (e) : P e := by
  have h1 : P 1 := h 2 0 h0
  have h2 : P 2 := h 1 1 h1
  have h4 : P 4 := h 0 2 h2
  fin_cases e; /-> ⊢ P ((fun i => i) ⟨0, ⋯⟩) -/ exacts [h0, h1, h2, h 2 4 h4, h4, h 0 1 h1]
lemma ed_surj (e) : Function.Surjective (ed e) := fun v => by
  --> ⊢ ∃ a, (ed e) a = v
  by_cases h : e = 0; /-> h : e = 0 -/ · exact ⟨(v, 0, 0), by simp [h, ed_zero]⟩
  --> h : ¬e = 0
  by_cases h : e = 3; /-> h : e = 3 -/ · exact ⟨(0, v, 0), by simp [h, ed, wv, comb_apply]⟩
  --> h : ¬e = 3
  exact ⟨(0, 0, v), by fin_cases e <;> simp_all [ed, wv, comb_apply]⟩
section
variable {T : X9 →L[ℝ] X9} (h : Function.Involutive T)
include h
lemma inv_mp : MeasurePreserving T := by
  have d : |LinearMap.det T.toLinearMap| = 1 := by
    have : LinearMap.det T.toLinearMap * LinearMap.det T.toLinearMap = 1 := by
      rw [← map_mul, show T.toLinearMap * T.toLinearMap = 1 from LinearMap.ext h, map_one]
    rcases mul_self_eq_one_iff.1 this with e | e <;> simp [e]
  refine ⟨T.measurable, ?_⟩
  --> ⊢ Measure.map (⇑T) volume = volume
  simpa [d] using Measure.map_linearMap_addHaar_eq_smul_addHaar volume (f := T.toLinearMap) (fun e => by simp [e] at d)
lemma inv_int (f : X9 → ℝ) : ∫ x, f (T x) = ∫ x, f x :=
  (inv_mp h).integral_comp (ContinuousLinearEquiv.equivOfInverse T T h h).toHomeomorph.measurableEmbedding f
lemma inv_deriv {u : X9 → ℝ} {s : ℝ} (hu : ∀ x, u (T x) = s * u x) (x v) : fderiv ℝ u (T x) (T v) = s * fderiv ℝ u x v := by
  have := (ContinuousLinearEquiv.equivOfInverse T T h h).comp_right_fderiv (f := u) (x := x)
  --> this : fderiv ℝ (u ∘ ⇑(ContinuousLinearEquiv.equivOfInverse T T h h)) x = fderiv ℝ u ((ContinuousLinearEquiv.equivOfInverse T T h h) x) ∘SL ↑(ContinuousLinearEquiv.equivOfInverse T T h h)
  rw [← dsmul, show s • u = u ∘ ContinuousLinearEquiv.equivOfInverse T T h h from funext fun x => (hu x).symm, this]; /-> ⊢ (fderiv ℝ u (T x)) (T v) = (fderiv ℝ u ((ContinuousLinearEquiv.equivOfInverse T T h h) x) ∘SL ↑(ContinuousLinearEquiv.equivOfInverse T T h h)) v -/ rfl
end
lemma l2_prod {α β : Type} [MeasureSpace α] [MeasureSpace β] [SFinite (volume : Measure α)] [SFinite (volume : Measure β)]
    {f : α → ℝ} {g : β → ℝ} (hf : MemLp f 2 volume) (hg : MemLp g 2 volume) : MemLp (fun x : α × β => f x.1 * g x.2) 2 volume := by
  rw [memLp_two_iff_integrable_sq (by exact hf.1.comp_fst.mul hg.1.comp_snd)]
  simp only [mul_pow]; exact hf.integrable_sq.mul_prod hg.integrable_sq
lemma ed_l2 (e) : ∀ c : ℝ, 0 < c → MemLp (fun x => ‖ed e x‖⁻¹ * Real.exp (-(c * ‖x‖))) 2 volume := by
  induction e using edge_ind with
  | h0 =>
    --> ⊢ ∀ (c : ℝ), 0 < c → MemLp (fun x => ‖(ed 0) x‖⁻¹ * Real.exp (-(c * ‖x‖))) 2 volume
    intro c hc
    --> c : ℝ;  hc : 0 < c
    refine (l2_prod (β := E × E) (Z3.l2 _ (half_pos hc)) (l2_exp (half_pos hc))).mono' (Measurable.aestronglyMeasurable (by fun_prop)) (.of_forall fun x => ?_)
    --> x : E × E × E
    --> ⊢ ‖‖(ed 0) x‖⁻¹ * Real.exp (-(c * ‖x‖))‖ ≤ Z3.w x.1 * Real.exp (-(c / 2 * ‖x.1‖)) * Real.exp (-(c / 2 * ‖x.2‖))
    rw [Real.norm_of_nonneg (by positivity), ed_zero, Z3w, mul_assoc, ← Real.exp_add]
    --> ⊢ ‖x.1‖⁻¹ * Real.exp (-(c * ‖x‖)) ≤ ‖x.1‖⁻¹ * Real.exp (-(c / 2 * ‖x.1‖) + -(c / 2 * ‖x.2‖))
    gcongr _ * Real.exp ?_; /-> ⊢ -(c * ‖x‖) ≤ -(c / 2 * ‖x.1‖) + -(c / 2 * ‖x.2‖) -/ nlinarith [norm_fst_le x, norm_snd_le x]
  | h j e ih =>
    --> j : Fin 3;  ih : ∀ (c : ℝ), 0 < c → MemLp (fun x => ‖(ed e) x‖⁻¹ * Real.exp (-(c * ‖x‖))) 2 volume
    --> ⊢ ∀ (c : ℝ), 0 < c → MemLp (fun x => ‖(ed (sg j e)) x‖⁻¹ * Real.exp (-(c * ‖x‖))) 2 volume
    intro c hc
    --> c : ℝ;  hc : 0 < c
    refine ((ih (c / (‖tr j‖ + 1)) (by positivity)).comp_measurePreserving (inv_mp (tr_inv j))).mono' (Measurable.aestronglyMeasurable (by fun_prop)) (.of_forall fun x => ?_)
    --> x : X9  ⊢ ‖…‖ ≤ ((fun x => ‖(ed e) x‖⁻¹ * Real.exp (-(c / (‖tr j‖ + 1) * ‖x‖))) ∘ ⇑(tr j)) x
    rw [Real.norm_of_nonneg (by positivity), Function.comp, ed_tr]
    --> ⊢ … ≤ ‖(ed (sg j e)) x‖⁻¹ * Real.exp (-(c / (‖tr j‖ + 1) * ‖(tr j) x‖))
    gcongr _ * Real.exp (-?_)
    --> ⊢ c / (‖tr j‖ + 1) * ‖(tr j) x‖ ≤ c * ‖x‖
    rw [div_mul_eq_mul_div, div_le_iff₀ (by positivity), mul_assoc]; gcongr; /-> ⊢ ‖(tr j) x‖ ≤ ‖x‖ * (‖tr j‖ + 1) -/ nlinarith [(tr j).le_opNorm x, norm_nonneg x]
def Z9 : Sing (volume : Measure X9) where
  S := {x | ∀ e, ed e x ≠ 0}
  w x := ∑ e, ‖ed e x‖⁻¹
  op := by rw [Set.ofPred_forall]; /-> ⊢ IsOpen (⋂ i, {x | (ed i) x ≠ 0}) -/ exact isOpen_iInter_of_finite fun e => isOpen_ne.preimage (ed e).continuous
  full v := (ae_all_iff.2 fun e => ae_line (ed e) (ed_surj e) 0 v).mono fun _ h t e => h e t
  meas := by fun_prop
  pos x := by positivity
  l2 c hc := by simp only [Finset.sum_mul]; /-> ⊢ MemLp (fun x => ∑ i, ‖(ed i) x‖⁻¹ * Real.exp (-(c * ‖x‖))) 2 volume -/ exact memLp_finsetSum _ fun e _ => ed_l2 e c hc
lemma Z9w (x) : Z9.w x = ∑ e, ‖ed e x‖⁻¹ := rfl
lemma le_Z9w (e x) : ‖ed e x‖⁻¹ ≤ Z9.w x := Finset.single_le_sum (f := fun e => ‖ed e x‖⁻¹) (fun _ _ => by positivity) (Finset.mem_univ e)
def vec9 (a b c : ℝ) (i : Fin 3) : X9 := (a • ee i, b • ee i, c • ee i)
/-- The directions whose squared derivatives add up to the kinetic energy. -/
def d9 (i : Fin 3 × Fin 3) : X9 := ![vec9 1 0 0, vec9 0 1 0, vec9 0 0 hh] i.1 i.2
lemma vec9_lin (L : X9 →L[ℝ] ℝ) (i) : ∃ p q r : ℝ, ∀ a b c, L (vec9 a b c i) = a * p + b * q + c * r := by
  refine ⟨L (ee i, 0, 0), L (0, ee i, 0), L (0, 0, ee i), fun a b c => ?_⟩
  --> a b c : ℝ  ⊢ L (vec9 a b c i) = a * L (ee i, 0, 0) + b * L (0, ee i, 0) + c * L (0, 0, ee i)
  simp only [← smul_eq_mul, ← map_smul, ← map_add]; /-> ⊢ L (vec9 a b c i) = L (a • (ee i, 0, 0) + b • (0, ee i, 0) + c • (0, 0, ee i)) -/ simp [vec9]
structure Fermi (u : X9 → ℝ) : Prop where
  diff : ∀ x ∈ Z9.S, DifferentiableAt ℝ u x
  anti : ∀ j x, u (tr j x) = -1 * u x
lemma Fermi.comb {u w : X9 → ℝ} (h : Fermi u) (k : Fermi w) (a b : ℝ) : Fermi (a • u + b • w) :=
  ⟨fun x hx => ((h.diff x hx).const_smul a).add ((k.diff x hx).const_smul b), fun j x => by simp [h.anti, k.anti]; /-> ⊢ -(a * u x) + -(b * w x) = -(b * w x) + -(a * u x) -/ ring⟩

/-- By antisymmetry, the energy is three times that of one pair. -/
lemma hall_post (u : H1 Z9) (h : Fermi u.1) (a b : ℝ) : ∃ f : X9 → ℝ, Integrable f ∧ form Z9 d9 (a / 2) (3 * b) u u = 3 * ∫ x, f x ∧
    ∀ x, f x = ∑ i, fderiv ℝ u.1 x (vec9 1 0 0 i) ^ 2 + (a * ‖x.1‖⁻¹ + b) * (u.1 x * u.1 x) := by
  have ik (v) := ((isH1 u).l2d v).integrable_sq
  --> ik : ∀ (v : X9), Integrable (fun x => (fderiv ℝ (↑u) x) v ^ 2) volume
  have iK (a b c) := integrable_finsetSum Finset.univ fun i _ => ik (vec9 a b c i)
  --> iK : ∀ (a b c : ℝ), Integrable (fun a_1 => ∑ i, (fderiv ℝ (↑u) a_1) (vec9 a b c i) ^ 2) volume
  have iN := l2mul (isH1 u).l2 (isH1 u).l2
  --> iN : Integrable (fun x => ↑u x * ↑u x) volume
  have iV (e) : Integrable fun x => ‖ed e x‖⁻¹ * (u.1 x * u.1 x) := by
    have := (isH1 u).meas
    --> this : Measurable ↑u
    refine (l2mul (isH1 u).l2w (isH1 u).l2).mono' (Measurable.aestronglyMeasurable (by fun_prop)) (.of_forall fun x => ?_)
    --> x : X9  ⊢ ‖‖(ed e) x‖⁻¹ * (↑u x * ↑u x)‖ ≤ Z9.w x * ↑u x * ↑u x
    rw [Real.norm_of_nonneg (mul_nonneg (by positivity) (mul_self_nonneg _)), mul_assoc]
    --> ⊢ ‖(ed e) x‖⁻¹ * (↑u x * ↑u x) ≤ Z9.w x * (↑u x * ↑u x)
    exact mul_le_mul_of_nonneg_right (le_Z9w e x) (mul_self_nonneg _)
  have V (e) : ∫ x, ‖ed e x‖⁻¹ * (u.1 x * u.1 x) = ∫ x : X9, ‖x.1‖⁻¹ * (u.1 x * u.1 x) := by
    induction e using edge_ind with
    --> ⊢ ∫ (x : X9), ‖(ed 0) x‖⁻¹ * (↑u x * ↑u x) = ∫ (x : X9), ‖x.1‖⁻¹ * (↑u x * ↑u x)
    | h0 => simp only [ed_zero]
    --> j : Fin 3;  ih : ∫ (x : X9), ‖(ed e) x‖⁻¹ * (↑u x * ↑u x) = ∫ (x : X9), ‖x.1‖⁻¹ * (↑u x * ↑u x)
    --> ⊢ ∫ (x : X9), ‖(ed (sg j e)) x‖⁻¹ * (↑u x * ↑u x) = ∫ (x : X9), ‖x.1‖⁻¹ * (↑u x * ↑u x)
    | h j e ih => rw [← ih, ← inv_int (tr_inv j) fun x => ‖ed e x‖⁻¹ * _]; /-> ⊢ … = ∫ (x : X9), ‖(ed e) ((tr j) x)‖⁻¹ * (↑u ((tr j) x) * ↑u ((tr j) x)) -/ simp [ed_tr, h.anti]
  let K (a b c : ℝ) := ∫ x, ∑ i, fderiv ℝ u.1 x (vec9 a b c i) ^ 2
  have S (j) {a b c} (a' b' c') (k : K a b c = K 1 0 0)
      (e : ∀ i, tr j (vec9 a b c i) = vec9 a' b' c' i) : K a' b' c' = K 1 0 0 := by
    rw [← k]; simp only [K]; rw [← inv_int (tr_inv j)]; /-> ⊢ ∫ (x : X9), ∑ i, (fderiv ℝ (↑u) ((tr j) x)) (vec9 a' b' c' i) ^ 2 = ∫ (x : X9), ∑ i, (fderiv ℝ (↑u) x) (vec9 a b c i) ^ 2 -/ simp [← e, inv_deriv (tr_inv j) (h.anti j)]
  have k1 := S 2 (1 / 2) (-(1 / 2)) (1 / 2) rfl ?_
  --> k1 : K (1 / 2) (-(1 / 2)) (1 / 2) = K 1 0 0
  have k2 := S 1 (1 / 2) (1 / 2) (1 / 2) k1 ?_
  --> k2 : K (1 / 2) (1 / 2) (1 / 2) = K 1 0 0
  have k3 := S 0 (-(1 / 2)) (-(1 / 2)) (1 / 2) k1 ?_
  --> k3 : K (-(1 / 2)) (-(1 / 2)) (1 / 2) = K 1 0 0
  have k4 := S 0 (-(1 / 2)) (1 / 2) (1 / 2) k2 ?_
  --> k4 : K (-(1 / 2)) (1 / 2) (1 / 2) = K 1 0 0
  have k5 := S 2 0 1 0 k4 ?_
  rotate_left
  --> ⊢ ∀ (i : Fin 3), (tr 2) (vec9 (-(1 / 2)) (1 / 2) (1 / 2) i) = vec9 0 1 0 i
  iterate 5 (intro i; refine Prod.ext ?_ (Prod.ext ?_ ?_) <;> simp only [tr, vec9, lin9_apply, comb_apply, Matrix.cons_val] <;> module)
  --> k5 : K 0 1 0 = K 1 0 0
  have T : ∫ x, ∑ i, fderiv ℝ u.1 x (d9 i) ^ 2 = 3 * K 1 0 0 := by
    let c : Fin 6 → ℝ × ℝ × ℝ := ![(1, 0, 0), (1 / 2, -(1 / 2), 1 / 2), (1 / 2, 1 / 2, 1 / 2), (-(1 / 2), -(1 / 2), 1 / 2), (-(1 / 2), 1 / 2, 1 / 2), (0, 1, 0)]
    have : 3 * K 1 0 0 = (∑ e, K (c e).1 (c e).2.1 (c e).2.2) / 2 := by simp only [Fin.sum_univ_six, c, Matrix.cons_val, k1, k2, k3, k4, k5]; /-> ⊢ 3 * K 1 0 0 = (K 1 0 0 + K 1 0 0 + K 1 0 0 + K 1 0 0 + K 1 0 0 + K 1 0 0) / 2 -/ ring
    rw [this, ← integral_finsetSum _ fun _ _ => iK _ _ _, ← integral_div]
    --> ⊢ … = ∫ (a : X9), (∑ i, ∑ i_1, (fderiv ℝ (↑u) a) (vec9 (c i).1 (c i).2.1 (c i).2.2 i_1) ^ 2) / 2
    congr 1; ext x
    --> x : X9  ⊢ ∑ i, (fderiv ℝ (↑u) x) (d9 i) ^ 2 = (∑ i, ∑ i_1, (fderiv ℝ (↑u) x) … ^ 2) / 2
    rw [Fintype.sum_prod_type_right, Finset.sum_comm (γ := Fin 6), Finset.sum_div]
    --> ⊢ ∑ y, ∑ x_1, (fderiv ℝ (↑u) x) (d9 (x_1, y)) ^ 2 = ∑ i, (∑ x_1, (fderiv ℝ (↑u) x) (vec9 (c x_1).1 (c x_1).2.1 (c x_1).2.2 i) ^ 2) / 2
    refine Finset.sum_congr rfl fun i _ => ?_
    --> i : Fin 3;  x✝ : i ∈ Finset.univ  ⊢ ∑ x_1, (fderiv ℝ (↑u) x) (d9 (x_1, i)) ^ 2 = …
    obtain ⟨p, q, r, e⟩ := vec9_lin (fderiv ℝ u.1 x) i
    --> p q r : ℝ;  e : ∀ (a b c : ℝ), (fderiv ℝ (↑u) x) (vec9 a b c i) = a * p + b * q + c * r
    simp only [Fin.sum_univ_six, Fin.sum_univ_three, c, d9, Matrix.cons_val, e]; /-> ⊢ (1 * p + 0 * q + 0 * r) ^ 2 + (0 * p + 1 * q + 0 * r) ^ 2 + (0 * p + 0 * q + hh * r) ^ 2 = ((1 * p + 0 * q + 0 * r) ^ 2 + (1 / 2 * p + -(1 / 2) * q + 1 / 2 * r) ^ 2 + (1 / 2 * p + 1 / 2 * q + 1 / 2 * r) ^ 2 + (-(1 / 2) * p + -(1 / 2) * q + 1 / 2 * r) ^ 2 + (-(1 / 2) * p + 1 / 2 * q + 1 / 2 * r) ^ 2 + (0 * p + 1 * q + 0 * r) ^ 2) / 2 -/ linear_combination r ^ 2 * hh_sq
  refine ⟨fun x => ∑ i, fderiv ℝ u.1 x (vec9 1 0 0 i) ^ 2 + (a * (‖ed 0 x‖⁻¹ * (u.1 x * u.1 x)) + b * (u.1 x * u.1 x)),
    (iK _ _ _).add (((iV 0).const_mul a).add (iN.const_mul b)), ?_, fun x => by simp only [ed_zero]; /-> x : X9  ⊢ … + (a * (‖x.1‖⁻¹ * (↑u x * ↑u x)) + b * (↑u x * ↑u x)) = ∑ i, (fderiv ℝ (↑u) x) (vec9 1 0 0 i) ^ 2 + (a * ‖x.1‖⁻¹ + b) * (↑u x * ↑u x) -/ ring⟩
  --> ⊢ ((form Z9 d9 (a / 2) (3 * b)) u) u = 3 * ∫ (x : X9), (fun x => … + (a * (‖(ed 0) x‖⁻¹ * (↑u x * ↑u x)) + b * (↑u x * ↑u x))) x
  rw [integral_add (iK _ _ _) (by exact ((iV 0).const_mul a).add (iN.const_mul b)), integral_add ((iV 0).const_mul a) (iN.const_mul b),
    form_shift Z9 d9 _ _ 0 0, ip_apply, ipw_apply, form_apply, integral_const_mul, integral_const_mul]
  --> ⊢ ((∫ (x : X9), dens Z9 d9 0 0 (↑u) (↑u) x) + (a / 2 - 0) * ∫ (x : X9), Z9.w x * (↑u x * ↑u x)) + (3 * b - 0) * ∫ (x : X9), ↑u x * ↑u x = 3 * ((∫ (a : X9), ∑ i, (fderiv ℝ (↑u) a) (vec9 1 0 0 i) ^ 2) + ((a * ∫ (a : X9), ‖(ed 0) a‖⁻¹ * (↑u a * ↑u a)) + b * ∫ (a : X9), ↑u a * ↑u a))
  simp only [Z9w, Finset.sum_mul, dens, zero_mul, add_zero]
  --> ⊢ ((∫ (x : X9), ∑ i, (fderiv ℝ (↑u) x) (d9 i) * (fderiv ℝ (↑u) x) (d9 i)) + (a / 2 - 0) * ∫ (x : X9), ∑ i, ‖(ed i) x‖⁻¹ * (↑u x * ↑u x)) + … = 3 * (… + (… + b * ∫ (x : X9), ↑u x * ↑u x))
  rw [integral_finsetSum _ fun e _ => iV e]; simp only [V]; simp only [← sq, T, Fin.sum_univ_six, K]; /-> ⊢ (3 * ∫ (x : X9), ∑ i, (fderiv ℝ (↑u) x) (vec9 1 0 0 i) ^ 2) + (a / 2 - 0) * ((((((∫ (x : X9), ‖x.1‖⁻¹ * ↑u x ^ 2) + ∫ (x : X9), ‖x.1‖⁻¹ * ↑u x ^ 2) + ∫ (x : X9), ‖x.1‖⁻¹ * ↑u x ^ 2) + ∫ (x : X9), ‖x.1‖⁻¹ * ↑u x ^ 2) + ∫ (x : X9), ‖x.1‖⁻¹ * ↑u x ^ 2) + ∫ (x : X9), ‖x.1‖⁻¹ * ↑u x ^ 2) + (3 * b - 0) * ∫ (x : X9), ↑u x ^ 2 = 3 * (… + ((a * ∫ (x : X9), ‖x.1‖⁻¹ * ↑u x ^ 2) + b * ∫ (x : X9), ↑u x ^ 2)) -/ ring

lemma l2_fibre {f : X9 → ℝ} (m : Measurable f) (h : MemLp f 2 volume) : ∀ᵐ y : E × E, MemLp (fun x => f (x, y)) 2 volume := by
  filter_upwards [Integrable.prod_left_ae (μ := volume) (ν := volume) h.integrable_sq] with y hy
  --> y : E × E;  hy : Integrable (fun x => f (x, y) ^ 2) volume
  exact (memLp_two_iff_integrable_sq (Measurable.aestronglyMeasurable (by fun_prop))).2 hy
lemma fibre (u : H1 Z9) (h : Fermi u.1) : ∀ᵐ y : E × E, IsH1 Z3 (fun x => u.1 (x, y)) ∧
    ∀ᵐ x : E, ∀ i, fderiv ℝ (fun x => u.1 (x, y)) x (ee i) = fderiv ℝ u.1 (x, y) (vec9 1 0 0 i) := by
  have m := (isH1 u).meas
  --> m : Measurable ↑u
  filter_upwards [l2_fibre m (isH1 u).l2, l2_fibre (Z9.meas.mul m) (isH1 u).l2w, ae_off_line (μ := volume) (.fst ℝ E E) Prod.fst_surjective 0,
    ae_all_iff.2 fun i => l2_fibre (measurable_fderiv_apply_const ℝ u.1 _) ((isH1 u).l2d (vec9 1 0 0 i))] with y h1 h2 h3 h4
  --> y : E × E;  h1 : MemLp (fun x => ↑u (x, y)) 2 volume
  --> h2 : MemLp (fun x => (Z9.w * ↑u) (x, y)) 2 volume
  --> h3 : ∀ (t : ℝ), (ContinuousLinearMap.fst ℝ E E) y ≠ t • 0
  --> h4 : ∀ (i : Fin 3), MemLp (fun x => (fderiv ℝ ↑u (x, y)) (vec9 1 0 0 i)) 2 volume
  have good (v : E) : ∀ᵐ x : E, ∀ e, ∀ t : ℝ, ed e (x + t • v, y) ≠ 0 := by
    refine ae_all_iff.2 fun e => ?_
    --> e : Fin 6  ⊢ ∀ᵐ (a : E), ∀ (t : ℝ), (ed e) (a + t • v, y) ≠ 0
    by_cases he : e = 3
    --> he : e = 3
    · exact .of_forall fun x t => by simpa [he, ed, wv, comb_apply] using h3 0
    --> he : ¬e = 3
    have : wv e 0 ≠ 0 := by fin_cases e <;> simp [wv] at he ⊢
    filter_upwards [ae_line (μ := volume) (wv e 0 • .id ℝ E) (fun v => ⟨(wv e 0)⁻¹ • v, by simp [smul_smul, this]⟩) (-(wv e 1 • y.1 + wv e 2 • y.2)) v] with x hx t e
    --> he : ¬e✝ = 3;  this : wv e✝ 0 ≠ 0;  x : E
    --> hx : ∀ (t : ℝ), (wv e✝ 0 • ContinuousLinearMap.id ℝ E) (x + t • v) ≠ -(wv e✝ 1 • y.1 + wv e✝ 2 • y.2)
    --> t : ℝ;  e : (ed e✝) (x + t • v, y) = 0  ⊢ False
    rw [ed, comb_apply, add_assoc] at e
    --> e : wv e✝ 0 • (x + t • v, y).1 + (wv e✝ 1 • (x + t • v, y).2.1 + wv e✝ 2 • (x + t • v, y).2.2) = 0
    exact hx t (eq_neg_of_add_eq_zero_left e)
  have D (x) (hx : (x, y) ∈ Z9.S) := (h.diff _ hx).hasFDerivAt.comp x (hasFDerivAt_prodMk_left (𝕜 := ℝ) x y)
  --> D : ∀ (x : E), (x, y) ∈ Z9.S → HasFDerivAt (↑u ∘ fun e => (e, y)) (fderiv ℝ ↑u (x, y) ∘SL ContinuousLinearMap.inl ℝ E (E × E)) x
  have e : ∀ᵐ x : E, ∀ i, fderiv ℝ (fun x => u.1 (x, y)) x (ee i) = fderiv ℝ u.1 (x, y) (vec9 1 0 0 i) := by
    filter_upwards [good 0] with x hx i
    --> x : E;  hx : ∀ (e : Fin 6) (t : ℝ), (ed e) (x + t • 0, y) ≠ 0;  i : Fin 3
    erw [(D x fun e => by simpa using hx e 0).fderiv]; simp [vec9]; /-> ⊢ (fderiv ℝ ↑u (x, y)) (ee i, 0) = (fderiv ℝ ↑u (x, y)) (ee i, 0, 0) -/ rfl
  refine ⟨⟨by fun_prop, fun v => (good v).mono fun x hx t => (D _ fun e => hx e t).differentiableAt, h1, ?_, fun v => ?_⟩, e⟩
  --> ⊢ MemLp (fun x => Z3.w x * ↑u (x, y)) 2 volume
  · refine h2.mono (Measurable.aestronglyMeasurable (by simp only [Z3w]; fun_prop)) (.of_forall fun x => ?_)
    --> x : E  ⊢ ‖Z3.w x * ↑u (x, y)‖ ≤ ‖(Z9.w * ↑u) (x, y)‖
    simp only [Pi.mul_apply, norm_mul, Real.norm_of_nonneg (Sing.pos _ _)]; gcongr; /-> ⊢ Z3.w x ≤ Z9.w (x, y) -/ simpa [ed_zero, Z3w] using le_Z9w 0 (x, y)
  --> v : E  ⊢ MemLp (fun x => (fderiv ℝ (fun x => ↑u (x, y)) x) v) 2 volume
  · refine (memLp_finsetSum Finset.univ fun i _ => (h4 i).const_mul (v i)).ae_eq ?_
    --> ⊢ (fun a => ∑ i, v.ofLp i * (fderiv ℝ ↑u (a, y)) (vec9 1 0 0 i)) =ᵐ[volume] fun x => (fderiv ℝ (fun x => ↑u (x, y)) x) v
    filter_upwards [e] with x hx
    --> x : E
    --> hx : ∀ (i : Fin 3), (fderiv ℝ (fun x => ↑u (x, y)) x) (ee i) = (fderiv ℝ ↑u (x, y)) (vec9 1 0 0 i)
    --> ⊢ ∑ i, v.ofLp i * (fderiv ℝ ↑u (x, y)) (vec9 1 0 0 i) = (fderiv ℝ (fun x => ↑u (x, y)) x) v
    simp only [← hx, ← smul_eq_mul, ← map_smul, ← map_sum]; congr 1; ext i; /-> i : Fin 3  ⊢ (∑ x, v.ofLp x • ee x).ofLp i = v.ofLp i -/ fin_cases i <;> simp [ee, Fin.sum_univ_three]
end WD
end

/-! The spectral gap: there is at most one low state, and its parity is odd. -/
noncomputable section
open MeasureTheory Filter Topology MvPolynomial
namespace WD
variable (κ : ℝ)
def xi (i : Fin 3 × Fin 3) : X9 →L[ℝ] ℝ := (EuclideanSpace.proj i.2).comp (comb (![![κ, 0, 0], ![0, κ, 0], ![0, 0, 2 * hh * κ]] i.1))
lemma xi_apply (a i) (x : X9) : xi κ (a, i) x = ![κ * x.1 i, κ * x.2.1 i, 2 * hh * κ * x.2.2 i] a := by
  fin_cases a <;> simp [xi, comb_apply]
def ev (x : X9) : Pol →ₐ[ℝ] ℝ := aeval fun i => xi κ i x
def gam (x : X9) : ℝ := Real.exp (∑ i, -(1 / 4) * (xi κ i x * xi κ i x))
lemma gam_eq (x : X9) : gam κ x = Real.exp (-(κ ^ 2 / 4) * (‖x.1‖ ^ 2 + ‖x.2.1‖ ^ 2 + 2 * ‖x.2.2‖ ^ 2)) := by
  simp only [gam, Fintype.sum_prod_type, Fin.sum_univ_three, xi_apply, Matrix.cons_val, norm_sq3]; congr 1
  linear_combination -κ ^ 2 * (x.2.2 0 ^ 2 + x.2.2 1 ^ 2 + x.2.2 2 ^ 2) * hh_sq
def wf : Pol →ₗ[ℝ] X9 → ℝ := LinearMap.pi fun x => gam κ x • (ev κ x).toLinearMap
lemma wf_apply (p x) : wf κ p x = ev κ x p * gam κ x := mul_comm _ _
lemma ev_gr (p) : Gr Z9.w 0 fun x => ev κ x p := by
  induction p using MvPolynomial.induction_on with
  --> a : ℝ  ⊢ Gr Z9.w 0 fun x => (ev κ x) (C a)
  | C a => simpa using Gr.const a
  --> p q : MvPolynomial (Fin 3 × Fin 3) ℝ;  a : Gr Z9.w 0 fun x => (ev κ x) p
  --> b : Gr Z9.w 0 fun x => (ev κ x) q  ⊢ Gr Z9.w 0 fun x => (ev κ x) (p + q)
  | add p q a b => simpa using a.add b
  --> p : MvPolynomial (Fin 3 × Fin 3) ℝ;  k : Fin 3 × Fin 3;  h : Gr Z9.w 0 fun x => (ev κ x) p
  --> ⊢ Gr Z9.w 0 fun x => (ev κ x) (p * X k)
  | mul_X p k h => simpa [ev] using h.mul0 (.lin (xi κ k))
def lag (k j : ℕ) : ℝ := if k = 0 then (if j = 0 then 1 else 0) else if k = 1 then (if j = 0 then -5 else if j = 1 then 1 else 0)
  else if k = 2 then (if j = 0 then 35 else if j = 1 then -14 else if j = 2 then 1 else 0)
  else if j = 0 then -315 else if j = 1 then 189 else if j = 2 then -27 else 1
/-- The radial coefficients of the oscillator's p waves. -/
def osc (k i : ℕ) : ℝ := ∑ j ∈ Finset.range 4, if i = 2 * j + 1 then lag k j * κ ^ (2 * j + 1) else 0
def rho : Pol := X (0, 0) * X (0, 0) + X (0, 1) * X (0, 1) + X (0, 2) * X (0, 2)
def gp (k : ℕ) (i : Fin 3) : Pol := ∑ j ∈ Finset.range 4, lag k j • (X (0, i) * rho ^ j)
lemma gp_Nx (k) (hk : k < 4) (i) : Nx (gp k i) = (2 * k + 1 : ℝ) • gp k i := by
  have d (i) : pderiv (0, i) rho = X (0, i) + X (0, i) := by fin_cases i <;> simp [rho]
  have e (j : ℕ) (hj : j < 4) : Nx (X (0, i) * rho ^ j) = (2 * j + 1 : ℝ) • (X (0, i) * rho ^ j) - (2 * j * (2 * j + 3) : ℝ) • (X (0, i) * rho ^ (j - 1)) := by
    interval_cases j <;> simp only [Nx, cr_apply, pow_succ, pow_zero, one_mul, mul_one, pderiv_mul, map_add, d, pd_X, pderiv_C] <;>
      fin_cases i <;> simp [Fin.sum_univ_three, smul_eq_C_mul, map_ofNat] <;> unfold rho <;> ring
  have l : Nx (gp k i) = ∑ j ∈ Finset.range 4, lag k j • Nx (X (0, i) * rho ^ j) := by
    simp only [Nx, gp, map_sum, Derivation.map_smul, map_smul, Finset.smul_sum]; /-> ⊢ ∑ x, ∑ x_1 ∈ Finset.range 4, lag k x_1 • (cr (0, x)) ((pderiv (0, x)) (X (0, i) * rho ^ x_1)) = ∑ j ∈ Finset.range 4, ∑ x, lag k j • (cr (0, x)) ((pderiv (0, x)) (X (0, i) * rho ^ j)) -/ exact Finset.sum_comm
  rw [l, Finset.sum_congr rfl fun j hj => by rw [e j (Finset.mem_range.1 hj)]]
  --> ⊢ ∑ j ∈ Finset.range 4, lag k j • ((2 * ↑j + 1) • (X (0, i) * rho ^ j) - (2 * ↑j * (2 * ↑j + 3)) • (X (0, i) * rho ^ (j - 1))) = (2 * ↑k + 1) • gp k i
  interval_cases k <;> simp [gp, Finset.sum_range_succ, lag] <;> module
def Spect : Subalgebra ℝ Pol := Algebra.adjoin ℝ {p | ∃ a i, a ≠ 0 ∧ p = X (a, i)}
lemma spect {p} (h : p ∈ Spect) : (∀ i, pderiv (0, i) p = 0) ∧ ∀ x y, ev κ (x, y) p = ev κ (0, y) p := by
  induction h using Algebra.adjoin_induction with
  --> h : p ∈ {p | ∃ a i, a ≠ 0 ∧ p = X (a, i)}
  | mem p h => obtain ⟨a, i, h, rfl⟩ := h; /-> a i : Fin 3;  h : a ≠ 0  ⊢ (∀ (i_1 : Fin 3), (pderiv (0, i_1)) (X (a, i)) = 0) ∧ ∀ (x : E) (y : E × E), (ev κ (x, y)) (X (a, i)) = (ev κ (0, y)) (X (a, i)) -/ fin_cases a <;> simp [ev, xi_apply] at h ⊢
  --> r : ℝ
  --> ⊢ (∀ (i : Fin 3), (pderiv (0, i)) ((algebraMap ℝ Pol) r) = 0) ∧ ∀ (x : E) (y : E × E), (ev κ (x, y)) ((algebraMap ℝ Pol) r) = (ev κ (0, y)) ((algebraMap ℝ Pol) r)
  | algebraMap r => simp
  --> q : Pol;  hx✝ : p ∈ Algebra.adjoin ℝ {p | ∃ a i, a ≠ 0 ∧ p = X (a, i)}
  --> hy✝ : q ∈ Algebra.adjoin ℝ {p | ∃ a i, a ≠ 0 ∧ p = X (a, i)}
  --> a : (∀ (i : Fin 3), (pderiv (0, i)) p = 0) ∧ ∀ (x : E) (y : E × E), (ev κ (x, y)) p = (ev κ (0, y)) p
  --> b : (∀ (i : Fin 3), (pderiv (0, i)) q = 0) ∧ ∀ (x : E) (y : E × E), (ev κ (x, y)) q = (ev κ (0, y)) q
  --> ⊢ (∀ (i : Fin 3), (pderiv (0, i)) (p + q) = 0) ∧ ∀ (x : E) (y : E × E), (ev κ (x, y)) (p + q) = (ev κ (0, y)) (p + q)
  | add p q _ _ a b => exact ⟨by simp [a.1, b.1], fun x y => by simp [a.2 x, b.2 x]⟩
  --> q : Pol;  hx✝ : p ∈ Algebra.adjoin ℝ {p | ∃ a i, a ≠ 0 ∧ p = X (a, i)}
  --> hy✝ : q ∈ Algebra.adjoin ℝ {p | ∃ a i, a ≠ 0 ∧ p = X (a, i)}
  --> a : (∀ (i : Fin 3), (pderiv (0, i)) p = 0) ∧ ∀ (x : E) (y : E × E), (ev κ (x, y)) p = (ev κ (0, y)) p
  --> b : (∀ (i : Fin 3), (pderiv (0, i)) q = 0) ∧ ∀ (x : E) (y : E × E), (ev κ (x, y)) q = (ev κ (0, y)) q
  --> ⊢ (∀ (i : Fin 3), (pderiv (0, i)) (p * q) = 0) ∧ ∀ (x : E) (y : E × E), (ev κ (x, y)) (p * q) = (ev κ (0, y)) (p * q)
  | mul p q _ _ a b => exact ⟨by simp [a.1, b.1], fun x y => by simp [a.2 x, b.2 x]⟩
lemma wf_gp {n : ℕ} (hn : 8 ≤ n) (k i) {p} (h : p ∈ Spect) (x : X9) : wf κ (gp k i * p) x = pw (κ ^ 2 / 4) n (osc κ k) i x.1 * wf κ p (0, x.2) := by
  obtain ⟨x, y⟩ := x
  --> x : E;  y : E × E
  --> ⊢ (wf κ) (gp k i * p) (x, y) = pw (κ ^ 2 / 4) n (osc κ k) i (x, y).1 * (wf κ) p (0, (x, y).2)
  have r : ev κ (x, y) rho = (κ * ‖x‖) ^ 2 := by simp [rho, ev, xi_apply, mul_pow, norm_sq3]; /-> ⊢ κ * x.ofLp 0 * (κ * x.ofLp 0) + κ * x.ofLp 1 * (κ * x.ofLp 1) + κ * x.ofLp 2 * (κ * x.ofLp 2) = κ ^ 2 * (x.ofLp 0 ^ 2 + x.ofLp 1 ^ 2 + x.ofLp 2 ^ 2) -/ ring
  have e : ev κ (x, y) (X (0, i)) = κ * x i := by simp [ev, xi_apply]
  have g : gam κ (x, y) = Real.exp (-(κ ^ 2 / 4) * ‖x‖ ^ 2) * gam κ (0, y) := by simp only [gam_eq, ← Real.exp_add, norm_zero]; /-> ⊢ Real.exp (-(κ ^ 2 / 4) * (‖x‖ ^ 2 + ‖y.1‖ ^ 2 + 2 * ‖y.2‖ ^ 2)) = Real.exp (-(κ ^ 2 / 4) * ‖x‖ ^ 2 + -(κ ^ 2 / 4) * (0 ^ 2 + ‖y.1‖ ^ 2 + 2 * ‖y.2‖ ^ 2)) -/ ring_nf
  have : ev κ (x, y) (gp k i) = x i * ‖x‖⁻¹ * pol n (osc κ k) ‖x‖ := by
    simp only [gp, map_sum, map_smul, map_mul, map_pow, r, e, pol, osc, Finset.sum_mul]
    --> ⊢ ∑ x_1 ∈ Finset.range 4, lag k x_1 • (κ * x.ofLp i * ((κ * ‖x‖) ^ 2) ^ x_1) = x.ofLp i * ‖x‖⁻¹ * ∑ i ∈ Finset.range n, ∑ i_1 ∈ Finset.range 4, (if i = 2 * i_1 + 1 then lag k i_1 * κ ^ (2 * i_1 + 1) else 0) * ‖x‖ ^ i
    rw [Finset.sum_comm, Finset.mul_sum]; refine Finset.sum_congr rfl fun j hj => ?_
    --> j : ℕ;  hj : j ∈ Finset.range 4
    --> ⊢ lag k j • (κ * x.ofLp i * ((κ * ‖x‖) ^ 2) ^ j) = x.ofLp i * ‖x‖⁻¹ * ∑ x_1 ∈ Finset.range n, (if x_1 = 2 * j + 1 then lag k j * κ ^ (2 * j + 1) else 0) * ‖x‖ ^ x_1
    have : 2 * j + 1 < n := by have := Finset.mem_range.1 hj; /-> this : j < 4 -/ omega
    by_cases hx : x = 0; /-> hx : x = 0 -/ · simp [hx]
    --> hx : ¬x = 0
    have h0 : ‖x‖ ≠ 0 := norm_ne_zero_iff.2 hx
    simp [this]; field_simp; /-> ⊢ lag k j * κ * x.ofLp i * ‖x‖ * (κ ^ 2 * ‖x‖ ^ 2) ^ j = lag k j * x.ofLp i * κ ^ (2 * j + 1) * ‖x‖ ^ (2 * j + 1) -/ ring
  simp only [wf_apply, map_mul, this, (spect κ h).2 x, g, pw]; /-> ⊢ x.ofLp i * ‖x‖⁻¹ * pol n (osc κ k) ‖x‖ * (ev κ (0, y)) p * (Real.exp (-(κ ^ 2 / 4) * ‖x‖ ^ 2) * gam κ (0, y)) = x.ofLp i * ‖x‖⁻¹ * pol n (osc κ k) ‖x‖ * Real.exp (-(κ ^ 2 / 4) * ‖x‖ ^ 2) * ((ev κ (0, y)) p * gam κ (0, y)) -/ ring
variable {κ} (hκ : 0 < κ)
include hκ
lemma wf_dec (p) : Dec (wf κ p) := by
  rw [funext (wf_apply κ p)]
  --> ⊢ Dec fun x => (ev κ x) p * gam κ x
  refine (ev_gr κ p).dec ⟨by unfold gam; fun_prop, κ ^ 2 / 2, Real.exp (κ ^ 2 / 4), by positivity, fun x => ?_⟩
  --> x : X9  ⊢ |gam κ x| ≤ Real.exp (κ ^ 2 / 4) * Real.exp (-(κ ^ 2 / 2 * ‖x‖))
  rw [gam_eq, Real.abs_exp, ← Real.exp_add, Real.exp_le_exp]
  --> ⊢ -(κ ^ 2 / 4) * (‖x.1‖ ^ 2 + ‖x.2.1‖ ^ 2 + 2 * ‖x.2.2‖ ^ 2) ≤ κ ^ 2 / 4 + -(κ ^ 2 / 2 * ‖x‖)
  have : ‖x‖ ≤ (‖x.1‖ ^ 2 + ‖x.2.1‖ ^ 2 + 2 * ‖x.2.2‖ ^ 2 + 1) / 2 := by
    simp only [norm_prod_le_iff]
    --> ⊢ ‖x.1‖ ≤ … ∧ ‖x.2.1‖ ≤ (‖x.1‖ ^ 2 + ‖x.2.1‖ ^ 2 + 2 * ‖x.2.2‖ ^ 2 + 1) / 2 ∧ ‖x.2.2‖ ≤ (‖x.1‖ ^ 2 + ‖x.2.1‖ ^ 2 + 2 * ‖x.2.2‖ ^ 2 + 1) / 2
    refine ⟨?_, ?_, ?_⟩ <;> nlinarith [sq_nonneg (‖x.1‖ - 1), sq_nonneg (‖x.2.1‖ - 1), sq_nonneg (‖x.2.2‖ - 1), sq_nonneg ‖x.1‖, sq_nonneg ‖x.2.1‖, sq_nonneg ‖x.2.2‖]
  nlinarith [sq_nonneg κ]
lemma pairing {u : X9 → ℝ} (hu : MemLp u 2 volume) : ∃ U : Pol →ₗ[ℝ] ℝ, ∀ p, U p = ∫ x, wf κ p x * u x :=
  ⟨{ toFun := fun p => ∫ x, wf κ p x * u x
     map_add' := fun p q => by simp only [map_add, Pi.add_apply, add_mul]; /-> ⊢ ∫ (x : X9), (wf κ) p x * u x + (wf κ) q x * u x = (∫ (x : X9), (wf κ) p x * u x) + ∫ (x : X9), (wf κ) q x * u x -/ exact integral_add (l2mul (wf_dec hκ p).l2 hu) (l2mul (wf_dec hκ q).l2 hu)
     map_smul' := fun c p => by simp [mul_assoc, integral_const_mul] }, fun _ => rfl⟩

/-- The weight of one oscillator level in the first pair is nearly attained by a polynomial. -/
lemma attained {u : X9 → ℝ} (m : Measurable u) (hu : MemLp u 2 volume) {n : ℕ} (hn : 8 ≤ n) (k) (hk : k < 4) {ν ε : ℝ}
    (eν : ν = area / 3 * bil (κ ^ 2 / 4) n (osc κ k) (osc κ k)) (hν : 0 < ν) (hε : 0 < ε) :
    Integrable (fun y => ∑ i, (∫ x, pw (κ ^ 2 / 4) n (osc κ k) i x * u (x, y)) ^ 2) ∧ ∃ f, Nx f = (2 * k + 1 : ℝ) • f ∧
    (∫ y, ∑ i, (∫ x, pw (κ ^ 2 / 4) n (osc κ k) i x * u (x, y)) ^ 2) / ν - ε ≤ 2 * (∫ x, wf κ f x * u x) - ∫ x, wf κ f x * wf κ f x := by
  have hb : 0 < κ ^ 2 / 4 := by positivity
  have gg (i j) := pw_inner hb n (osc κ k) (osc κ k) i j
  --> gg : ∀ (i j : Fin 3), ∫ (x : E), pw (κ ^ 2 / 4) n (osc κ k) i x * pw (κ ^ 2 / 4) n (osc κ k) j x = if i = j then area / 3 * bil (κ ^ 2 / 4) n (osc κ k) (osc κ k) else 0
  have g2 := pw_l2 hb n (osc κ k)
  --> g2 : ∀ (i : Fin 3), MemLp (pw (κ ^ 2 / 4) n (osc κ k) i) 2 volume
  have gw := @wf_gp κ n hn k
  --> gw : ∀ (i : Fin 3) {p : Pol}, p ∈ Spect → ∀ (x : X9), (wf κ) (gp k i * p) x = pw (κ ^ 2 / 4) n (osc κ k) i x.1 * (wf κ) p (0, x.2)
  rw [← eν] at gg
  --> gg : ∀ (i j : Fin 3), … = if i = j then ν else 0
  generalize pw (κ ^ 2 / 4) n (osc κ k) = g at *
  --> g : Fin 3 → E → ℝ;  gg : ∀ (i j : Fin 3), ∫ (x : E), g i x * g j x = if i = j then ν else 0
  --> g2 : ∀ (i : Fin 3), MemLp (g i) 2 volume
  --> gw : ∀ (i : Fin 3) {p : Pol}, p ∈ Spect → ∀ (x : X9), (wf κ) (gp k i * p) x = g i x.1 * (wf κ) p (0, x.2)
  --> ⊢ Integrable (fun y => ∑ i, (∫ (x : E), g i x * u (x, y)) ^ 2) volume ∧ ∃ f, Nx f = (2 * ↑k + 1) • f ∧ (∫ (y : E × E), ∑ i, (∫ (x : E), g i x * u (x, y)) ^ 2) / ν - ε ≤ …
  have F2 (i) : MemLp (fun y => ∫ x, g i x * u (x, y)) 2 volume := by
    have sm : AEStronglyMeasurable (fun y => ∫ x, g i x * u (x, y)) volume :=
      (AEStronglyMeasurable.prod_swap (μ := volume) (ν := volume) ((g2 i).1.comp_fst.mul hu.1)).integral_prod_right'
    rw [memLp_two_iff_integrable_sq sm]
    --> ⊢ Integrable (fun x => (∫ (x_1 : E), g i x_1 * u (x_1, x)) ^ 2) volume
    refine ((Integrable.integral_prod_right (μ := volume) (ν := volume) (l2mul hu hu)).const_mul ν).mono' (sm.pow 2) ?_
    --> ⊢ ∀ᵐ (a : E × E), ‖(∫ (x : E), g i x * u (x, a)) ^ 2‖ ≤ ν * ∫ (x : E), u (x, a) * u (x, a)
    filter_upwards [l2_fibre m hu] with y hy
    --> y : E × E;  hy : MemLp (fun x => u (x, y)) 2 volume
    --> ⊢ ‖(∫ (x : E), g i x * u (x, y)) ^ 2‖ ≤ ν * ∫ (x : E), u (x, y) * u (x, y)
    simpa [gg] using l2_cs (g2 i) hy
  refine ⟨integrable_finsetSum _ fun i _ => (F2 i).integrable_sq, ?_⟩
  --> ⊢ ∃ f, Nx f = (2 * ↑k + 1) • f ∧ (∫ (y : E × E), ∑ i, (∫ (x : E), g i x * u (x, y)) ^ 2) / ν - ε ≤ (2 * ∫ (x : X9), (wf κ) f x * u x) - ∫ (x : X9), (wf κ) f x * (wf κ) f x
  let T : Spect →ₗ[ℝ] E × E → ℝ := LinearMap.pi fun y => LinearMap.proj (0, y) ∘ₗ wf κ ∘ₗ Spect.val.toLinearMap
  have hT (p : Spect) (y) : wf κ p.1 (0, y) = T p y := rfl
  have nrm (y : E × E) : ‖((0, y) : X9)‖ = ‖y‖ := by rw [Prod.norm_def]; simp only [norm_zero]; /-> ⊢ max 0 ‖y‖ = ‖y‖ -/ exact max_eq_right (norm_nonneg _)
  have Td (p : Spect) : Dec (T p) := by
    obtain ⟨m, c, C, hc, h⟩ := wf_dec hκ p.1
    --> m : Measurable ((wf κ) ↑p);  c C : ℝ;  hc : 0 < c
    --> h : ∀ (x : X9), |(wf κ) (↑p) x| ≤ C * Real.exp (-(c * ‖x‖))
    exact ⟨m.comp measurable_prodMk_left, c, C, hc, fun y => by simpa only [nrm, hT] using h (0, y)⟩
  have ap (i) : ∃ p : Spect, ∫ y, (ν⁻¹ * (∫ x, g i x * u (x, y)) - T p y) ^ 2 < ε / 3 / ν := by
    obtain ⟨m, c, C, hc, h⟩ := Td 1
    --> m : Measurable (T 1);  c C : ℝ;  hc : 0 < c;  h : ∀ (x : E × E), |T 1 x| ≤ C * Real.exp (-(c * ‖x‖))
    refine dense_poly T (fun p => (Td p).l2) (ρ := T 1) (.of_forall fun y => by simp [← hT, wf_apply, gam]) (half_pos hc)
      (Dec.l2 ⟨by fun_prop, c / 2, C, half_pos hc, fun y => ?_⟩) (fun L d => ?_) ((F2 i).const_mul _) (by positivity)
    --> y : E × E  ⊢ |(fun x => T 1 x * Real.exp (c / 2 * ‖x‖)) y| ≤ C * Real.exp (-(c / 2 * ‖y‖))
    · rw [abs_mul, Real.abs_exp]; refine (mul_le_mul_of_nonneg_right (h y) (by positivity)).trans (le_of_eq ?_)
      --> ⊢ C * Real.exp (-(c * ‖y‖)) * Real.exp (c / 2 * ‖y‖) = C * Real.exp (-(c / 2 * ‖y‖))
      rw [mul_assoc, ← Real.exp_add]; /-> ⊢ C * Real.exp (-(c * ‖y‖) + c / 2 * ‖y‖) = C * Real.exp (-(c / 2 * ‖y‖)) -/ ring_nf
    --> L : E × E →L[ℝ] ℝ;  d : ℕ  ⊢ ∃ v, ∀ (x : E × E), T v x = L x ^ d * T 1 x
    have mX (a i) (h : a ≠ 0) : X (a, i) ∈ Spect := Algebra.subset_adjoin ⟨a, i, h, rfl⟩
    refine ⟨⟨(∑ i, ((L (ee i, 0) / κ) • X (1, i) + (L (0, ee i) / (2 * hh * κ)) • X (2, i))) ^ d,
      pow_mem (sum_mem fun i _ => add_mem (Spect.smul_mem (mX _ _ (by decide)) _) (Spect.smul_mem (mX _ _ (by decide)) _)) _⟩, fun y => ?_⟩
    --> y : E × E
    --> ⊢ T ⟨(∑ i, ((L (ee i, 0) / κ) • X (1, i) + (L (0, ee i) / (2 * hh * κ)) • X (2, i))) ^ d, ⋯⟩ y = L y ^ d * T 1 y
    simp only [← hT, wf_apply, map_pow, OneMemClass.coe_one, map_one, one_mul]; congr 2
    --> ⊢ (ev κ (0, y)) (∑ i, ((L (ee i, 0) / κ) • X (1, i) + (L (0, ee i) / (2 * hh * κ)) • X (2, i))) = L y
    have : y = ∑ i, (y.1 i • (ee i, 0) + y.2 i • (0, ee i)) := by ext i <;> fin_cases i <;> simp [ee, Fin.sum_univ_three]
    conv_rhs => rw [this]
    --> ⊢ … = L (∑ i, (y.1.ofLp i • (ee i, 0) + y.2.ofLp i • (0, ee i)))
    simp only [map_sum, map_add, map_smul]; refine Finset.sum_congr rfl fun i _ => ?_
    --> x✝ : i ∈ Finset.univ
    --> ⊢ (L (ee i, 0) / κ) • (ev κ (0, y)) (X (1, i)) + (L (0, ee i) / (2 * hh * κ)) • (ev κ (0, y)) (X (2, i)) = y.1.ofLp i • L (ee i, 0) + y.2.ofLp i • L (0, ee i)
    have h0 : hh ≠ 0 := by unfold hh; positivity
    simp [ev, xi_apply]; /-> ⊢ L (ee i, 0) / κ * (κ * y.1.ofLp i) + L (0, ee i) / (2 * hh * κ) * (2 * hh * κ * y.2.ofLp i) = y.1.ofLp i * L (ee i, 0) + y.2.ofLp i * L (0, ee i) -/ field_simp
  choose φ hφ using ap
  --> φ : Fin 3 → ↥Spect
  --> hφ : ∀ (i : Fin 3), ∫ (y : E × E), ((ν⁻¹ * ∫ (x : E), g i x * u (x, y)) - T (φ i) y) ^ 2 < ε / 3 / ν
  refine ⟨∑ i, gp k i * (φ i).1, ?_, ?_⟩
  --> ⊢ Nx (∑ i, gp k i * ↑(φ i)) = (2 * ↑k + 1) • ∑ i, gp k i * ↑(φ i)
  · simp only [Finset.smul_sum, ← smul_mul_assoc, ← gp_Nx k hk]
    --> ⊢ Nx (∑ i, gp k i * ↑(φ i)) = ∑ x, Nx (gp k x) * ↑(φ x)
    simp only [Nx, map_sum, cr_apply, pderiv_mul, (spect κ (φ _).2).1, mul_zero, add_zero]; simp only [Fin.sum_univ_three]; ring
  --> ⊢ … ≤ (2 * ∫ (x : X9), (wf κ) (∑ i, gp k i * ↑(φ i)) x * u x) - ∫ (x : X9), (wf κ) (∑ i, gp k i * ↑(φ i)) x * (wf κ) (∑ i, gp k i * ↑(φ i)) x
  have W (p) : MemLp (wf κ p) 2 volume := (wf_dec hκ p).l2
  have e1 (i) : ∫ x, wf κ (gp k i * (φ i).1) x * u x = ∫ y, (∫ x, g i x * u (x, y)) * T (φ i) y := by
    refine (integral_prod_symm _ (l2mul (W _) hu)).trans ?_
    --> ⊢ ∫ (y : E × E) (x : E), (wf κ) (gp k i * ↑(φ i)) (x, y) * u (x, y) = …
    simp only [gw i (φ i).2, hT, ← integral_mul_const, mul_right_comm]
  have e2 (i j) : ∫ x, wf κ (gp k i * (φ i).1) x * wf κ (gp k j * (φ j).1) x = (if i = j then ν else 0) * ∫ y, T (φ i) y * T (φ j) y := by
    rw [← gg, ← integral_prod_mul]; congr 1; ext x; simp only [gw _ (φ _).2, hT]; /-> x : X9  ⊢ g i x.1 * T (φ i) x.2 * (g j x.1 * T (φ j) x.2) = g i x.1 * g j x.1 * (T (φ i) x.2 * T (φ j) x.2) -/ ring
  simp only [map_sum, Finset.sum_apply, Finset.sum_mul_sum]; simp only [Finset.sum_mul]
  --> ⊢ … ≤ (2 * ∫ (x : X9), ∑ i, (wf κ) (gp k i * ↑(φ i)) x * u x) - ∫ (x : X9), ∑ i, ∑ j, (wf κ) (gp k i * ↑(φ i)) x * (wf κ) (gp k j * ↑(φ j)) x
  rw [integral_finsetSum _ fun i _ => (F2 i).integrable_sq, integral_finsetSum _ fun i _ => l2mul (W _) hu,
    integral_finsetSum _ fun i _ => integrable_finsetSum _ fun j _ => l2mul (W _) (W _)]
  --> ⊢ (∑ i, ∫ (a : E × E), (∫ (x : E), g i x * u (x, a)) ^ 2) / ν - ε ≤ (2 * ∑ i, ∫ (a : X9), (wf κ) (gp k i * ↑(φ i)) a * u a) - ∑ i, ∫ (a : X9), ∑ i_1, (wf κ) (gp k i * ↑(φ i)) a * (wf κ) (gp k i_1 * ↑(φ i_1)) a
  simp only [integral_finsetSum _ fun j _ => l2mul (W _) (W (gp k j * (φ j).1)), e1, e2, ite_mul, zero_mul, Finset.sum_ite_eq, Finset.mem_univ, if_true]
  --> ⊢ … ≤ (2 * ∑ x, ∫ (y : E × E), (∫ (x_1 : E), g x x_1 * u (x_1, y)) * T (φ x) y) - ∑ x, ν * ∫ (y : E × E), T (φ x) y * T (φ x) y
  have e3 (i) : (∫ y, (∫ x, g i x * u (x, y)) ^ 2) / ν - 2 * (∫ y, (∫ x, g i x * u (x, y)) * T (φ i) y) + ν * ∫ y, T (φ i) y * T (φ i) y < ε / 3 := by
    refine lt_of_eq_of_lt ?_ ((lt_div_iff₀ hν).1 (hφ i))
    --> ⊢ … = (∫ (y : E × E), ((ν⁻¹ * ∫ (x : E), g i x * u (x, y)) - T (φ i) y) ^ 2) * ν
    have a := (F2 i).integrable_sq.div_const ν; have b := (l2mul (F2 i) (Td (φ i)).l2).const_mul 2
    --> a : Integrable (fun x => (∫ (x_1 : E), g i x_1 * u (x_1, x)) ^ 2 / ν) volume
    --> b : Integrable (fun x => 2 * ((∫ (x_1 : E), g i x_1 * u (x_1, x)) * T (φ i) x)) volume
    rw [← integral_div, ← integral_const_mul, ← integral_const_mul, ← integral_sub a b,
      ← integral_add (by exact a.sub b) ((l2mul (Td _).l2 (Td _).l2).const_mul ν), ← integral_mul_const]
    --> ⊢ ∫ (a : E × E), (∫ (x : E), g i x * u (x, a)) ^ 2 / ν - 2 * ((∫ (x : E), g i x * u (x, a)) * T (φ i) a) + ν * (T (φ i) a * T (φ i) a) ∂volume = ∫ (a : E × E), ((ν⁻¹ * ∫ (x : E), g i x * u (x, a)) - T (φ i) a) ^ 2 * ν
    congr 1; ext y; field_simp; /-> y : E × E  ⊢ (∫ (x : E), g i x * u (x, y)) * ((∫ (x : E), g i x * u (x, y)) - ν * 2 * T (φ i) y) + ν ^ 2 * T (φ i) y ^ 2 = ((∫ (x : E), g i x * u (x, y)) - ν * T (φ i) y) ^ 2 -/ ring
  simp only [Fin.sum_univ_three, add_div]; linarith [e3 0, e3 1, e3 2]

omit hκ in
lemma gen_ev (j x p) : ev κ x (sub3 (gen j) p) = ev κ (tr j x) p := by
  rw [← AlgHom.comp_apply]; congr 1; ext ⟨a, i⟩
  --> a i : Fin 3  ⊢ ((ev κ x).comp (sub3 (gen j))) (X (a, i)) = (ev κ ((tr j) x)) (X (a, i))
  have := hh_sq
  --> this : hh * hh = 1 / 2
  fin_cases j <;> fin_cases a <;> simp [sub3, ev, Fin.sum_univ_three, gen, xi_apply, tr, lin9_apply, comb_apply] <;> grind

/-- What the numerics show about one pair. -/
def PairBound (κ z c : ℝ) (n : ℕ) (x : ℕ → ℝ) : Prop := 8 ≤ n ∧ (∀ k, 0 ≤ x k) ∧ (∀ k < 4, 0 < bil (κ ^ 2 / 4) n (osc κ k) (osc κ k)) ∧
  ∀ u : H1 Z3, (∀ x, u.1 (-x) = -u.1 x) → 0 ≤ form Z3 ee (-z) c u u +
    ∑ k ∈ Finset.range 4, x (2 * k + 1) / bil (κ ^ 2 / 4) n (osc κ k) (osc κ k) / (area / 3) * ∑ i, (∫ x, pw (κ ^ 2 / 4) n (osc κ k) i x * u.1 x) ^ 2

theorem gap {z c σ Λ : ℝ} {n : ℕ} {x : ℕ → ℝ} (pb : PairBound κ z c n x) (lev : ∀ n, n ≠ 3 → (-1) ^ n = σ → Level n x Λ) (hΛ : 0 ≤ Λ)
    (u : H1 Z9) (h : Fermi u.1) (par : ∀ x, u.1 (-x) = σ * u.1 x) (orth : σ = -1 → ∫ x, wf κ Phi x * u.1 x = 0) :
    0 ≤ form Z9 d9 (-z / 2) (3 * (c + Λ)) u u := by
  obtain ⟨hn, hx, hν, pb⟩ := pb
  --> hn : 8 ≤ n;  hx : ∀ (k : ℕ), 0 ≤ x k;  hν : ∀ k < 4, 0 < bil (κ ^ 2 / 4) n (osc κ k) (osc κ k)
  --> pb : ∀ (u : ↥(H1 Z3)), (∀ (x : E), ↑u (-x) = -↑u x) → 0 ≤ ((form Z3 ee (-z) c) u) u + ∑ k ∈ Finset.range 4, x (2 * k + 1) / bil (κ ^ 2 / 4) n (osc κ k) (osc κ k) / (area / 3) * ∑ i, (∫ (x : E), pw (κ ^ 2 / 4) n (osc κ k) i x * ↑u x) ^ 2
  have W (p) : MemLp (wf κ p) 2 volume := (wf_dec hκ p).l2
  have u2 := (isH1 u).l2
  --> u2 : MemLp (↑u) 2 volume
  obtain ⟨U, hU⟩ := pairing hκ u2; obtain ⟨Em, hE⟩ := pairing hκ (W 1)
  --> U : Pol →ₗ[ℝ] ℝ;  hU : ∀ (p : Pol), U p = ∫ (x : X9), (wf κ) p x * ↑u x;  Em : Pol →ₗ[ℝ] ℝ
  --> hE : ∀ (p : Pol), Em p = ∫ (x : X9), (wf κ) p x * (wf κ) 1 x
  have EE (p q) : Em (p * q) = ∫ x, wf κ p x * wf κ q x := by rw [hE]; congr 1; ext x; simp only [wf_apply, map_mul, map_one]; /-> lev : ∀ (n : ℕ), n ≠ 3 → (-1) ^ n = σ → Level n x✝ Λ;  hx : ∀ (k : ℕ), 0 ≤ x✝ k;  pb : ∀ (u : ↥(H1 Z3)), (∀ (x : E), ↑u (-x) = -↑u x) → 0 ≤ ((form Z3 ee (-z) c) u) u + ∑ k ∈ Finset.range 4, x✝ (2 * k + 1) / … / (area / 3) * …;  x : X9  ⊢ (ev κ x) p * (ev κ x) q * gam κ x * (1 * gam κ x) = (ev κ x) p * gam κ x * ((ev κ x) q * gam κ x) -/ ring
  have stein (i p) : Em (X i * p) = Em (pderiv i p) := by
    have xd (j) : xi κ j (κ⁻¹ • d9 i) = if i = j then 1 else 0 := by
      obtain ⟨a, i⟩ := i; obtain ⟨b, j⟩ := j
      --> a i b j : Fin 3  ⊢ (xi κ (b, j)) (κ⁻¹ • d9 (a, i)) = if (a, i) = (b, j) then 1 else 0
      have := hh_sq
      --> this : hh * hh = 1 / 2
      rw [map_smul]; by_cases e : i = j <;> fin_cases a <;> fin_cases b <;> simp [xi_apply, d9, vec9, ee, e, Ne.symm, hκ.ne']
      --> e : i = j  ⊢ κ⁻¹ * (2 * hh * κ * hh) = 1
      field_simp; /-> ⊢ 2 * hh ^ 2 = 1 -/ linarith
    have d (p x) : HD (fun x => ev κ x p) (ev κ x (pderiv i p)) x (κ⁻¹ • d9 i) := by
      induction p using MvPolynomial.induction_on with
      --> p : MvPolynomial (Fin 3 × Fin 3) ℝ;  a : ℝ
      --> ⊢ HD (fun x => (ev κ x) (C a)) ((ev κ x) ((pderiv i) (C a))) x (κ⁻¹ • d9 i)
      | C a => simpa using HD.const a
      --> p q : MvPolynomial (Fin 3 × Fin 3) ℝ
      --> a : HD (fun x => (ev κ x) p) ((ev κ x) ((pderiv i) p)) x (κ⁻¹ • d9 i)
      --> b : HD (fun x => (ev κ x) q) ((ev κ x) ((pderiv i) q)) x (κ⁻¹ • d9 i)
      --> ⊢ HD (fun x => (ev κ x) (p + q)) ((ev κ x) ((pderiv i) (p + q))) x (κ⁻¹ • d9 i)
      | add p q a b => simpa using a.add b
      --> p : MvPolynomial (Fin 3 × Fin 3) ℝ;  k : Fin 3 × Fin 3
      --> h : HD (fun x => (ev κ x) p) ((ev κ x) ((pderiv i) p)) x (κ⁻¹ • d9 i)
      --> ⊢ HD (fun x => (ev κ x) (p * X k)) ((ev κ x) ((pderiv i) (p * X k))) x (κ⁻¹ • d9 i)
      | mul_X p k h => simpa only [pderiv_mul, pd_X, map_add, map_mul, xd, ev, aeval_X, aeval_C, Algebra.algebraMap_self, RingHom.id_apply] using h.mul (.lin (xi κ k))
    have dg (x) : HD (gam κ) (gam κ x * (-xi κ i x / 2)) x (κ⁻¹ • d9 i) :=
      ((JS.sum (S := Set.univ) Finset.univ fun j => (JS.const (-(1 / 4))).mul ((JS.lin (xi κ j)).mul (.lin (xi κ j)))).exp x trivial).1.cast (by
        --> lev : ∀ (n : ℕ), n ≠ 3 → (-1) ^ n = σ → Level n x✝ Λ;  hx : ∀ (k : ℕ), 0 ≤ x✝ k
        --> pb : ∀ (u : ↥(H1 Z3)), (∀ (x : E), ↑u (-x) = -↑u x) → 0 ≤ ((form Z3 ee (-z) c) u) u + ∑ k ∈ Finset.range 4, x✝ (2 * k + 1) / … / (area / 3) * …
        --> x : X9
        --> ⊢ (fun x => Real.exp (∑ i, -(1 / 4) * ((xi κ i) x * (xi κ i) x)) * ∑ i_1, (0 * ((xi κ i_1) x * (xi κ i_1) x) + -(1 / 4) * ((xi κ i_1) (κ⁻¹ • d9 i) * (xi κ i_1) x + (xi κ i_1) x * (xi κ i_1) (κ⁻¹ • d9 i)))) x = gam κ x * (-(xi κ i) x / 2)
        simp only [xd]; congr 1; simp [mul_add, Finset.sum_add_distrib]; /-> ⊢ -(4⁻¹ * (xi κ i) x) + -(4⁻¹ * (xi κ i) x) = -(xi κ i) x / 2 -/ ring)
    symm; rw [← sub_eq_zero, ← map_sub, hE]
    --> ⊢ ∫ (x : X9), (wf κ) ((pderiv i) p - X i * p) x * (wf κ) 1 x = 0
    refine ibp (v := κ⁻¹ • d9 i) (.of_forall fun x t => ?_) (l2mul (W p) (W 1)) (l2mul (W _) (W 1)) ((wf_dec hκ _).1.mul (wf_dec hκ _).1)
    --> lev : ∀ (n : ℕ), n ≠ 3 → (-1) ^ n = σ → Level n x✝ Λ;  hx : ∀ (k : ℕ), 0 ≤ x✝ k
    --> pb : ∀ (u : ↥(H1 Z3)), (∀ (x : E), ↑u (-x) = -↑u x) → 0 ≤ ((form Z3 ee (-z) c) u) u + ∑ k ∈ Finset.range 4, x✝ (2 * k + 1) / … / (area / 3) * …
    --> x : X9;  t : ℝ
    --> ⊢ HD (fun x => (wf κ) p x * (wf κ) 1 x) ((wf κ) ((pderiv i) p - X i * p) (x + t • κ⁻¹ • d9 i) * (wf κ) 1 (x + t • κ⁻¹ • d9 i)) (x + t • κ⁻¹ • d9 i) (κ⁻¹ • d9 i)
    generalize x + t • κ⁻¹ • d9 i = y
    --> y : X9
    --> ⊢ HD (fun x => (wf κ) p x * (wf κ) 1 x) ((wf κ) ((pderiv i) p - X i * p) y * (wf κ) 1 y) y (κ⁻¹ • d9 i)
    simp only [wf_apply, map_one, one_mul]
    --> ⊢ HD (fun x => (ev κ x) p * gam κ x * gam κ x) ((ev κ y) ((pderiv i) p - X i * p) * gam κ y * gam κ y) y (κ⁻¹ • d9 i)
    exact (((d p y).mul (dg y)).mul (dg y)).cast (by simp [ev]; /-> ⊢ ((eval fun i => (xi κ i) y) ((pderiv i) p) * gam κ y + (eval fun i => (xi κ i) y) p * (gam κ y * (-(xi κ i) y / 2))) * gam κ y + (eval fun i => (xi κ i) y) p * gam κ y * (gam κ y * (-(xi κ i) y / 2)) = ((eval fun i => (xi κ i) y) ((pderiv i) p) - (xi κ i) y * (eval fun i => (xi κ i) y) p) * gam κ y * gam κ y -/ ring)
  have inv {g s} (T : X9 →L[ℝ] X9) (hT : Function.Involutive T) (e : ∀ x p, ev κ x (sub3 g p) = ev κ (T x) p) (e2 : ∀ x, gam κ (T x) = gam κ x)
      (e3 : ∀ x, u.1 (T x) = s * u.1 x) : Inv Em U g s := by
    constructor <;> intros
    --> p✝ q✝ : Pol  ⊢ Em (p✝ * (sub3 g) q✝) = Em ((sub3 g) p✝ * q✝)
    · rw [EE, EE, ← inv_int hT]; /-> ⊢ ∫ (x : X9), (wf κ) p✝ (T x) * (wf κ) ((sub3 g) q✝) (T x) = ∫ (x : X9), (wf κ) ((sub3 g) p✝) x * (wf κ) q✝ x -/ simp only [wf_apply, e, e2, hT _]
    --> p✝ : Pol  ⊢ U ((sub3 g) p✝) = s * U p✝
    · rw [hU, hU, ← inv_int hT, ← integral_const_mul]; /-> ⊢ ∫ (x : X9), (wf κ) ((sub3 g) p✝) (T x) * ↑u (T x) = ∫ (a : X9), s * ((wf κ) p✝ a * ↑u a) -/ simp only [wf_apply, e, e2, e3, hT _, mul_left_comm]
  have F := fock stein (U := U) (N := ip Z9 u u) (σ := σ) (fun p s => ?_) ?_ (fun j => inv _ (tr_inv j) (gen_ev j) (fun x => ?_) (h.anti j))
    (inv (-.id ℝ X9) (fun x => by simp) (fun x p => ?_) (fun x => by simp [gam_eq]) par) (by rwa [hU]) lev hΛ hx
  rotate_left
  --> p : Pol;  s : ℝ  ⊢ 0 ≤ Em (p * p) + 2 * s * U p + s ^ 2 * ((ip Z9) u) u
  · have a := l2mul (W p) (W p); have b := (l2mul (W p) u2).const_mul (2 * s)
    --> a : Integrable (fun x => (wf κ) p x * (wf κ) p x) volume
    --> b : Integrable (fun x => 2 * s * ((wf κ) p x * ↑u x)) volume
    rw [EE, hU, ip_apply, ← integral_const_mul, ← integral_const_mul, ← integral_add a b, ← integral_add (by exact a.add b) ((l2mul u2 u2).const_mul _)]
    --> ⊢ 0 ≤ ∫ (a : X9), (wf κ) p a * (wf κ) p a + 2 * s * ((wf κ) p a * ↑u a) + s ^ 2 * (↑u a * ↑u a)
    exact integral_nonneg fun x => (sq_nonneg (wf κ p x + s * u.1 x)).trans (le_of_eq (by ring))
  --> ⊢ 0 < Em 1
  · have := l2mul (W 1) (W 1)
    --> this : Integrable (fun x => (wf κ) 1 x * (wf κ) 1 x) volume
    rw [hE]; simp only [wf_apply, map_one, one_mul, gam, ← Real.exp_add] at this ⊢; /-> this : Integrable (fun x => Real.exp (∑ i, -(1 / 4) * ((xi κ i) x * (xi κ i) x) + ∑ i, -(1 / 4) * ((xi κ i) x * (xi κ i) x))) volume  ⊢ 0 < ∫ (x : X9), Real.exp (∑ i, -(1 / 4) * ((xi κ i) x * (xi κ i) x) + ∑ i, -(1 / 4) * ((xi κ i) x * (xi κ i) x)) -/ exact integral_exp_pos this
  --> lev : ∀ (n : ℕ), n ≠ 3 → (-1) ^ n = σ → Level n x✝ Λ;  hx : ∀ (k : ℕ), 0 ≤ x✝ k
  --> pb : ∀ (u : ↥(H1 Z3)), (∀ (x : E), ↑u (-x) = -↑u x) → 0 ≤ ((form Z3 ee (-z) c) u) u + ∑ k ∈ Finset.range 4, x✝ (2 * k + 1) / … / (area / 3) * …
  --> j : Fin 3;  x : X9  ⊢ gam κ ((tr j) x) = gam κ x
  · simp only [gam_eq, norm_sq3]; congr 2; fin_cases j <;> simp [tr, lin9_apply, comb_apply]; ring
  --> lev : ∀ (n : ℕ), n ≠ 3 → (-1) ^ n = σ → Level n x✝ Λ;  hx : ∀ (k : ℕ), 0 ≤ x✝ k
  --> pb : ∀ (u : ↥(H1 Z3)), (∀ (x : E), ↑u (-x) = -↑u x) → 0 ≤ ((form Z3 ee (-z) c) u) u + ∑ k ∈ Finset.range 4, x✝ (2 * k + 1) / … / (area / 3) * …
  --> x : X9;  p : Pol  ⊢ (ev κ x) ((sub3 (-1)) p) = (ev κ ((-ContinuousLinearMap.id ℝ X9) x)) p
  · rw [← AlgHom.comp_apply]; congr 1; ext ⟨a, i⟩; /-> a i : Fin 3  ⊢ ((ev κ x).comp (sub3 (-1))) (X (a, i)) = (ev κ ((-ContinuousLinearMap.id ℝ X9) x)) (X (a, i)) -/ simp [sub3, ev, Matrix.one_apply]
  --> F : ∀ (f : ℕ → Pol), (∀ k < 4, Nx (f k) = (2 * ↑k + 1) • f k) → ∑ k ∈ Finset.range 4, x (2 * k + 1) * (2 * U (f k) - Em (f k * f k)) ≤ Λ * ((ip Z9) u) u
  have ha : 0 < area / 3 := by linarith [area_pos]
  have At (k hk) {ε} := attained hκ (isH1 u).meas u2 hn k hk (ε := ε) rfl (mul_pos ha (hν k hk))
  --> At : ∀ k < 4, ∀ {ε : ℝ}, 0 < ε → Integrable (fun y => ∑ i, (∫ (x : E), pw (κ ^ 2 / 4) n (osc κ k) i x * ↑u (x, y)) ^ 2) volume ∧ ∃ f, Nx f = (2 * ↑k + 1) • f ∧ (∫ (y : E × E), ∑ i, (∫ (x : E), pw (κ ^ 2 / 4) n (osc κ k) i x * ↑u (x, y)) ^ 2) / (area / 3 * bil (κ ^ 2 / 4) n (osc κ k) (osc κ k)) - ε ≤ (2 * ∫ (x : X9), (wf κ) f x * ↑u x) - ∫ (x : X9), (wf κ) f x * (wf κ) f x
  have iP (k) (hk : k ∈ Finset.range 4) := (At k (Finset.mem_range.1 hk) one_pos).1.const_mul (x (2 * k + 1) / bil (κ ^ 2 / 4) n (osc κ k) (osc κ k) / (area / 3))
  --> iP : ∀ k ∈ Finset.range 4, Integrable (fun x_1 => x (2 * k + 1) / bil (κ ^ 2 / 4) n (osc κ k) (osc κ k) / (area / 3) * ∑ i, (∫ (x : E), pw (κ ^ 2 / 4) n (osc κ k) i x * ↑u (x, x_1)) ^ 2) volume
  obtain ⟨f, fi, f1, f2⟩ := hall_post u h (-z) c
  --> f : X9 → ℝ;  fi : Integrable f volume;  f1 : ((form Z9 d9 (-z / 2) (3 * c)) u) u = 3 * ∫ (x : X9), f x
  --> f2 : ∀ (x : X9), f x = ∑ i, (fderiv ℝ (↑u) x) (vec9 1 0 0 i) ^ 2 + (-z * ‖x.1‖⁻¹ + c) * (↑u x * ↑u x)
  have P : 0 ≤ ∫ y, ((∫ x, f (x, y)) + ∑ k ∈ Finset.range 4, x (2 * k + 1) / bil (κ ^ 2 / 4) n (osc κ k) (osc κ k) / (area / 3) *
      ∑ i, (∫ x, pw (κ ^ 2 / 4) n (osc κ k) i x * u.1 (x, y)) ^ 2) := by
    refine integral_nonneg_of_ae ?_
    --> ⊢ 0 ≤ᵐ[volume] fun y => …
    filter_upwards [fibre u h] with y ⟨h1, h2⟩
    --> y : E × E;  h1 : IsH1 Z3 fun x => ↑u (x, y)
    --> h2 : ∀ᵐ (x : E), ∀ (i : Fin 3), (fderiv ℝ (fun x => ↑u (x, y)) x) (ee i) = (fderiv ℝ ↑u (x, y)) (vec9 1 0 0 i)
    --> ⊢ 0 y ≤ (∫ (x : E), f (x, y)) + ∑ k ∈ Finset.range 4, x (2 * k + 1) / bil (κ ^ 2 / 4) n (osc κ k) (osc κ k) / (area / 3) * ∑ i, (∫ (x : E), pw (κ ^ 2 / 4) n (osc κ k) i x * ↑u (x, y)) ^ 2
    refine (pb ⟨_, h1⟩ fun x => by simpa [tr, lin9_apply, comb_apply] using h.anti 0 (x, y)).trans (le_of_eq ?_)
    --> ⊢ ((form Z3 ee (-z) c) ⟨fun x => ↑u (x, y), h1⟩) ⟨fun x => ↑u (x, y), h1⟩ + ∑ k ∈ Finset.range 4, … * ∑ i, (∫ (x : E), pw (κ ^ 2 / 4) n (osc κ k) i x * ↑⟨fun x => ↑u (x, y), h1⟩ x) ^ 2 = (∫ (x : E), f (x, y)) + ∑ k ∈ Finset.range 4, x (2 * k + 1) / bil (κ ^ 2 / 4) n (osc κ k) (osc κ k) / (area / 3) * …
    congr 1; refine integral_congr_ae ?_
    --> ⊢ dens Z3 ee (-z) c ↑⟨fun x => ↑u (x, y), h1⟩ ↑⟨fun x => ↑u (x, y), h1⟩ =ᵐ[volume] fun x => f (x, y)
    filter_upwards [h2] with x hx; simp only [dens, hx, f2, sq, Z3w]
  rw [integral_add (Integrable.integral_prod_right (μ := volume) (ν := volume) fi) (integrable_finsetSum _ iP), integral_finsetSum _ iP,
    ← integral_prod_symm _ fi, ← Measure.volume_eq_prod] at P
  --> P : 0 ≤ ∫ (z : E × E × E), f z ∂volume + ∑ i ∈ Finset.range 4, ∫ (a : E × E), x (2 * i + 1) / bil (κ ^ 2 / 4) n (osc κ i) (osc κ i) / (area / 3) * ∑ i_1, (∫ (x : E), pw (κ ^ 2 / 4) n (osc κ i) i_1 x * ↑u (x, a)) ^ 2
  suffices key : _ ≤ Λ * ip Z9 u u from by
    --> key : ?m.4846 ≤ Λ * ((ip Z9) u) u
    have := P.trans (add_le_add le_rfl key)
    --> key : ∑ i ∈ Finset.range 4, ∫ (a : E × E), x (2 * i + 1) / bil (κ ^ 2 / 4) n (osc κ i) (osc κ i) / (area / 3) * ∑ i_1, (∫ (x : E), pw (κ ^ 2 / 4) n (osc κ i) i_1 x * ↑u (x, a)) ^ 2 ≤ Λ * ((ip Z9) u) u
    --> this : 0 ≤ ∫ (z : E × E × E), f z ∂volume + Λ * ((ip Z9) u) u
    rw [form_shift Z9 d9 _ _ (-z / 2) (3 * c), f1]; /-> ⊢ 0 ≤ (3 * ∫ (x : X9), f x) + (-z / 2 - -z / 2) * ((ipw Z9) u) u + (3 * (c + Λ) - 3 * c) * ((ip Z9) u) u -/ linarith
  --> ⊢ ∑ i ∈ Finset.range 4, ∫ (a : E × E), x (2 * i + 1) / bil (κ ^ 2 / 4) n (osc κ i) (osc κ i) / (area / 3) * ∑ i_1, (∫ (x : E), pw (κ ^ 2 / 4) n (osc κ i) i_1 x * ↑u (x, a)) ^ 2 ≤ Λ * ((ip Z9) u) u
  refine le_of_forall_pos_le_add fun ε hε => ?_
  --> ε : ℝ;  hε : 0 < ε  ⊢ … ≤ Λ * ((ip Z9) u) u + ε
  have s0 : 0 ≤ ∑ k ∈ Finset.range 4, x (2 * k + 1) := Finset.sum_nonneg fun _ _ => hx _
  obtain ⟨δ, hδ, hδ'⟩ := exists_pos_mul_lt hε (∑ k ∈ Finset.range 4, x (2 * k + 1))
  --> δ : ℝ;  hδ : 0 < δ;  hδ' : (∑ k ∈ Finset.range 4, x (2 * k + 1)) * δ < ε
  choose! g g1 g2 using fun k hk => (At k hk hδ).2
  --> g : ℕ → Pol;  g1 : ∀ k < 4, Nx (g k) = (2 * ↑k + 1) • g k
  --> g2 : ∀ k < 4, (∫ (y : E × E), ∑ i, (∫ (x : E), pw (κ ^ 2 / 4) n (osc κ k) i x * ↑u (x, y)) ^ 2) / (area / 3 * bil (κ ^ 2 / 4) n (osc κ k) (osc κ k)) - δ ≤ (2 * ∫ (x : X9), (wf κ) (g k) x * ↑u x) - ∫ (x : X9), (wf κ) (g k) x * (wf κ) (g k) x
  refine le_trans ?_ (add_le_add (F g g1) hδ'.le)
  --> ⊢ … ≤ ∑ k ∈ Finset.range 4, x (2 * k + 1) * (2 * U (g k) - Em (g k * g k)) + (∑ k ∈ Finset.range 4, x (2 * k + 1)) * δ
  rw [Finset.sum_mul, ← Finset.sum_add_distrib]; refine Finset.sum_le_sum fun k hk => ?_
  --> k : ℕ;  hk : k ∈ Finset.range 4
  --> ⊢ ∫ (a : E × E), x (2 * k + 1) / bil (κ ^ 2 / 4) n (osc κ k) (osc κ k) / (area / 3) * ∑ i, (∫ (x : E), pw (κ ^ 2 / 4) n (osc κ k) i x * ↑u (x, a)) ^ 2 ≤ … + x (2 * k + 1) * δ
  have := mul_le_mul_of_nonneg_left (sub_le_iff_le_add.1 (g2 k (Finset.mem_range.1 hk))) (hx (2 * k + 1))
  --> this : x (2 * k + 1) * ((∫ (y : E × E), ∑ i, (∫ (x : E), pw (κ ^ 2 / 4) n (osc κ k) i x * ↑u (x, y)) ^ 2) / (area / 3 * bil (κ ^ 2 / 4) n (osc κ k) (osc κ k))) ≤ x (2 * k + 1) * (((2 * ∫ (x : X9), (wf κ) (g k) x * ↑u x) - ∫ (x : X9), (wf κ) (g k) x * (wf κ) (g k) x) + δ)
  rw [integral_const_mul, ← mul_add, hU, EE]; /-> ⊢ … * ∫ (a : E × E), … ≤ x (2 * k + 1) * (((2 * ∫ (x : X9), (wf κ) (g k) x * ↑u x) - ∫ (x : X9), (wf κ) (g k) x * (wf κ) (g k) x) + δ) -/ exact le_trans (le_of_eq (by ring)) this
end WD
end

/-! The claim is equivalent to positivity of the internal form. -/
noncomputable section
open MeasureTheory Filter Topology
namespace WD
lemma change_vars {A B : Type} [NormedAddCommGroup A] [NormedSpace ℝ A] [FiniteDimensional ℝ A] [MeasurableSpace A] [BorelSpace A]
    [NormedAddCommGroup B] [NormedSpace ℝ B] [FiniteDimensional ℝ B] [MeasurableSpace B] [BorelSpace B]
    (μ : Measure A) (ν : Measure B) [μ.IsAddHaarMeasure] [ν.IsAddHaarMeasure] (L : A ≃L[ℝ] B) :
    ∃ c : ℝ, 0 < c ∧ ∀ f : B → ℝ, ∫ x, f (L x) ∂μ = c * ∫ y, f y ∂ν ∧ (Integrable f ν → Integrable (fun x => f (L x)) μ) := by
  have e := Measure.isAddLeftInvariant_eq_smul (μ.map L) ν
  --> e : Measure.map (⇑L) μ = (Measure.map (⇑L) μ).addHaarScalarFactor ν • ν
  have m : MeasurableEmbedding L := L.toHomeomorph.measurableEmbedding
  refine ⟨(μ.map L).addHaarScalarFactor ν, Measure.addHaarScalarFactor_pos_of_isAddHaarMeasure _ _, fun f => ⟨?_, fun h => ?_⟩⟩
  --> f : B → ℝ
  --> ⊢ ∫ (x : A), f (L x) ∂μ = ↑((Measure.map (⇑L) μ).addHaarScalarFactor ν) * ∫ (y : B), f y ∂ν
  · rw [← m.integral_map]; conv_lhs => rw [e, integral_smul_nnreal_measure]
    --> ⊢ … ν • ∫ (x : B), f x ∂ν = ↑((Measure.map (⇑L) μ).addHaarScalarFactor ν) * ∫ (y : B), f y ∂ν
    rfl
  --> f : B → ℝ;  h : Integrable f ν  ⊢ Integrable (fun x => f (L x)) μ
  · refine m.integrable_map_iff.1 ?_; rw [e]; /-> ⊢ Integrable f ((Measure.map (⇑L) μ).addHaarScalarFactor ν • ν) -/ exact h.smul_measure_nnreal

def jac (s : ℝ) (x : Fin 4 → E) : X9 := (s • (x 0 - x 1), s • (x 2 - x 3), (s / 2) • (x 0 + x 1 - x 2 - x 3))
lemma exists_jac {s ε : ℝ} (hs : s ≠ 0) (hε : ε ≠ 0) : ∃ L : (Fin 4 → E) ≃L[ℝ] X9 × E, ∀ x, L x = (jac s x, ε • (x 0 + x 1 + x 2 + x 3)) := by
  let L : (Fin 4 → E) →ₗ[ℝ] X9 × E :=
    { toFun := fun x => (jac s x, ε • (x 0 + x 1 + x 2 + x 3))
      map_add' := fun x y => by simp only [jac, Pi.add_apply, Prod.mk_add_mk, Prod.mk.injEq]; /-> x y : Fin 4 → E  ⊢ (s • (x 0 + y 0 - (x 1 + y 1)) = s • (x 0 - x 1) + s • (y 0 - y 1) ∧ s • (x 2 + y 2 - (x 3 + y 3)) = s • (x 2 - x 3) + s • (y 2 - y 3) ∧ (s / 2) • (x 0 + y 0 + (x 1 + y 1) - (x 2 + y 2) - (x 3 + y 3)) = (s / 2) • (x 0 + x 1 - x 2 - x 3) + (s / 2) • (y 0 + y 1 - y 2 - y 3)) ∧ ε • (x 0 + y 0 + (x 1 + y 1) + (x 2 + y 2) + (x 3 + y 3)) = ε • (x 0 + x 1 + x 2 + x 3) + ε • (y 0 + y 1 + y 2 + y 3) -/ and_intros <;> module
      map_smul' := fun c y => by simp only [jac, Pi.smul_apply, Prod.smul_mk, Prod.mk.injEq, RingHom.id_apply]; and_intros <;> module }
  refine ⟨(L.linearEquivOfInjective ((injective_iff_map_eq_zero _).2 fun x h => ?_) (by simp [Module.finrank_pi_fintype])).toContinuousLinearEquiv, fun _ => rfl⟩
  --> x : Fin 4 → E;  h : L x = 0  ⊢ x = 0
  simp only [L, jac, LinearMap.coe_mk, AddHom.coe_mk, Prod.mk_eq_zero, smul_eq_zero, hs, hε, div_eq_zero_iff, two_ne_zero, false_or] at h
  --> h : (x 0 - x 1 = 0 ∧ x 2 - x 3 = 0 ∧ x 0 + x 1 - x 2 - x 3 = 0) ∧ x 0 + x 1 + x 2 + x 3 = 0
  obtain ⟨⟨a, b, c⟩, d⟩ := h
  --> d : x 0 + x 1 + x 2 + x 3 = 0;  a : x 0 - x 1 = 0;  b : x 2 - x 3 = 0;  c : x 0 + x 1 - x 2 - x 3 = 0
  ext i k
  --> i : Fin 4;  k : Fin 3  ⊢ (x i).ofLp k = (0 i).ofLp k
  replace a := congrArg (· k) a; replace b := congrArg (· k) b; replace c := congrArg (· k) c; replace d := congrArg (· k) d
  --> a : (x 0 - x 1).ofLp k = WithLp.ofLp 0 k;  b : (x 2 - x 3).ofLp k = WithLp.ofLp 0 k
  --> c : (x 0 + x 1 - x 2 - x 3).ofLp k = WithLp.ofLp 0 k
  --> d : (x 0 + x 1 + x 2 + x 3).ofLp k = WithLp.ofLp 0 k
  simp at a b c d; /-> a : (x 0).ofLp k - (x 1).ofLp k = 0;  b : (x 2).ofLp k - (x 3).ofLp k = 0;  c : (x 0).ofLp k + (x 1).ofLp k - (x 2).ofLp k - (x 3).ofLp k = 0;  d : (x 0).ofLp k + (x 1).ofLp k + (x 2).ofLp k + (x 3).ofLp k = 0 -/ fin_cases i <;> simp <;> linarith
def sw : Fin 3 → Equiv.Perm (Fin 4) := ![.swap 0 1, .swap 2 3, .swap 1 2]
section
variable {s ε : ℝ} {L : (Fin 4 → E) ≃L[ℝ] X9 × E} (hL : ∀ x, L x = (jac s x, ε • (x 0 + x 1 + x 2 + x 3)))
include hL
lemma jac_sw (j x) : L (x ∘ sw j) = (tr j (L x).1, (L x).2) := by
  fin_cases j <;> simp only [hL, jac, tr, sw, lin9_apply, comb_apply, Prod.mk.injEq, Function.comp, Fin.zero_eta, Fin.mk_one, Fin.reduceFinMk,
    Matrix.cons_val, Equiv.swap_apply_def, Fin.reduceEq, if_true, if_false] <;> and_intros <;> module
lemma jac_energy (hs : 0 < s) (F : X9 × E → ℝ) (hF : Differentiable ℝ F) (B : ℝ) (x) :
    kinetic (fun _ => 1) (F ∘ L) x - pairSum (fun r => 1 / r) x * (F ∘ L) x ^ 2 - B * (F ∘ L) x ^ 2 =
    s ^ 2 * dens Z9 d9 (-1 / s) (-B / s ^ 2) (fun y => F (y, (L x).2)) (fun y => F (y, (L x).2)) (L x).1 +
      2 * ε ^ 2 * ∑ i, fderiv ℝ F (L x) (0, ee i) ^ 2 := by
  have D (v) : fderiv ℝ (fun y => F (y, (L x).2)) (L x).1 v = fderiv ℝ F (L x) (v, 0) := by
    erw [((hF (L x)).hasFDerivAt.comp (L x).1 (hasFDerivAt_prodMk_left (𝕜 := ℝ) (L x).1 (L x).2)).fderiv]; /-> ⊢ (fderiv ℝ F (L x) ∘SL ContinuousLinearMap.inl ℝ X9 E) v = (fderiv ℝ F (L x)) (v, 0) -/ rfl
  have K : kinetic (fun _ => 1) (F ∘ L) x = s ^ 2 * ∑ i, fderiv ℝ F (L x) (d9 i, 0) ^ 2 + 2 * ε ^ 2 * ∑ i, fderiv ℝ F (L x) (0, ee i) ^ 2 := by
    rw [kinetic, L.comp_right_fderiv, Finset.sum_comm, Fintype.sum_prod_type_right, Finset.mul_sum, Finset.mul_sum, ← Finset.sum_add_distrib]
    --> ⊢ ∑ y, ∑ x_1, (fderiv ℝ F (L x) ∘SL ↑L) (Pi.single x_1 (EuclideanSpace.single y 1)) ^ 2 / (2 * 1) = ∑ x_1, (s ^ 2 * ∑ x_2, (fderiv ℝ F (L x)) (d9 (x_2, x_1), 0) ^ 2 + 2 * ε ^ 2 * (fderiv ℝ F (L x)) (0, ee x_1) ^ 2)
    refine Finset.sum_congr rfl fun k _ => ?_
    --> k : Fin 3;  x✝ : k ∈ Finset.univ
    --> ⊢ ∑ x_1, (fderiv ℝ F (L x) ∘SL ↑L) (Pi.single x_1 (EuclideanSpace.single k 1)) ^ 2 / (2 * 1) = s ^ 2 * ∑ x_1, (fderiv ℝ F (L x)) (d9 (x_1, k), 0) ^ 2 + 2 * ε ^ 2 * (fderiv ℝ F (L x)) (0, ee k) ^ 2
    generalize fderiv ℝ F (L x) = M
    --> M : X9 × E →L[ℝ] ℝ
    --> ⊢ ∑ x, (M ∘SL ↑L) (Pi.single x (EuclideanSpace.single k 1)) ^ 2 / (2 * 1) = s ^ 2 * ∑ x, M (d9 (x, k), 0) ^ 2 + 2 * ε ^ 2 * M (0, ee k) ^ 2
    obtain ⟨p, q, r, e⟩ := vec9_lin (M.comp (.inl ℝ _ _)) k
    --> p q r : ℝ
    --> e : ∀ (a b c : ℝ), (M ∘SL ContinuousLinearMap.inl ℝ X9 E) (vec9 a b c k) = a * p + b * q + c * r
    simp only [ContinuousLinearMap.comp_apply, ContinuousLinearMap.inl_apply] at e
    --> e : ∀ (a b c : ℝ), M (vec9 a b c k, 0) = a * p + b * q + c * r
    have h (i) : L (Pi.single i (EuclideanSpace.single k 1)) = (vec9 (![s, -s, 0, 0] i) (![0, 0, s, -s] i) (![s, s, -s, -s] i / 2) k, 0) + ε • (0, ee k) := by
      fin_cases i <;> simp [hL, jac, vec9, ee, neg_div]
    simp only [ContinuousLinearMap.comp_apply, ContinuousLinearEquiv.coe_coe, h, map_add, map_smul, e, Fin.sum_univ_four, Fin.sum_univ_three, d9, Matrix.cons_val, smul_eq_mul]
    --> ⊢ (s * p + 0 * q + s / 2 * r + ε * M (0, ee k)) ^ 2 / (2 * 1) + (-s * p + 0 * q + s / 2 * r + ε * M (0, ee k)) ^ 2 / (2 * 1) + (0 * p + s * q + -s / 2 * r + ε * M (0, ee k)) ^ 2 / (2 * 1) + (0 * p + -s * q + -s / 2 * r + ε * M (0, ee k)) ^ 2 / (2 * 1) = s ^ 2 * ((1 * p + 0 * q + 0 * r) ^ 2 + (0 * p + 1 * q + 0 * r) ^ 2 + (0 * p + 0 * q + hh * r) ^ 2) + 2 * ε ^ 2 * M (0, ee k) ^ 2
    linear_combination -(s * r) ^ 2 * hh_sq
  --> K : kinetic (fun x => 1) (F ∘ ⇑L) x = s ^ 2 * ∑ i, (fderiv ℝ F (L x)) (d9 i, 0) ^ 2 + 2 * ε ^ 2 * ∑ i, (fderiv ℝ F (L x)) (0, ee i) ^ 2
  have n (e) : ‖ed e (jac s x)‖ = s * ‖x (![1, 2, 3, 3, 3, 2] e) - x (![0, 0, 0, 2, 1, 1] e)‖ := by
    rw [← norm_smul_of_nonneg hs.le]; refine norm_pm (.inr ?_)
    --> ⊢ (ed e) (jac s x) = -(s • (x (![1, 2, 3, 3, 3, 2] e) - x (![0, 0, 0, 2, 1, 1] e)))
    fin_cases e <;> simp only [ed, wv, jac, comb_apply, Fin.zero_eta, Fin.mk_one, Fin.reduceFinMk, Matrix.cons_val] <;> module
  have P : pairSum (fun r => 1 / r) x = s * Z9.w (L x).1 := by
    simp only [hL, Z9w, n, pairSum, ← Finset.filter_gt_eq_Iio, Finset.sum_filter, Fin.sum_univ_four, Fin.sum_univ_six, Matrix.cons_val, mul_inv, mul_add, mul_inv_cancel_left₀ hs.ne']
    simp; /-> ⊢ ‖x 1 - x 0‖⁻¹ + (‖x 2 - x 0‖⁻¹ + ‖x 2 - x 1‖⁻¹) + (‖x 3 - x 0‖⁻¹ + ‖x 3 - x 1‖⁻¹ + ‖x 3 - x 2‖⁻¹) = ‖x 1 - x 0‖⁻¹ + ‖x 2 - x 0‖⁻¹ + ‖x 3 - x 0‖⁻¹ + ‖x 3 - x 2‖⁻¹ + ‖x 3 - x 1‖⁻¹ + ‖x 2 - x 1‖⁻¹ -/ ring
  simp only [K, P, dens, D, ← sq, Function.comp_apply]; field_simp; /-> ⊢ s ^ 2 * ∑ x_1, (fderiv ℝ F (L x)) (d9 x_1, 0) ^ 2 + 2 * ε ^ 2 * ∑ x_1, (fderiv ℝ F (L x)) (0, ee x_1) ^ 2 - s * Z9.w (L x).1 * F (L x) ^ 2 - F (L x) ^ 2 * B = s ^ 2 * ∑ x_1, (fderiv ℝ F (L x)) (d9 x_1, 0) ^ 2 + F (L x) ^ 2 * (-(s * Z9.w (L x).1) + -B) + 2 * ε ^ 2 * ∑ x_1, (fderiv ℝ F (L x)) (0, ee x_1) ^ 2 -/ ring
end
lemma compact_dec {Y : Type} [NormedAddCommGroup Y] {f : Y → ℝ} (h : Continuous f) (k : HasCompactSupport f) :
    ∃ C, ∀ x, |f x| ≤ C * Real.exp (-(2 * ‖x‖)) := by
  obtain ⟨C, hC⟩ := (k.mul_right (f' := fun x => Real.exp (2 * ‖x‖))).exists_bound_of_continuous (h.mul (by fun_prop))
  --> C : ℝ;  hC : ∀ (x : Y), ‖(f * fun x => Real.exp (2 * ‖x‖)) x‖ ≤ C
  exact ⟨C, fun x => by rw [Real.exp_neg, le_mul_inv_iff₀ (Real.exp_pos _)]; /-> x : Y  ⊢ |f x| * Real.exp (2 * ‖x‖) ≤ C -/ simpa using hC x⟩
lemma smooth_h1 {u : X9 → ℝ} (h : ContDiff ℝ (⊤ : ℕ∞) u) (k : HasCompactSupport u) : IsH1 Z9 u := by
  obtain ⟨C, hC⟩ := compact_dec h.continuous k
  --> C : ℝ;  hC : ∀ (x : X9), |u x| ≤ C * Real.exp (-(2 * ‖x‖))
  have d : Dec u := ⟨h.continuous.measurable, 2, C, two_pos, hC⟩
  exact ⟨d.1, fun _ => .of_forall fun _ _ => h.differentiable (by simp) _, d.l2, d.l2w Z9,
    fun v => ((h.continuous_fderiv (by simp)).clm_apply continuous_const).memLp_of_hasCompactSupport (k.fderiv_apply ℝ v)⟩
instance haar4 : (volume : Measure (X9 × E)).IsAddHaarMeasure := Measure.prod.instIsAddHaarMeasure _ _

lemma energy_split {s ε : ℝ} {L : (Fin 4 → E) ≃L[ℝ] X9 × E} (hL : ∀ x, L x = (jac s x, ε • (x 0 + x 1 + x 2 + x 3))) (hs : 0 < s)
    {F : X9 × E → ℝ} (h : ContDiff ℝ (⊤ : ℕ∞) F) (k : HasCompactSupport F) (B : ℝ) :
    B * ∫ x, (F ∘ L) x ^ 2 ≤ ∫ x, (kinetic (fun _ => 1) (F ∘ L) x - pairSum (fun r => 1 / r) x * (F ∘ L) x ^ 2) ↔
    0 ≤ s ^ 2 * (∫ R, ∫ y, dens Z9 d9 (-1 / s) (-B / s ^ 2) (fun y => F (y, R)) (fun y => F (y, R)) y) + 2 * ε ^ 2 * ∫ p, ∑ i, fderiv ℝ F p (0, ee i) ^ 2 := by
  have hF := h.differentiable (by simp)
  --> hF : Differentiable ℝ F
  have ik (v) : Integrable fun p => fderiv ℝ F p v ^ 2 :=
    (((h.continuous_fderiv (by simp)).clm_apply continuous_const).memLp_of_hasCompactSupport (k.fderiv_apply ℝ v)).integrable_sq
  have F2 : MemLp F 2 volume := h.continuous.memLp_of_hasCompactSupport k
  have Fw : MemLp (fun p : X9 × E => Z9.w p.1 * F p) 2 volume := by
    obtain ⟨C, hC⟩ := compact_dec h.continuous k
    --> C : ℝ;  hC : ∀ (x : X9 × E), |F x| ≤ C * Real.exp (-(2 * ‖x‖))
    have C0 : 0 ≤ C := by simpa using (abs_nonneg _).trans (hC 0)
    refine ((l2_prod (β := E) (Z9.l2 1 one_pos) (l2_exp one_pos)).const_mul C).mono'
      ((Z9.meas.comp measurable_fst).mul h.continuous.measurable).aestronglyMeasurable (.of_forall fun p => ?_)
    --> p : X9 × E  ⊢ ‖Z9.w p.1 * F p‖ ≤ C * (Z9.w p.1 * Real.exp (-(1 * ‖p.1‖)) * Real.exp (-(1 * ‖p.2‖)))
    rw [norm_mul, Real.norm_of_nonneg (Z9.pos _), mul_assoc, mul_left_comm, ← Real.exp_add]
    --> ⊢ Z9.w p.1 * ‖F p‖ ≤ Z9.w p.1 * (C * Real.exp (-(1 * ‖p.1‖) + -(1 * ‖p.2‖)))
    exact mul_le_mul_of_nonneg_left ((hC p).trans (by gcongr; linarith [norm_fst_le p, norm_snd_le p])) (Z9.pos _)
  have I (a b) : Integrable fun p : X9 × E => dens Z9 d9 a b (fun y => F (y, p.2)) (fun y => F (y, p.2)) p.1 := by
    refine (((integrable_finsetSum Finset.univ fun i _ => ik (d9 i, 0)).add ((l2mul Fw F2).const_mul a)).add ((l2mul F2 F2).const_mul b)).congr (.of_forall fun p => ?_)
    --> p : X9 × E
    --> ⊢ (((fun a => ∑ i, (fderiv ℝ F a) (d9 i, 0) ^ 2) + fun x => a * (Z9.w x.1 * F x * F x)) + fun x => b * (F x * F x)) p = … p
    have D (v) : fderiv ℝ (fun y => F (y, p.2)) p.1 v = fderiv ℝ F p (v, 0) := by
      erw [((hF p).hasFDerivAt.comp p.1 (hasFDerivAt_prodMk_left (𝕜 := ℝ) p.1 p.2)).fderiv]; /-> ⊢ (fderiv ℝ F p ∘SL ContinuousLinearMap.inl ℝ X9 E) v = (fderiv ℝ F p) (v, 0) -/ rfl
    simp only [dens, D, Pi.add_apply, sq]; /-> ⊢ ∑ x, (fderiv ℝ F p) (d9 x, 0) * (fderiv ℝ F p) (d9 x, 0) + a * (Z9.w p.1 * F p * F p) + b * (F p * F p) = ∑ x, (fderiv ℝ F p) (d9 x, 0) * (fderiv ℝ F p) (d9 x, 0) + (a * Z9.w p.1 + b) * (F (p.1, p.2) * F (p.1, p.2)) -/ ring
  have I2 := (integrable_finsetSum Finset.univ fun i _ => ik (0, ee i)).const_mul (2 * ε ^ 2)
  --> I2 : Integrable (fun x => 2 * ε ^ 2 * ∑ i, (fderiv ℝ F x) (0, ee i) ^ 2) volume
  obtain ⟨c, hc, cv⟩ := change_vars volume volume L
  --> c : ℝ;  hc : 0 < c
  --> cv : ∀ (f : X9 × E → ℝ), ∫ (x : Fin 4 → E), f (L x) = c * ∫ (y : X9 × E), f y ∧ (Integrable f volume → Integrable (fun x => f (L x)) volume)
  have i1 := (cv _).2 (((I (-1 / s) (-0 / s ^ 2)).const_mul (s ^ 2)).add I2)
  --> i1 : Integrable (fun x => ((fun x => s ^ 2 * dens Z9 d9 (-1 / s) (-0 / s ^ 2) (fun y => F (y, x.2)) (fun y => F (y, x.2)) x.1) + fun x => 2 * ε ^ 2 * ∑ i, (fderiv ℝ F x) (0, ee i) ^ 2) (L x)) volume
  simp only [Pi.add_apply, ← jac_energy hL hs F hF, zero_mul, sub_zero] at i1
  --> i1 : Integrable (fun x => kinetic (fun x => 1) (F ∘ ⇑L) x - pairSum (fun r => 1 / r) x * (F ∘ ⇑L) x ^ 2) volume
  rw [← sub_nonneg, ← integral_const_mul, ← integral_sub i1 (by exact ((cv _).2 F2.integrable_sq).const_mul B)]
  --> ⊢ 0 ≤ ∫ (a : Fin 4 → E), kinetic (fun x => 1) (F ∘ ⇑L) a - pairSum (fun r => 1 / r) a * (F ∘ ⇑L) a ^ 2 - B * (F ∘ ⇑L) a ^ 2 ↔ …
  simp only [jac_energy hL hs F hF]
  --> ⊢ 0 ≤ ∫ (a : Fin 4 → E), s ^ 2 * dens Z9 d9 (-1 / s) (-B / s ^ 2) (fun y => F (y, (L a).2)) (fun y => F (y, (L a).2)) (L a).1 + 2 * ε ^ 2 * ∑ i, (fderiv ℝ F (L a)) (0, ee i) ^ 2 ↔ …
  rw [(cv fun p => s ^ 2 * dens Z9 d9 _ _ (fun y => F (y, p.2)) (fun y => F (y, p.2)) p.1 + 2 * ε ^ 2 * ∑ i, fderiv ℝ F p (0, ee i) ^ 2).1,
    mul_nonneg_iff_of_pos_left hc, integral_add ((I _ _).const_mul _) I2, integral_const_mul, integral_const_mul]
  --> ⊢ 0 ≤ (s ^ 2 * ∫ (a : X9 × E), dens Z9 d9 (-1 / s) (-B / s ^ 2) (fun y => F (y, a.2)) (fun y => F (y, a.2)) a.1) + 2 * ε ^ 2 * ∫ (a : X9 × E), ∑ i, (fderiv ℝ F a) (0, ee i) ^ 2 ↔ …
  erw [integral_prod_symm _ (I _ _)]

theorem claim_of {s B : ℝ} (hs : 0 < s) (H : ∀ u : H1 Z9, Fermi u.1 → ∀ u' : H1 Z9, Fermi u'.1 → (∀ x, u'.1 x = u.1 (-x)) →
    0 ≤ form Z9 d9 (-1 / s) (-B / s ^ 2) u u) : Claim B := by
  intro ψ h k anti
  --> ψ : (Fin fermions → Space) → ℝ;  h : ContDiff ℝ (↑⊤) ψ;  k : HasCompactSupport ψ
  --> anti : ∀ (i j : Fin fermions), i ≠ j → ↑i % spinStates = ↑j % spinStates → ∀ (x : Fin fermions → Space), ψ (x ∘ ⇑(Equiv.swap i j)) = -ψ x
  --> ⊢ B * ∫ (x : Fin fermions → Space), ψ x ^ 2 ≤ ∫ (x : Fin fermions → Space), kinetic (fun x => 1) ψ x - pairSum (fun r => 1 / r) x * ψ x ^ 2
  obtain ⟨L, hL⟩ := exists_jac hs.ne' one_ne_zero
  --> L : (Fin 4 → E) ≃L[ℝ] X9 × E;  hL : ∀ (x : Fin 4 → E), L x = (jac s x, 1 • (x 0 + x 1 + x 2 + x 3))
  obtain ⟨F, h', k', rfl⟩ : ∃ F : X9 × E → ℝ, ContDiff ℝ (⊤ : ℕ∞) F ∧ HasCompactSupport F ∧ ψ = F ∘ L :=
    ⟨ψ ∘ L.symm, h.comp L.symm.contDiff, k.comp_homeomorph L.symm.toHomeomorph, by ext; /-> x✝ : Fin fermions → Space  ⊢ ψ x✝ = ((ψ ∘ ⇑L.symm) ∘ ⇑L) x✝ -/ simp⟩
  --> ⊢ B * ∫ (x : Fin fermions → Space), (F ∘ ⇑L) x ^ 2 ≤ ∫ (x : Fin fermions → Space), kinetic (fun x => 1) (F ∘ ⇑L) x - pairSum (fun r => 1 / r) x * (F ∘ ⇑L) x ^ 2
  rw [energy_split hL hs h' k']
  --> ⊢ 0 ≤ (s ^ 2 * ∫ (R : E) (y : X9), dens Z9 d9 (-1 / s) (-B / s ^ 2) (fun y => F (y, R)) (fun y => F (y, R)) y) + 2 * 1 ^ 2 * ∫ (p : X9 × E), ∑ i, (fderiv ℝ F p) (0, ee i) ^ 2
  refine add_nonneg (mul_nonneg (sq_nonneg _) (integral_nonneg fun R => ?_)) (by positivity)
  --> R : E  ⊢ 0 R ≤ ∫ (y : X9), dens Z9 d9 (-1 / s) (-B / s ^ 2) (fun y => F (y, R)) (fun y => F (y, R)) y
  have a (j y) : F (tr j y, R) = -1 * F (y, R) := by
    have this (x) : (F ∘ L) (x ∘ sw j) = -(F ∘ L) x := by fin_cases j <;> exact anti _ _ (by decide) (by decide) x
    simpa only [Function.comp_apply, jac_sw hL, L.apply_symm_apply, neg_one_mul] using this (L.symm (y, R))
  have s1 : ContDiff ℝ (⊤ : ℕ∞) fun y => F (y, R) := by fun_prop
  have s2 : ContDiff ℝ (⊤ : ℕ∞) fun y => F (-y, R) := by fun_prop
  have c1 : HasCompactSupport fun y => F (y, R) := .intro (k'.image continuous_fst) fun y hy => image_eq_zero_of_notMem_tsupport fun e => hy ⟨_, e, rfl⟩
  exact H ⟨_, smooth_h1 s1 c1⟩ ⟨fun _ _ => s1.differentiable (by simp) _, a⟩ ⟨_, smooth_h1 s2 (c1.comp_homeomorph (.neg _))⟩
    ⟨fun _ _ => s2.differentiable (by simp) _, fun j y => by simpa using a j (-y)⟩ fun _ => rfl

lemma of_claim_smooth {s B : ℝ} (hs : 0 < s) (H : Claim B) {u : X9 → ℝ} (h : ContDiff ℝ (⊤ : ℕ∞) u) (k : HasCompactSupport u)
    (anti : ∀ j x, u (tr j x) = -1 * u x) : 0 ≤ ∫ x, dens Z9 d9 (-1 / s) (-B / s ^ 2) u u x := by
  let φ : ContDiffBump (0 : E) := ⟨1, 2, one_pos, one_lt_two⟩
  let F (p : X9 × E) := φ p.2 * u p.1
  have h' : ContDiff ℝ (⊤ : ℕ∞) F := (φ.contDiff.comp contDiff_snd).mul (h.comp contDiff_fst)
  have k' : HasCompactSupport F := .intro (k.prod φ.hasCompactSupport) fun p hp => by
    --> p : X9 × E;  hp : p ∉ tsupport u ×ˢ tsupport ↑φ  ⊢ F p = 0
    by_contra e; /-> e : ¬F p = 0  ⊢ False -/ exact hp ⟨subset_tsupport _ (right_ne_zero_of_mul e), subset_tsupport _ (left_ne_zero_of_mul e)⟩
  have p : 0 < ∫ R, φ R * φ R := (φ.continuous.mul φ.continuous).integral_pos_of_hasCompactSupport_nonneg_nonzero (x := 0)
    φ.hasCompactSupport.mul_left (fun _ => mul_self_nonneg _) (by simp [φ.one_of_mem_closedBall (Metric.mem_closedBall_self φ.rIn_pos.le)])
  have e (R y) : dens Z9 d9 (-1 / s) (-B / s ^ 2) (fun y => F (y, R)) (fun y => F (y, R)) y = φ R * φ R * dens Z9 d9 (-1 / s) (-B / s ^ 2) u u y := by
    show dens Z9 d9 _ _ (φ R • u) (φ R • u) y = _
    --> ⊢ dens Z9 d9 (-1 / s) (-B / s ^ 2) (↑φ R • u) (↑φ R • u) y = …
    simp only [dens, dsmul, mul_mul_mul_comm (φ R), ← Finset.mul_sum, Pi.smul_apply, smul_eq_mul]; /-> ⊢ ↑φ R * ↑φ R * ∑ i, (fderiv ℝ u y) (d9 i) * (fderiv ℝ u y) (d9 i) + (-1 / s * Z9.w y + -B / s ^ 2) * (↑φ R * u y * (↑φ R * u y)) = ↑φ R * ↑φ R * (∑ i, (fderiv ℝ u y) (d9 i) * (fderiv ℝ u y) (d9 i) + (-1 / s * Z9.w y + -B / s ^ 2) * (u y * u y)) -/ ring
  have key (ε : ℝ) (hε : ε ≠ 0) : 0 ≤ s ^ 2 * ((∫ R, φ R * φ R) * ∫ x, dens Z9 d9 (-1 / s) (-B / s ^ 2) u u x) + 2 * ε ^ 2 * ∫ p, ∑ i, fderiv ℝ F p (0, ee i) ^ 2 := by
    obtain ⟨L, hL⟩ := exists_jac hs.ne' hε
    --> L : (Fin 4 → E) ≃L[ℝ] X9 × E;  hL : ∀ (x : Fin 4 → E), L x = (jac s x, ε • (x 0 + x 1 + x 2 + x 3))
    have := (energy_split hL hs h' k' B).1 (H _ (h'.comp L.contDiff) (k'.comp_homeomorph L.toHomeomorph) fun i j hij _ => by
      --> i j : Fin fermions;  hij : i ≠ j;  x✝ : ↑i % spinStates = ↑j % spinStates
      --> ⊢ ∀ (x : Fin fermions → Space), (F ∘ ⇑L) (x ∘ ⇑(Equiv.swap i j)) = -(F ∘ ⇑L) x
      let P (σ : Equiv.Perm (Fin 4)) := ∀ x, (F ∘ L) (x ∘ σ) = -(F ∘ L) x
      have a (j) : P (sw j) := fun x => by simp only [Function.comp_apply, jac_sw hL, F, anti]; /-> hij : i ≠ j✝;  x✝ : ↑i % spinStates = ↑j✝ % spinStates;  j : Fin 3;  x : Fin 4 → E  ⊢ ↑φ (L x).2 * (-1 * u (L x).1) = -(↑φ (L x).2 * u (L x).1) -/ ring
      have c {σ τ} (h : P σ) (k : P τ) : P (σ * τ * σ) := fun x => (h ((x ∘ σ) ∘ τ)).trans (by rw [k, h, neg_neg])
      obtain ⟨p, q, r, e⟩ := (by decide : ∀ i j : Fin 4, i ≠ j → ∃ p q r, Equiv.swap i j = sw p * (sw q * sw r * sw q) * sw p) i j hij
      --> p q r : Fin 3;  e : Equiv.swap i j = sw p * (sw q * sw r * sw q) * sw p
      rw [e]; /-> ⊢ ∀ (x : Fin fermions → Space), (F ∘ ⇑L) (x ∘ ⇑(sw p * (sw q * sw r * sw q) * sw p)) = -(F ∘ ⇑L) x -/ exact c (a p) (c (a q) (a r)))
    --> this : 0 ≤ (s ^ 2 * ∫ (R : E) (y : X9), dens Z9 d9 (-1 / s) (-B / s ^ 2) (fun y => F (y, R)) (fun y => F (y, R)) y) + 2 * ε ^ 2 * ∫ (p : X9 × E), ∑ i, (fderiv ℝ F p) (0, ee i) ^ 2
    simpa only [e, integral_const_mul, integral_mul_const] using this
  have := ge_of_tendsto (x := 𝓝[≠] (0 : ℝ)) ((Continuous.tendsto (by fun_prop) 0).mono_left nhdsWithin_le_nhds) (eventually_nhdsWithin_of_forall key)
  --> this : 0 ≤ s ^ 2 * ((∫ (R : E), ↑φ R * ↑φ R) * ∫ (x : X9), dens Z9 d9 (-1 / s) (-B / s ^ 2) u u x) + 2 * 0 ^ 2 * ∫ (p : X9 × E), ∑ i, (fderiv ℝ F p) (0, ee i) ^ 2
  simpa [mul_nonneg_iff_of_pos_left p, mul_nonneg_iff_of_pos_left (pow_pos hs 2)] using this

theorem of_claim {s B : ℝ} (hs : 0 < s) (H : Claim B) (u : H1 Z9) (hu : Fermi u.1) (sm : ∀ x ∈ Z9.S, ContDiffAt ℝ (⊤ : ℕ∞) u.1 x) :
    0 ≤ form Z9 d9 (-1 / s) (-B / s ^ 2) u u := by
  -- The cutoff is one on `[2 / n, n]`, and zero outside `[1 / n, 2 n]`.
  let T := Real.smoothTransition
  have Ts : ContDiff ℝ (⊤ : ℕ∞) T := Real.smoothTransition.contDiff
  have Td (t) := (Ts.differentiable (by simp) t).hasDerivAt
  --> Td : ∀ (t : ℝ), HasDerivAt T (deriv T t) t
  have T0 {t} (h : t ≤ 0) : T t = 0 := Real.smoothTransition.zero_of_nonpos h
  have T1 {t} (h : 1 ≤ t) : T t = 1 := Real.smoothTransition.one_of_one_le h
  have Tb (t) : |T t| ≤ 1 := abs_le.2 ⟨by linarith [Real.smoothTransition.nonneg t], Real.smoothTransition.le_one t⟩
  have D0 {t} (h : t < 0) : deriv T t = 0 := (EventuallyEq.deriv_eq (f := fun _ => 0) ((eventually_le_nhds h).mono fun _ => T0)).trans (deriv_const _ _)
  have D1 {t} (h : 1 < t) : deriv T t = 0 := (EventuallyEq.deriv_eq (f := fun _ => 1) ((eventually_ge_nhds h).mono fun _ => T1)).trans (deriv_const _ _)
  obtain ⟨C, hC⟩ : ∃ C, ∀ t, ‖deriv T t * (|t| + 2)‖ ≤ C := HasCompactSupport.exists_bound_of_continuous
    (.intro (isCompact_Icc (a := 0) (b := 1)) fun t ht => by
      --> t : ℝ;  ht : t ∉ Set.Icc 0 1  ⊢ deriv T t * (|t| + 2) = 0
      rcases not_and_or.1 ht with h | h; simp [D0 (not_le.1 h)]; simp [D1 (not_le.1 h)]) ((Ts.continuous_deriv (by simp)).mul (by fun_prop))
  let c (n : ℕ) (i : Fin 6 × Bool) : ℝ := if i.2 then n + 1 else -(1 / (n + 1))
  let arg (n : ℕ) (i : Fin 6 × Bool) (x : X9) : ℝ := c n i * ‖ed i.1 x‖ + if i.2 then -1 else 3
  let w (n x) := (∏ i, T (arg n i x)) * u.1 x
  have pos (n) : 0 ≤ ∫ x, dens Z9 d9 (-1 / s) (-B / s ^ 2) (w n) (w n) x := by
    have z (i x) (h : arg n i x ≤ 0) : w n x = 0 := mul_eq_zero_of_left (Finset.prod_eq_zero (Finset.mem_univ i) (T0 h)) _
    refine of_claim_smooth hs H (contDiff_iff_contDiffAt.2 fun x => ?_) (.intro (isCompact_closedBall 0 (6 * (n + 1))) fun x hx => ?_) fun j x => ?_
    --> x : X9  ⊢ ContDiffAt ℝ (↑⊤) (w n) x
    · by_cases hx : x ∈ Z9.S
      --> hx : x ∈ Z9.S
      · exact (contDiffAt_prod fun i _ => Ts.contDiffAt.comp x ((contDiffAt_const.mul ((ed i.1).contDiff.contDiffAt.norm ℝ (hx _))).add contDiffAt_const)).mul (sm x hx)
      --> hx : x ∉ Z9.S
      obtain ⟨e, he⟩ := not_forall_not.1 hx
      --> e : Fin 6;  he : (ed e) x = 0
      have : ∀ᶠ y in 𝓝 x, arg n (e, true) y ≤ 0 := (Continuous.tendsto (by fun_prop) x).eventually (eventually_le_nhds (by simp [arg, he]))
      exact contDiffAt_const.congr_of_eventuallyEq (this.mono (z _))
    --> x : X9;  hx : x ∉ Metric.closedBall 0 (6 * (↑n + 1))  ⊢ w n x = 0
    · by_contra h0
      --> h0 : ¬w n x = 0  ⊢ False
      have b (e) : ‖ed e x‖ ≤ 3 * (n + 1) := by
        have := not_le.1 (mt (z (e, false) x) h0)
        --> this : 0 < arg n (e, false) x
        simp [arg, c] at this; rw [inv_mul_lt_iff₀ (by positivity)] at this; /-> this : ‖(ed e) x‖ < (↑n + 1) * 3 -/ linarith
      have b0 := b 0; have b3 := b 3; have b5 := norm_add_le (ed 1 x) (ed 4 x)
      --> b0 : ‖(ed 0) x‖ ≤ 3 * (↑n + 1);  b3 : ‖(ed 3) x‖ ≤ 3 * (↑n + 1)
      --> b5 : ‖(ed 1) x + (ed 4) x‖ ≤ ‖(ed 1) x‖ + ‖(ed 4) x‖
      rw [show ed 1 x + ed 4 x = (2 : ℝ) • x.2.2 by simp only [ed, wv, comb_apply, Matrix.cons_val]; module, norm_smul_of_nonneg zero_le_two] at b5
      --> b5 : 2 * ‖x.2.2‖ ≤ ‖(ed 1) x‖ + ‖(ed 4) x‖
      simp [ed, wv, comb_apply] at b0 b3
      --> b0 : ‖x.1‖ ≤ 3 * (↑n + 1);  b3 : ‖x.2.1‖ ≤ 3 * (↑n + 1)
      refine hx (mem_closedBall_zero_iff.2 ?_); simp only [norm_prod_le_iff]
      --> ⊢ ‖x.1‖ ≤ 6 * (↑n + 1) ∧ ‖x.2.1‖ ≤ 6 * (↑n + 1) ∧ ‖x.2.2‖ ≤ 6 * (↑n + 1)
      and_intros <;> linarith [b 1, b 4, n.cast_nonneg (α := ℝ)]
    --> j : Fin 3;  x : X9  ⊢ w n ((tr j) x) = -1 * w n x
    · simp only [w, hu.anti, Fintype.prod_prod_type, arg, ed_tr]
      --> ⊢ (∏ x_1, ∏ x_2, T (c n (x_1, x_2) * ‖(ed (sg j x_1)) x‖ + if x_2 = true then -1 else 3)) * (-1 * ↑u x) = -1 * ((∏ x_1, ∏ x_2, T (c n (x_1, x_2) * ‖(ed x_1) x‖ + if x_2 = true then -1 else 3)) * ↑u x)
      rw [mul_left_comm]; congr 2
      --> ⊢ ∏ x_1, … = ∏ x_1, …
      exact Fintype.prod_bijective (sg j) (by revert j; decide) _ _ fun _ => rfl
  have dw (n x) (hx : x ∈ Z9.S) (v) : ∃ a, fderiv ℝ (w n) x v = a * u.1 x + (∏ i, T (arg n i x)) * fderiv ℝ u.1 x v ∧
      |a| ≤ 12 * (2 * C * ‖(∑ e, ‖ed e v‖)‖ * Z9.w x) ∧ ((∀ i, 1 < arg n i x) → a = 0) := by
    suffices h : ∀ S : Finset _, ∃ a, HD (fun x => ∏ i ∈ S, T (arg n i x)) a x v ∧ |a| ≤ S.card * (2 * C * ‖(∑ e, ‖ed e v‖)‖ * Z9.w x) ∧ ((∀ i, 1 < arg n i x) → a = 0) by
      --> h : ∀ (S : Finset (Fin 6 × Bool)), ∃ a, HD (fun x => ∏ i ∈ S, T (arg n i x)) a x v ∧ |a| ≤ ↑S.card * (2 * C * ‖∑ e, ‖(ed e) v‖‖ * Z9.w x) ∧ ((∀ (i : Fin 6 × Bool), 1 < arg n i x) → a = 0)
      obtain ⟨a, h1, h2, h3⟩ := h .univ
      --> a : ℝ;  h1 : HD (fun x => ∏ i, T (arg n i x)) a x v
      --> h2 : |a| ≤ ↑Finset.univ.card * (2 * C * ‖∑ e, ‖(ed e) v‖‖ * Z9.w x)
      --> h3 : (∀ (i : Fin 6 × Bool), 1 < arg n i x) → a = 0
      exact ⟨a, (h1.mul (.of (hu.diff x hx))).eq, by simpa using h2, h3⟩
    --> ⊢ ∀ (S : Finset (Fin 6 × Bool)), ∃ a, HD (fun x => ∏ i ∈ S, T (arg n i x)) a x v ∧ |a| ≤ ↑S.card * … ∧ …
    intro S
    --> S : Finset (Fin 6 × Bool)
    induction S using Finset.cons_induction with
    --> ⊢ ∃ a, HD (fun x => ∏ i ∈ ∅, T (arg n i x)) a x v ∧ |a| ≤ ↑∅.card * … ∧ …
    | empty => exact ⟨0, by simpa using HD.const 1, by simp⟩
    | cons i S hi ih =>
      --> i : Fin 6 × Bool;  hi : i ∉ S
      --> ih : ∃ a, HD (fun x => ∏ i ∈ S, T (arg n i x)) a x v ∧ |a| ≤ ↑S.card * (2 * C * ‖∑ e, ‖(ed e) v‖‖ * Z9.w x) ∧ ((∀ (i : Fin 6 × Bool), 1 < arg n i x) → a = 0)
      --> ⊢ ∃ a, HD (fun x => ∏ i ∈ Finset.cons i S hi, T (arg n i x)) a x v ∧ |a| ≤ ↑(Finset.cons i S hi).card * … ∧ …
      obtain ⟨a, h1, h2, h3⟩ := ih
      --> a : ℝ;  h1 : HD (fun x => ∏ i ∈ S, T (arg n i x)) a x v
      --> h2 : |a| ≤ ↑S.card * (2 * C * ‖∑ e, ‖(ed e) v‖‖ * Z9.w x)
      --> h3 : (∀ (i : Fin 6 × Bool), 1 < arg n i x) → a = 0
      have d : HD (fun x => T (arg n i x)) (deriv T (arg n i x) * (c n i * ‖ed i.1 x‖) * slope (ed i.1) v x * ‖ed i.1 x‖⁻¹) x v :=
        ((((HD.const (c n i)).mul (.norm (ed i.1) (hx _))).add (.const _)).comp (Td (arg n i x))).cast (by
          --> ⊢ deriv T (arg n i x) * (0 * ‖(ed i.1) x‖ + c n i * (inner ℝ ((ed i.1) v) ((ed i.1) x) * ‖(ed i.1) x‖⁻¹) + 0) = deriv T (arg n i x) * (c n i * ‖(ed i.1) x‖) * slope (ed i.1) v x * ‖(ed i.1) x‖⁻¹
          have := norm_ne_zero_iff.2 (hx i.1); simp only [slope]; field_simp; /-> this : ‖(ed i.1) x‖ ≠ 0  ⊢ deriv T (arg n i x) * (0 * ‖(ed i.1) x‖ ^ 2 + c n i * inner ℝ ((ed i.1) v) ((ed i.1) x) + 0 * ‖(ed i.1) x‖) = deriv T (arg n i x) * c n i * inner ℝ ((ed i.1) v) ((ed i.1) x) -/ ring)
      simp only [Finset.prod_cons, Finset.card_cons]
      --> ⊢ ∃ a, HD (fun x => T (arg n i x) * ∏ i ∈ S, T (arg n i x)) a x v ∧ |a| ≤ ↑(S.card + 1) * … ∧ …
      refine ⟨_, d.mul h1, ?_, fun h => by simp [h3 h, D1 (h i)]⟩
      --> ⊢ |deriv T (arg n i x) * (c n i * ‖(ed i.1) x‖) * slope (ed i.1) v x * ‖(ed i.1) x‖⁻¹ * ∏ i ∈ S, T (arg n i x) + T (arg n i x) * a| ≤ …
      have b1 : |deriv T (arg n i x) * (c n i * ‖ed i.1 x‖)| ≤ 2 * C := by
        have h := hC (arg n i x)
        --> h : ‖deriv T (arg n i x) * (|arg n i x| + 2)‖ ≤ C
        rw [Real.norm_eq_abs, abs_mul, abs_of_nonneg (a := _ + 2) (by positivity)] at h
        --> h : |deriv T (arg n i x)| * (|arg n i x| + 2) ≤ C
        have : |c n i * ‖ed i.1 x‖| ≤ 2 * (|arg n i x| + 2) := by
          simp only [arg]; generalize c n i * _ = y; /-> y : ℝ  ⊢ |y| ≤ 2 * (|y + if i.2 = true then -1 else 3| + 2) -/ split_ifs <;> grind
        rw [abs_mul]; /-> ⊢ |deriv T (arg n i x)| * |c n i * ‖(ed i.1) x‖| ≤ 2 * C -/ nlinarith [abs_nonneg (deriv T (arg n i x))]
      have b2 : |slope (ed i.1) v x| ≤ ‖(∑ e, ‖ed e v‖)‖ := (abs_slope _).trans
        ((Finset.single_le_sum (fun e _ => norm_nonneg (ed e v)) (Finset.mem_univ _)).trans (le_abs_self _))
      have b3 : |‖ed i.1 x‖⁻¹| ≤ Z9.w x := by simpa using le_Z9w i.1 x
      have b4 : |∏ i ∈ S, T (arg n i x)| ≤ 1 := by rw [Finset.abs_prod]; /-> ⊢ ∏ x_1 ∈ S, |T (arg n x_1 x)| ≤ 1 -/ exact Finset.prod_le_one (fun _ _ => abs_nonneg _) fun _ _ => Tb _
      have m {a b A B : ℝ} (h : |a| ≤ A) (k : |b| ≤ B) : |a * b| ≤ A * B := norm_mul_le_of_le (α := ℝ) h k
      refine (abs_add_le _ _).trans ((add_le_add (m (m (m b1 b2) b3) b4) (m (Tb _) h2)).trans (le_of_eq ?_)); push_cast; /-> ⊢ 2 * C * ‖∑ e, ‖(ed e) v‖‖ * Z9.w x * 1 + 1 * (↑S.card * …) = (↑S.card + 1) * (2 * C * ‖∑ e, ‖(ed e) v‖‖ * Z9.w x) -/ ring
  let g (v x) := 12 * (2 * C * ‖(∑ e, ‖ed e v‖)‖) * ‖Z9.w x * u.1 x‖ + ‖fderiv ℝ u.1 x v‖
  have g2 (v) : MemLp (g v) 2 volume := ((isH1 u).l2w.norm.const_mul _).add ((isH1 u).l2d v).norm
  refine ge_of_tendsto' (x := atTop) (tendsto_integral_of_dominated_convergence _ (fun n => ?_)
    ((integrable_finsetSum Finset.univ fun i _ => l2mul (g2 (d9 i)) (g2 (d9 i))).add (pot_int (-1 / s) (-B / s ^ 2) u.2 u.2).norm) (fun n => ?_) ?_) pos
  --> n : ℕ  ⊢ AEStronglyMeasurable (dens Z9 d9 (-1 / s) (-B / s ^ 2) (w n) (w n)) volume
  · have m1 := (isH1 u).meas; have m2 := Ts.continuous; have m3 := Z9.meas
    --> m1 : Measurable ↑u;  m2 : Continuous T;  m3 : Measurable Z9.w
    have m4 : Measurable (w n) := by fun_prop
    unfold dens; /-> ⊢ AEStronglyMeasurable (fun x => ∑ i, (fderiv ℝ (w n) x) (d9 i) * (fderiv ℝ (w n) x) (d9 i) + (-1 / s * Z9.w x + -B / s ^ 2) * (w n x * w n x)) volume -/ exact Measurable.aestronglyMeasurable (by fun_prop)
  --> n : ℕ
  --> ⊢ ∀ᵐ (a : X9), ‖dens Z9 d9 (-1 / s) (-B / s ^ 2) (w n) (w n) a‖ ≤ ((fun a => ∑ i, g (d9 i) a * g (d9 i) a) + fun a => ‖(-1 / s * Z9.w a + -B / s ^ 2) * (↑u a * ↑u a)‖) a
  · filter_upwards [Z9.ae] with x hx
    --> x : X9;  hx : x ∈ Z9.S  ⊢ ‖dens Z9 d9 (-1 / s) (-B / s ^ 2) (w n) (w n) x‖ ≤ … x
    have b4 : |∏ i, T (arg n i x)| ≤ 1 := by rw [Finset.abs_prod]; /-> ⊢ ∏ x_1, |T (arg n x_1 x)| ≤ 1 -/ exact Finset.prod_le_one (fun _ _ => abs_nonneg _) fun _ _ => Tb _
    have b (y : ℝ) : ‖(∏ i, T (arg n i x)) * y‖ ≤ ‖y‖ := by rw [norm_mul]; /-> ⊢ ‖∏ i, T (arg n i x)‖ * ‖y‖ ≤ ‖y‖ -/ exact mul_le_of_le_one_left (norm_nonneg _) b4
    have d (v) : ‖fderiv ℝ (w n) x v‖ ≤ g v x := by
      obtain ⟨a, h1, h2, -⟩ := dw n x hx v
      --> a : ℝ;  h1 : (fderiv ℝ (w n) x) v = a * ↑u x + (∏ i, T (arg n i x)) * (fderiv ℝ (↑u) x) v
      --> h2 : |a| ≤ 12 * (2 * C * ‖∑ e, ‖(ed e) v‖‖ * Z9.w x)
      rw [h1]; refine norm_add_le_of_le ((norm_mul_le_of_le h2 le_rfl).trans (le_of_eq ?_)) (b _)
      --> ⊢ 12 * (2 * C * ‖∑ e, ‖(ed e) v‖‖ * Z9.w x) * ‖↑u x‖ = 12 * (2 * C * ‖∑ e, ‖(ed e) v‖‖) * ‖Z9.w x * ↑u x‖
      rw [norm_mul, Real.norm_of_nonneg (Z9.pos x)]; /-> ⊢ 12 * (2 * C * ‖∑ e, ‖(ed e) v‖‖ * Z9.w x) * ‖↑u x‖ = 12 * (2 * C * ‖∑ e, ‖(ed e) v‖‖) * (Z9.w x * ‖↑u x‖) -/ ring
    exact norm_add_le_of_le (norm_sum_le_of_le _ fun i _ => norm_mul_le_of_le (d _) (d _))
      ((norm_mul_le_of_le le_rfl (norm_mul_le_of_le (b _) (b _))).trans (by simp only [norm_mul, le_rfl]))
  --> ⊢ ∀ᵐ (a : X9), Tendsto (fun n => dens Z9 d9 (-1 / s) (-B / s ^ 2) (w n) (w n) a) atTop (𝓝 (dens Z9 d9 (-1 / s) (-B / s ^ 2) (↑u) (↑u) a))
  · filter_upwards [Z9.ae] with x hx
    --> x : X9;  hx : x ∈ Z9.S
    --> ⊢ Tendsto (fun n => dens Z9 d9 (-1 / s) (-B / s ^ 2) (w n) (w n) x) atTop (𝓝 (dens Z9 d9 (-1 / s) (-B / s ^ 2) (↑u) (↑u) x))
    have ev (i) : ∀ᶠ n in atTop, 1 < arg n i x := by
      obtain ⟨e, _ | _⟩ := i
      --> e : Fin 6  ⊢ ∀ᶠ (n : ℕ) in atTop, 1 < arg n (e, false) x
      · exact (((tendsto_one_div_add_atTop_nhds_zero_nat (𝕜 := ℝ)).neg.mul_const ‖ed e x‖).add_const 3).eventually (eventually_gt_nhds (by simp))
      --> e : Fin 6  ⊢ ∀ᶠ (n : ℕ) in atTop, 1 < arg n (e, true) x
      · exact (tendsto_atTop_add_const_right _ _ ((tendsto_atTop_add_const_right _ 1 tendsto_natCast_atTop_atTop).atTop_mul_const (norm_pos_iff.2 (hx e)))).eventually_gt_atTop 1
    refine tendsto_const_nhds.congr' ((eventually_all.2 ev).mono fun n hn => ?_)
    --> n : ℕ;  hn : ∀ (i : Fin 6 × Bool), 1 < arg n i x
    --> ⊢ dens Z9 d9 (-1 / s) (-B / s ^ 2) (↑u) (↑u) x = (fun n => dens Z9 d9 (-1 / s) (-B / s ^ 2) (w n) (w n) x) n
    have o : ∏ i, T (arg n i x) = 1 := Finset.prod_eq_one fun i _ => T1 (hn i).le
    have d (v) : fderiv ℝ (w n) x v = fderiv ℝ u.1 x v := by obtain ⟨a, h1, -, h3⟩ := dw n x hx v; /-> a : ℝ;  h1 : (fderiv ℝ (w n) x) v = a * ↑u x + (∏ i, T (arg n i x)) * (fderiv ℝ (↑u) x) v;  h3 : (∀ (i : Fin 6 × Bool), 1 < arg n i x) → a = 0 -/ simp [h1, h3 hn, o]
    simp only [dens, d]; /-> ⊢ ∑ i, (fderiv ℝ (↑u) x) (d9 i) * (fderiv ℝ (↑u) x) (d9 i) + (-1 / s * Z9.w x + -B / s ^ 2) * (↑u x * ↑u x) = ∑ x_1, (fderiv ℝ (↑u) x) (d9 x_1) * (fderiv ℝ (↑u) x) (d9 x_1) + (-1 / s * Z9.w x + -B / s ^ 2) * (w n x * w n x) -/ simp only [w, o, one_mul]
end WD
end

/-! Hardy's inequality for odd functions, and for fermions. -/
noncomputable section
open MeasureTheory Filter Topology Set
namespace WD
lemma hardy_line {u u' y : ℝ → ℝ} (d : ∀ t, HasDerivAt u (u' t) t) (z : u 0 = 0) : 0 ≤ ∫ t, ((u' t - t * y t * u t) ^ 2 + 2 * y t * u t ^ 2) := by
  by_cases i : Integrable fun t => (u' t - t * y t * u t) ^ 2 + 2 * y t * u t ^ 2; swap; /-> i : ¬Integrable (fun t => (u' t - t * y t * u t) ^ 2 + 2 * y t * u t ^ 2) volume -/ · rw [integral_undef i]
  --> i : Integrable (fun t => (u' t - t * y t * u t) ^ 2 + 2 * y t * u t ^ 2) volume
  have F (t) : ∃ a, HasDerivAt (fun t => u t * u t / t) a t ∧ a ≤ (u' t - t * y t * u t) ^ 2 + 2 * y t * u t ^ 2 := by
    by_cases h : t = 0
    --> h : t = 0
    · subst h; refine ⟨u' 0 ^ 2, hasDerivAt_iff_tendsto_slope_zero.2 (((hasDerivAt_iff_tendsto_slope_zero.1 (d 0)).pow 2).congr fun t => ?_), by simp [z]⟩
      --> ⊢ (t⁻¹ • (u (0 + t) - u 0)) ^ 2 = t⁻¹ • (u (0 + t) * u (0 + t) / (0 + t) - u 0 * u 0 / 0)
      simp [z]; /-> ⊢ (t⁻¹ * u t) ^ 2 = t⁻¹ * (u t * u t / t) -/ ring
    --> h : ¬t = 0
    · refine ⟨_, ((d t).mul (d t)).div (hasDerivAt_id t) h, sub_nonneg.1 ((sq_nonneg (u' t - t * y t * u t - u t / t)).trans (le_of_eq ?_))⟩
      --> ⊢ (u' t - t * y t * u t - u t / t) ^ 2 = … - ((u' t * u t + u t * u' t) * t - (u * u) t * 1) / t ^ 2
      simp only [id, Pi.mul_apply]; field_simp; /-> ⊢ (t * (u' t - t * y t * u t) - u t) ^ 2 = t ^ 2 * ((u' t - t * y t * u t) ^ 2 + y t * u t ^ 2 * 2) - u t * (u' t * t * (1 + 1) - u t) -/ ring
  choose a ha le using F
  --> a : ℝ → ℝ;  ha : ∀ (t : ℝ), HasDerivAt (fun t => u t * u t / t) (a t) t
  --> le : ∀ (t : ℝ), a t ≤ (u' t - t * y t * u t) ^ 2 + 2 * y t * u t ^ 2
  refine ge_of_tendsto (intervalIntegral_tendsto_integral i tendsto_neg_atTop_atBot tendsto_id) ((eventually_ge_atTop 0).mono fun T hT => ?_)
  --> T : ℝ;  hT : 0 ≤ T  ⊢ 0 ≤ ∫ (x : ℝ) in -T..id T, (u' x - x * y x * u x) ^ 2 + 2 * y x * u x ^ 2
  refine le_trans ?_ (intervalIntegral.sub_le_integral_of_hasDeriv_right_of_le (neg_le_self hT) (fun t _ => (ha t).continuousAt.continuousWithinAt)
    (fun t _ => (ha t).hasDerivWithinAt) i.integrableOn fun t _ => le t)
  --> ⊢ 0 ≤ u (id T) * u (id T) / id T - u (-T) * u (-T) / -T
  simp only [div_neg, sub_neg_eq_add, ← sq]; /-> ⊢ 0 ≤ u (id T) ^ 2 / id T + u (-T) ^ 2 / T -/ positivity

def hardyDens (u : E → ℝ) (x : E) : ℝ := ∑ i, fderiv ℝ u x (ee i) ^ 2 - 9 / 4 * (‖x‖⁻¹ * u x) ^ 2
lemma hardy_int {u} (h : IsH1 Z3 u) : Integrable (hardyDens u) := (integrable_finsetSum _ fun _ _ => (h.l2d _).integrable_sq).sub (h.l2w.integrable_sq.const_mul _)
lemma hardy_node {u} (h : IsH1 Z3 u) (j) (z : ∀ x : E, x j = 0 → u x = 0) : 0 ≤ ∫ x, hardyDens u x := by
  have m := h.meas
  --> m : Measurable u
  have s (i) : MemLp (fun x : E => x i * ‖x‖⁻¹ * (‖x‖⁻¹ * u x)) 2 volume := h.l2w.mono (Measurable.aestronglyMeasurable (by fun_prop)) (.of_forall fun x => by
    --> i : Fin 3;  x : E  ⊢ ‖x.ofLp i * ‖x‖⁻¹ * (‖x‖⁻¹ * u x)‖ ≤ ‖Z3.w x * u x‖
    rw [norm_mul]; /-> ⊢ ‖x.ofLp i * ‖x‖⁻¹‖ * ‖‖x‖⁻¹ * u x‖ ≤ ‖Z3.w x * u x‖ -/ exact mul_le_of_le_one_left (norm_nonneg _) (by simpa [slope, inner_ee, norm_ee] using abs_slope (x := x) (v := ee i) (.id ℝ E)))
  have w : Integrable fun x : E => (‖x‖⁻¹ * u x) ^ 2 := h.l2w.integrable_sq
  let A (i) (x : E) := (fderiv ℝ u x (ee i) + 3 / 2 * (x i * ‖x‖⁻¹ * (‖x‖⁻¹ * u x))) ^ 2 - (if i = j then 3 else 0) * (‖x‖⁻¹ * u x) ^ 2
  let B (i) (x : E) := (‖x‖⁻¹ * u x) ^ 2 + 2 * (x i * ‖x‖⁻¹ * (‖x‖⁻¹ * u x) * (fderiv ℝ u x (ee i) - x i * ‖x‖⁻¹ * (‖x‖⁻¹ * u x)))
  have iA (i) : Integrable (A i) := ((h.l2d _).add ((s i).const_mul _)).integrable_sq.sub (w.const_mul _)
  have iB (i) : Integrable (B i) := w.add ((l2mul (s i) ((h.l2d _).sub (s i))).const_mul 2)
  have zB (i) : ∫ x, B i x = 0 := by
    refine ibp (v := ee i) ?_ (l2mul (s i) h.l2) (iB i) (by fun_prop)
    --> ⊢ ∀ᵐ (x : E), ∀ (t : ℝ), HD (fun x => x.ofLp i * ‖x‖⁻¹ * (‖x‖⁻¹ * u x) * u x) (B i (x + t • ee i)) (x + t • ee i) (ee i)
    filter_upwards [Z3.full (ee i), h.diff (ee i)] with x a b t
    --> x : E;  a : ∀ (t : ℝ), x + t • ee i ∈ Z3.S;  b : ∀ (t : ℝ), DifferentiableAt ℝ u (x + t • ee i)
    --> t : ℝ
    specialize a t; specialize b t; generalize x + t • ee i = y at a b
    --> y : E;  a : y ∈ Z3.S;  b : DifferentiableAt ℝ u y
    --> ⊢ HD (fun x => x.ofLp i * ‖x‖⁻¹ * (‖x‖⁻¹ * u x) * u x) (B i y) y (ee i)
    have r := (HD.norm (v := ee i) (.id ℝ E) a).comp (hasDerivAt_inv (norm_ne_zero_iff.2 a))
    --> r : HD (fun x => ‖(ContinuousLinearMap.id ℝ E) x‖⁻¹) (-(‖(ContinuousLinearMap.id ℝ E) y‖ ^ 2)⁻¹ * (inner ℝ ((ContinuousLinearMap.id ℝ E) (ee i)) ((ContinuousLinearMap.id ℝ E) y) * ‖(ContinuousLinearMap.id ℝ E) y‖⁻¹)) y (ee i)
    refine ((((HD.lin (EuclideanSpace.proj i)).mul r).mul (r.mul (.of b))).mul (.of b)).cast ?_
    simp [B, inner_ee, show ee i i = 1 by simp [ee]]; /-> ⊢ ((‖y‖⁻¹ + -(y.ofLp i * ((‖y‖ ^ 2)⁻¹ * (y.ofLp i * ‖y‖⁻¹)))) * (‖y‖⁻¹ * u y) + y.ofLp i * ‖y‖⁻¹ * (-((‖y‖ ^ 2)⁻¹ * (y.ofLp i * ‖y‖⁻¹) * u y) + ‖y‖⁻¹ * (fderiv ℝ u y) (ee i))) * u y + y.ofLp i * ‖y‖⁻¹ * (‖y‖⁻¹ * u y) * (fderiv ℝ u y) (ee i) = (‖y‖⁻¹ * u y) ^ 2 + 2 * (y.ofLp i * ‖y‖⁻¹ * (‖y‖⁻¹ * u y) * ((fderiv ℝ u y) (ee i) - y.ofLp i * ‖y‖⁻¹ * (‖y‖⁻¹ * u y))) -/ ring
  have pA (i) : 0 ≤ ∫ x, A i x := by
    by_cases e : i = j; swap; /-> e : ¬i = j -/ · exact integral_nonneg fun x => by simp [A, e, sq_nonneg]
    --> e : i = j
    subst e
    --> z : ∀ (x : E), x.ofLp i = 0 → u x = 0
    let L := ContinuousLinearEquiv.equivOfRightInverse (EuclideanSpace.proj i : E →L[ℝ] ℝ) (.toSpanSingleton ℝ (ee i)) fun t => by simp [ee]
    have hL (t y) : L.symm (t, y) = y.1 + t • ee i := add_comm _ _
    obtain ⟨c, hc, cv⟩ := change_vars (volume.prod .addHaar) volume L.symm
    --> c : ℝ;  hc : 0 < c
    --> cv : ∀ (f : EuclideanSpace ℝ (Fin 3) → ℝ), ∫ (x : ℝ × ↥(↑(EuclideanSpace.proj i)).ker), f (L.symm x) ∂volume.prod Measure.addHaar = c * ∫ (y : EuclideanSpace ℝ (Fin 3)), f y ∧ (Integrable f volume → Integrable (fun x => f (L.symm x)) (volume.prod Measure.addHaar))
    rw [← mul_nonneg_iff_of_pos_left hc, ← (cv _).1, integral_prod_symm _ ((cv _).2 (iA i))]
    --> ⊢ 0 ≤ ∫ (y : ↥(↑(EuclideanSpace.proj i)).ker), ∫ (x : ℝ), A i (L.symm (x, y)) ∂Measure.addHaar
    have q : Measure.QuasiMeasurePreserving L.symm (volume.prod .addHaar) volume := ⟨L.symm.continuous.measurable, Measure.absolutelyContinuous_isAddHaarMeasure _ _⟩
    refine integral_nonneg_of_ae ((Measure.ae_ae_of_ae_prod ((q.comp Measure.measurePreserving_swap.quasiMeasurePreserving).ae (h.diff (ee i)))).mono fun y hy => ?_)
    --> y : ↥(↑(EuclideanSpace.proj i)).ker
    --> hy : ∀ᵐ (y_1 : ℝ), ∀ (t : ℝ), DifferentiableAt ℝ u ((⇑L.symm ∘ Prod.swap) (y, y_1) + t • ee i)
    --> ⊢ 0 y ≤ (fun y => ∫ (x : ℝ), A i (L.symm (x, y))) y
    obtain ⟨s, hs⟩ := hy.exists
    --> s : ℝ;  hs : ∀ (t : ℝ), DifferentiableAt ℝ u ((⇑L.symm ∘ Prod.swap) (y, s) + t • ee i)
    have y0 : y.1 i = 0 := y.2
    refine (hardy_line (y := fun t => -(3 / 2) * ‖y.1 + t • ee i‖⁻¹ ^ 2) (fun t => (HD.of (f := u) (x := y.1 + t • ee i) ?_).line) (by simpa using z _ y0)).trans (le_of_eq ?_)
    --> t : ℝ  ⊢ DifferentiableAt ℝ u (↑y + t • ee i)
    · simpa [hL, sub_smul] using hs (t - s)
    --> ⊢ ∫ (t : ℝ), ((fderiv ℝ u (↑y + t • ee i)) (ee i) - t * (-(3 / 2) * ‖↑y + t • ee i‖⁻¹ ^ 2) * u (↑y + t • ee i)) ^ 2 + 2 * (-(3 / 2) * ‖↑y + t • ee i‖⁻¹ ^ 2) * u (↑y + t • ee i) ^ 2 = …
    · refine congrArg (integral volume) (funext fun t => ?_)
      --> t : ℝ  ⊢ … = A i (L.symm (t, y))
      simp only [A, hL, if_true, show (y.1 + t • ee i) i = t by simp [y0, ee]]; /-> ⊢ … = ((fderiv ℝ u (↑y + t • ee i)) (ee i) + 3 / 2 * (t * ‖↑y + t • ee i‖⁻¹ * (‖↑y + t • ee i‖⁻¹ * u (↑y + t • ee i)))) ^ 2 - 3 * (‖↑y + t • ee i‖⁻¹ * u (↑y + t • ee i)) ^ 2 -/ ring
  calc 0 ≤ ∑ i, ∫ x, (A i + B i) x := Finset.sum_nonneg fun i _ => by rw [integral_add' (iA i) (iB i), zB, add_zero]; /-> i : Fin 3;  x✝ : i ∈ Finset.univ  ⊢ 0 ≤ ∫ (a : E), A i a -/ exact pA i
    _ = ∑ i, ∫ x, (A i x - 3 / 2 * B i x) := Finset.sum_congr rfl fun i _ => by
      --> i : Fin 3;  x✝ : i ∈ Finset.univ  ⊢ ∫ (x : E), (A i + B i) x = ∫ (x : E), A i x - 3 / 2 * B i x
      rw [integral_add' (iA i) (iB i), integral_sub (iA i) ((iB i).const_mul _), integral_const_mul, zB]; /-> ⊢ (∫ (a : E), A i a) + 0 = (∫ (a : E), A i a) - 3 / 2 * 0 -/ ring
    _ = _ := by
      rw [← integral_finsetSum _ fun i _ => by exact (iA i).sub ((iB i).const_mul _)]
      --> ⊢ ∫ (a : E), ∑ i, (A i a - 3 / 2 * B i a) = ∫ (x : E), hardyDens u x
      refine integral_congr_ae (Z3.ae.mono fun x hx => ?_)
      --> x : E;  hx : x ∈ Z3.S  ⊢ (fun a => ∑ i, (A i a - 3 / 2 * B i a)) x = hardyDens u x
      have a : (x 0 ^ 2 + x 1 ^ 2 + x 2 ^ 2) * ‖x‖⁻¹ ^ 2 = 1 := by have := norm_ne_zero_iff.2 hx; rw [← norm_sq3]; /-> this : ‖x‖ ≠ 0  ⊢ ‖x‖ ^ 2 * ‖x‖⁻¹ ^ 2 = 1 -/ field_simp
      have b := Fintype.sum_ite_eq' j fun _ => (3 : ℝ)
      --> b : (∑ j_1, if j_1 = j then 3 else 0) = 3
      simp only [A, B, hardyDens, Fin.sum_univ_three] at b ⊢; /-> b : (((if 0 = j then 3 else 0) + if 1 = j then 3 else 0) + if 2 = j then 3 else 0) = 3  ⊢ (long) -/ linear_combination (‖x‖⁻¹ * u x) ^ 2 * (21 / 4 * a - b)

def flip3 (j : Fin 3) : E ≃ₗᵢ[ℝ] E := LinearIsometryEquiv.piLpCongrRight 2 fun k => if k = j then LinearIsometryEquiv.neg ℝ else .refl ℝ ℝ
lemma flip3_apply (j x i) : flip3 j x i = if i = j then -x i else x i := by by_cases h : i = j <;> simp [flip3, h]
lemma hardy_split {u} (h : IsH1 Z3 u) (j) (k : IsH1 Z3 (fun x => u x + u (flip3 j x)) → 0 ≤ ∫ x, hardyDens (fun x => u x + u (flip3 j x)) x) : 0 ≤ ∫ x, hardyDens u x := by
  have mp := (flip3 j).measurePreserving
  --> mp : MeasurePreserving (⇑(flip3 j)) volume volume
  have D (x v) : fderiv ℝ (fun x => u (flip3 j x)) x v = fderiv ℝ u (flip3 j x) (flip3 j v) := by erw [(flip3 j).toContinuousLinearEquiv.comp_right_fderiv (f := u)]; /-> ⊢ (fderiv ℝ u (↑(flip3 j) x) ∘SL ↑↑(flip3 j)) v = (fderiv ℝ u ((flip3 j) x)) ((flip3 j) v) -/ rfl
  have h' : IsH1 Z3 fun x => u (flip3 j x) := ⟨h.meas.comp mp.measurable,
    fun v => (mp.quasiMeasurePreserving.ae (h.diff (flip3 j v))).mono fun x hx t => DifferentiableAt.comp (g := u) _ (by simpa using hx t) (flip3 j).differentiableAt,
    h.l2.comp_measurePreserving mp, by simpa [Z3w, Function.comp_def] using h.l2w.comp_measurePreserving mp, fun v => by simp only [D]; /-> v : E  ⊢ MemLp (fun x => (fderiv ℝ u ((flip3 j) x)) ((flip3 j) v)) 2 volume -/ exact (h.l2d _).comp_measurePreserving mp⟩
  have a : IsH1 Z3 fun x => u x + u (flip3 j x) := (H1 Z3).add_mem h h'
  have b : IsH1 Z3 fun x => u x - u (flip3 j x) := (H1 Z3).sub_mem h h'
  have p := add_nonneg (k a) (hardy_node b j fun x hx => sub_eq_zero.2 (congrArg u (by ext i; rw [flip3_apply]; /-> x : E;  hx : x.ofLp j = 0;  i : Fin 3  ⊢ x.ofLp i = if i = j then -x.ofLp i else x.ofLp i -/ split_ifs with e <;> simp [e, hx])))
  --> p : 0 ≤ (∫ (x : E), hardyDens (fun x => u x + u ((flip3 j) x)) x) + ∫ (x : E), hardyDens (fun x => u x - u ((flip3 j) x)) x
  have e : ∫ x, hardyDens (fun x => u (flip3 j x)) x = ∫ x, hardyDens u x := by
    rw [← mp.integral_comp (flip3 j).toHomeomorph.measurableEmbedding (hardyDens u)]; congr 1; ext x
    --> x : E  ⊢ hardyDens (fun x => u ((flip3 j) x)) x = hardyDens u ((flip3 j) x)
    simp only [hardyDens, D, LinearIsometryEquiv.norm_map]; congr 1; refine Finset.sum_congr rfl fun i _ => ?_
    --> i : Fin 3;  x✝ : i ∈ Finset.univ
    --> ⊢ (fderiv ℝ u ((flip3 j) x)) ((flip3 j) (ee i)) ^ 2 = (fderiv ℝ u ((flip3 j) x)) (ee i) ^ 2
    rw [show flip3 j (ee i) = if i = j then -ee i else ee i by ext l; by_cases a : i = j <;> by_cases b : l = i <;> simp_all [flip3_apply, ee]]; /-> ⊢ (fderiv ℝ u ((flip3 j) x)) (if i = j then -ee i else ee i) ^ 2 = (fderiv ℝ u ((flip3 j) x)) (ee i) ^ 2 -/ split_ifs <;> simp
  have e2 : ∫ x, (hardyDens (fun x => u x + u (flip3 j x)) x + hardyDens (fun x => u x - u (flip3 j x)) x) = ∫ x, 2 * (hardyDens u x + hardyDens (fun x => u (flip3 j x)) x) := by
    refine integral_congr_ae ?_
    --> ⊢ (fun x => …) =ᵐ[volume] fun x => …
    filter_upwards [h.ae, h'.ae] with x a b
    --> x : E;  a : DifferentiableAt ℝ u x;  b : DifferentiableAt ℝ (fun x => u ((flip3 j) x)) x
    --> ⊢ hardyDens (fun x => u x + u ((flip3 j) x)) x + hardyDens (fun x => u x - u ((flip3 j) x)) x = 2 * (hardyDens u x + hardyDens (fun x => u ((flip3 j) x)) x)
    simp [hardyDens, fderiv_fun_add a b, fderiv_fun_sub a b, Fin.sum_univ_three]; ring
  rw [← integral_add (hardy_int a) (hardy_int b), e2, integral_const_mul, integral_add (hardy_int h) (hardy_int h'), e] at p; /-> p : 0 ≤ 2 * ((∫ (a : E), hardyDens u a) + ∫ (x : E), hardyDens u x) -/ linarith
theorem hardy_odd {u} (h : IsH1 Z3 u) (odd : ∀ x, u (-x) = -u x) : 0 ≤ ∫ x, hardyDens u x :=
  hardy_split h 0 fun h => hardy_split h 1 fun h => hardy_node h 2 fun x hx => by
    --> ⊢ u x + u ((flip3 0) x) + (u ((flip3 1) x) + u ((flip3 0) ((flip3 1) x))) = 0
    rw [show flip3 0 (flip3 1 x) = -x by ext i; fin_cases i <;> simp [flip3_apply, hx], show flip3 0 x = -flip3 1 x by ext i; fin_cases i <;> simp [flip3_apply, hx], odd, odd]; /-> ⊢ u x + -u ((flip3 1) x) + (u ((flip3 1) x) + -u x) = 0 -/ ring

/-- The root of the sum of the inverse squared distances. -/
def hw (x : X9) : ℝ := √(∑ e, ‖ed e x‖⁻¹ ^ 2)
lemma hw_sq (x) : hw x ^ 2 = ∑ e, ‖ed e x‖⁻¹ ^ 2 := Real.sq_sqrt (by positivity)
lemma hw_pos {x} (h : x ∈ Z9.S) : 0 < hw x := Real.sqrt_pos.2 (Finset.sum_pos (fun e _ => by have := norm_pos_iff.2 (h e); positivity) Finset.univ_nonempty)
@[fun_prop] lemma hw_meas : Measurable hw := by unfold hw; /-> ⊢ Measurable fun x => √(∑ e, ‖(ed e) x‖⁻¹ ^ 2) -/ fun_prop
lemma below_l2 (u : H1 Z9) {f : X9 → ℝ} (m : Measurable f) (h : ∀ x, 0 ≤ f x ∧ f x ≤ Z9.w x) : MemLp (fun x => f x * u.1 x) 2 volume :=
  (isH1 u).l2w.mono (m.mul (isH1 u).meas).aestronglyMeasurable (.of_forall fun x => by
    --> ⊢ ‖f x * ↑u x‖ ≤ ‖Z9.w x * ↑u x‖
    simp only [norm_mul, Real.norm_of_nonneg (h x).1, Real.norm_of_nonneg (Z9.pos x)]; gcongr; /-> ⊢ f x ≤ Z9.w x -/ exact (h x).2)
lemma hw_l2 (u : H1 Z9) : MemLp (fun x => hw x * u.1 x) 2 volume := below_l2 u hw_meas fun x =>
  ⟨Real.sqrt_nonneg _, Real.sqrt_le_iff.2 ⟨Z9.pos x, Finset.sum_sq_le_sq_sum_of_nonneg fun _ _ => by positivity⟩⟩
def iph : H1 Z9 →ₗ[ℝ] H1 Z9 →ₗ[ℝ] ℝ := LinearMap.mk₂ ℝ (fun u w => ∫ x, hw x * u.1 x * (hw x * w.1 x))
  (fun u v w => by rw [← integral_add (l2mul (hw_l2 _) (hw_l2 _)) (l2mul (hw_l2 _) (hw_l2 _))]; /-> ⊢ ∫ (x : X9), hw x * ↑(u + v) x * (hw x * ↑w x) = ∫ (a : X9), hw a * ↑u a * (hw a * ↑w a) + hw a * ↑v a * (hw a * ↑w a) -/ simp [mul_add, add_mul])
  (fun c u w => by rw [← integral_smul]; congr 1; ext x; simp; /-> x : X9  ⊢ hw x * (c * ↑u x) * (hw x * ↑w x) = c * (hw x * ↑u x * (hw x * ↑w x)) -/ ring)
  (fun u v w => by rw [← integral_add (l2mul (hw_l2 _) (hw_l2 _)) (l2mul (hw_l2 _) (hw_l2 _))]; /-> ⊢ ∫ (x : X9), hw x * ↑u x * (hw x * ↑(v + w) x) = ∫ (a : X9), hw a * ↑u a * (hw a * ↑v a) + hw a * ↑u a * (hw a * ↑w a) -/ simp [mul_add])
  (fun c u w => by rw [← integral_smul]; congr 1; ext x; simp; /-> x : X9  ⊢ hw x * ↑u x * (hw x * (c * ↑w x)) = c * (hw x * ↑u x * (hw x * ↑w x)) -/ ring)
lemma iph_apply (u w) : iph u w = ∫ x, hw x * u.1 x * (hw x * w.1 x) := rfl
theorem hardy_fermi (u : H1 Z9) (h : Fermi u.1) : 9 / 8 * iph u u ≤ form Z9 d9 0 0 u u := by
  obtain ⟨f, fi, f1, f2⟩ := hall_post u h 0 0
  --> f : X9 → ℝ;  fi : Integrable f volume;  f1 : ((form Z9 d9 (0 / 2) (3 * 0)) u) u = 3 * ∫ (x : X9), f x
  --> f2 : ∀ (x : X9), f x = ∑ i, (fderiv ℝ (↑u) x) (vec9 1 0 0 i) ^ 2 + (0 * ‖x.1‖⁻¹ + 0) * (↑u x * ↑u x)
  have iV (e) := (below_l2 u (f := fun x => ‖ed e x‖⁻¹) (by fun_prop) fun x => ⟨by positivity, le_Z9w e x⟩).integrable_sq
  --> iV : ∀ (e : Fin 6), Integrable (fun x => (‖(ed e) x‖⁻¹ * ↑u x) ^ 2) volume
  have V (e) : ∫ x, (‖ed e x‖⁻¹ * u.1 x) ^ 2 = ∫ x, (‖ed 0 x‖⁻¹ * u.1 x) ^ 2 := by
    induction e using edge_ind with
    --> ⊢ ∫ (x : X9), (‖(ed 0) x‖⁻¹ * ↑u x) ^ 2 = ∫ (x : X9), (‖(ed 0) x‖⁻¹ * ↑u x) ^ 2
    | h0 => rfl
    --> j : Fin 3;  ih : ∫ (x : X9), (‖(ed e) x‖⁻¹ * ↑u x) ^ 2 = ∫ (x : X9), (‖(ed 0) x‖⁻¹ * ↑u x) ^ 2
    --> ⊢ ∫ (x : X9), (‖(ed (sg j e)) x‖⁻¹ * ↑u x) ^ 2 = ∫ (x : X9), (‖(ed 0) x‖⁻¹ * ↑u x) ^ 2
    | h j e ih => rw [← ih, ← inv_int (tr_inv j) fun x => (‖ed e x‖⁻¹ * _) ^ 2]; /-> ⊢ ∫ (x : X9), (‖(ed (sg j e)) x‖⁻¹ * ↑u x) ^ 2 = ∫ (x : X9), (‖(ed e) ((tr j) x)‖⁻¹ * ↑u ((tr j) x)) ^ 2 -/ simp [ed_tr, h.anti]
  have e : iph u u = ∑ e, ∫ x, (‖ed e x‖⁻¹ * u.1 x) ^ 2 := by rw [← integral_finsetSum _ fun e _ => iV e]; /-> ⊢ (iph u) u = ∫ (a : X9), ∑ i, (‖(ed i) a‖⁻¹ * ↑u a) ^ 2 -/ simp only [iph_apply, ← sq, mul_pow, hw_sq, Finset.sum_mul]
  have P : 0 ≤ ∫ x, (f x - 9 / 4 * (‖ed 0 x‖⁻¹ * u.1 x) ^ 2) := by
    refine le_of_le_of_eq (integral_nonneg_of_ae ?_) (integral_prod_symm _ (fi.sub ((iV 0).const_mul (9 / 4)))).symm
    --> ⊢ 0 ≤ᵐ[volume] fun x => ∫ (x_1 : E), (f - fun x => 9 / 4 * (‖(ed 0) x‖⁻¹ * ↑u x) ^ 2) (x_1, x)
    filter_upwards [fibre u h] with y ⟨h1, h2⟩
    --> y : E × E;  h1 : IsH1 Z3 fun x => ↑u (x, y)
    --> h2 : ∀ᵐ (x : E), ∀ (i : Fin 3), (fderiv ℝ (fun x => ↑u (x, y)) x) (ee i) = (fderiv ℝ ↑u (x, y)) (vec9 1 0 0 i)
    --> ⊢ 0 y ≤ ∫ (x : E), (f - fun x => 9 / 4 * (‖(ed 0) x‖⁻¹ * ↑u x) ^ 2) (x, y)
    refine (hardy_odd h1 fun x => by simpa [tr, lin9_apply, comb_apply] using h.anti 0 (x, y)).trans (integral_congr_ae ?_).le
    --> ⊢ (hardyDens fun x => ↑u (x, y)) =ᵐ[volume] fun x => (f - fun x => 9 / 4 * (‖(ed 0) x‖⁻¹ * ↑u x) ^ 2) (x, y)
    filter_upwards [h2] with x hx; /-> x : E;  hx : ∀ (i : Fin 3), (fderiv ℝ (fun x => ↑u (x, y)) x) (ee i) = (fderiv ℝ ↑u (x, y)) (vec9 1 0 0 i)  ⊢ hardyDens (fun x => ↑u (x, y)) x = (f - fun x => 9 / 4 * (‖(ed 0) x‖⁻¹ * ↑u x) ^ 2) (x, y) -/ simp [hardyDens, hx, f2, ed_zero]
  rw [integral_sub fi ((iV 0).const_mul _), integral_const_mul] at P; rw [zero_div, mul_zero] at f1
  --> f1 : ((form Z9 d9 0 0) u) u = 3 * ∫ (x : X9), f x
  --> P : 0 ≤ ∫ (a : X9), f a ∂volume - 9 / 4 * ∫ (a : X9), (‖(ed 0) a‖⁻¹ * ↑u a) ^ 2 ∂volume
  rw [e, f1, Finset.sum_congr rfl fun e _ => V e, Fin.sum_univ_six]; /-> ⊢ 9 / 8 * ((((((∫ (x : X9), (‖(ed 0) x‖⁻¹ * ↑u x) ^ 2) + ∫ (x : X9), (‖(ed 0) x‖⁻¹ * ↑u x) ^ 2) + ∫ (x : X9), (‖(ed 0) x‖⁻¹ * ↑u x) ^ 2) + ∫ (x : X9), (‖(ed 0) x‖⁻¹ * ↑u x) ^ 2) + ∫ (x : X9), (‖(ed 0) x‖⁻¹ * ↑u x) ^ 2) + ∫ (x : X9), (‖(ed 0) x‖⁻¹ * ↑u x) ^ 2) ≤ 3 * ∫ (x : X9), f x -/ linarith only [P]
end WD
end

/-! Temple's inequality, with Hardy's weight in place of a constant gap. -/
noncomputable section
open MeasureTheory Filter Topology
namespace WD
/-- The form is nonnegative on even states, and above `g` times Hardy's weight on all but one odd state. -/
def HasGap (a L g : ℝ) : Prop := (∀ u : H1 Z9, Fermi u.1 → (∀ x, u.1 (-x) = 1 * u.1 x) → 0 ≤ form Z9 d9 a L u u) ∧
  ∃ χ : H1 Z9 →ₗ[ℝ] ℝ, ∀ u : H1 Z9, Fermi u.1 → (∀ x, u.1 (-x) = -1 * u.1 x) → χ u = 0 → g * iph u u ≤ form Z9 d9 a L u u
lemma iph_nonneg (u) : 0 ≤ iph u u := integral_nonneg fun _ => mul_self_nonneg _

set_option maxHeartbeats 1000000 in
theorem temple {a L g v : ℝ} (G : HasGap a L g) (hg : 0 < g) (ψ : H1 Z9) (hψ : Fermi ψ.1) (odd : ∀ x, ψ.1 (-x) = -1 * ψ.1 x)
    (v0 : 0 ≤ v) (hv : ∀ w, form Z9 d9 a L ψ w ^ 2 ≤ v * iph w w) (main : v < g * form Z9 d9 a L ψ ψ)
    (u : H1 Z9) (hu : Fermi u.1) (u' : H1 Z9) (hu' : Fermi u'.1) (e : ∀ x, u'.1 x = u.1 (-x)) : 0 ≤ form Z9 d9 a L u u := by
  obtain ⟨G1, χ, G2⟩ := G
  --> G1 : ∀ (u : ↥(H1 Z9)), Fermi ↑u → (∀ (x : X9), ↑u (-x) = 1 * ↑u x) → 0 ≤ ((form Z9 d9 a L) u) u
  --> χ : ↥(H1 Z9) →ₗ[ℝ] ℝ
  --> G2 : ∀ (u : ↥(H1 Z9)), Fermi ↑u → (∀ (x : X9), ↑u (-x) = -1 * ↑u x) → χ u = 0 → g * (iph u) u ≤ ((form Z9 d9 a L) u) u
  set Q := form Z9 d9 a L with hQ
  --> ⊢ 0 ≤ (Q u) u
  have Qs : ∀ u v, Q u v = Q v u := form_comm _ _ _ _
  have Is (u v) : iph u v = iph v u := by simp only [iph_apply, mul_comm]
  have q0 : 0 < Q ψ ψ := pos_of_mul_pos_right (v0.trans_lt main) hg.le
  have neg : Q ψ ψ < g * iph ψ ψ := by
    by_contra! h
    --> h : g * (iph ψ) ψ ≤ (Q ψ) ψ  ⊢ False
    linarith only [mul_le_mul_of_nonneg_left (hv ψ) hg.le, mul_le_mul_of_nonneg_left h v0, mul_lt_mul_of_pos_left main q0]
  have O (u : H1 Z9) (hu : Fermi u.1) (o : ∀ x, u.1 (-x) = -1 * u.1 x) : 0 ≤ Q u u := by
    have pos (s t : ℝ) (h : s * χ u + t * χ ψ = 0) : g * iph (s • u + t • ψ) (s • u + t • ψ) ≤ Q (s • u + t • ψ) (s • u + t • ψ) := by
      exact G2 (s • u + t • ψ) (hu.comb hψ s t) (fun x => by simp [o, odd]; ring) (by simpa using h)
    have c0 : χ ψ ≠ 0 := fun h => by have := pos 0 1 (by simp [h]); simp at this; /-> h : χ ψ = 0;  this : g * (iph ψ) ψ ≤ (Q ψ) ψ  ⊢ False -/ linarith
    obtain ⟨t, w, rfl, hw⟩ : ∃ (t : ℝ) (w : H1 Z9), u = w + t • ψ ∧ Q ψ w = g * iph ψ w := by
      refine ⟨(Q ψ u - g * iph ψ u) / (Q ψ ψ - g * iph ψ ψ), _, (sub_add_cancel _ _).symm, ?_⟩
      --> ⊢ (Q ψ) (u - (((Q ψ) u - g * (iph ψ) u) / ((Q ψ) ψ - g * (iph ψ) ψ)) • ψ) = g * (iph ψ) (u - (((Q ψ) u - g * (iph ψ) u) / ((Q ψ) ψ - g * (iph ψ) ψ)) • ψ)
      have := (sub_neg.2 neg).ne
      --> this : (Q ψ) ψ - g * (iph ψ) ψ ≠ 0
      simp only [map_sub, map_smul, smul_eq_mul]; field_simp; /-> ⊢ (Q ψ) u * ((Q ψ) ψ - g * (iph ψ) ψ) - ((Q ψ) u - g * (iph ψ) u) * (Q ψ) ψ = g * ((iph ψ) u * ((Q ψ) ψ - g * (iph ψ) ψ) - ((Q ψ) u - g * (iph ψ) u) * (iph ψ) ψ) -/ ring
    --> ⊢ 0 ≤ (Q (w + t • ψ)) (w + t • ψ)
    have p := pos 1 (-(χ w / χ ψ) - t) (by simp only [map_add, map_smul, smul_eq_mul]; field_simp; /-> ⊢ χ w + t * χ ψ + (-χ w - t * χ ψ) = 0 -/ ring)
    --> p : g * (iph (1 • (w + t • ψ) + (-(χ w / χ ψ) - t) • ψ)) (1 • (w + t • ψ) + (-(χ w / χ ψ) - t) • ψ) ≤ (Q (1 • (w + t • ψ) + (-(χ w / χ ψ) - t) • ψ)) (1 • (w + t • ψ) + (-(χ w / χ ψ) - t) • ψ)
    have cs := hv w
    --> cs : (Q ψ) w ^ 2 ≤ v * (iph w) w
    simp only [map_add, map_smul, LinearMap.add_apply, LinearMap.smul_apply, smul_eq_mul, Qs w ψ, Is w ψ, hw] at p cs ⊢
    --> cs : (g * (iph ψ) w) ^ 2 ≤ v * (iph w) w
    --> ⊢ 0 ≤ (Q w) w + t * (g * (iph ψ) w) + t * (g * (iph ψ) w + t * (Q ψ) ψ)
    have p2 : g * iph w w ≤ Q w w := by linarith only [p, mul_le_mul_of_nonneg_left neg.le (sq_nonneg (χ w / χ ψ))]
    refine le_of_mul_le_mul_left ?_ q0
    --> ⊢ (Q ψ) ψ * 0 ≤ (Q ψ) ψ * ((Q w) w + t * (g * (iph ψ) w) + t * (g * (iph ψ) w + t * (Q ψ) ψ))
    linarith only [cs, sq_nonneg (t * Q ψ ψ + g * iph ψ w), mul_le_mul_of_nonneg_right main.le (iph_nonneg w), mul_le_mul_of_nonneg_left p2 q0.le]
  have pe (x) : ((1 / 2 : ℝ) • u + (1 / 2 : ℝ) • u').1 (-x) = 1 * ((1 / 2 : ℝ) • u + (1 / 2 : ℝ) • u').1 x := by simp [e]; /-> ⊢ 2⁻¹ * ↑u (-x) + 2⁻¹ * ↑u x = 2⁻¹ * ↑u x + 2⁻¹ * ↑u (-x) -/ ring
  have po (x) : ((1 / 2 : ℝ) • u + (-1 / 2 : ℝ) • u').1 (-x) = -1 * ((1 / 2 : ℝ) • u + (-1 / 2 : ℝ) • u').1 x := by simp [e]; /-> ⊢ 2⁻¹ * ↑u (-x) + -1 / 2 * ↑u x = -(-1 / 2 * ↑u (-x)) + -(2⁻¹ * ↑u x) -/ ring
  have k1 := G1 _ (hu.comb hu' _ _) pe
  --> k1 : 0 ≤ (Q ((1 / 2) • u + (1 / 2) • u')) ((1 / 2) • u + (1 / 2) • u')
  have k2 := O _ (hu.comb hu' _ _) po
  --> k2 : 0 ≤ (Q ((1 / 2) • u + (-1 / 2) • u')) ((1 / 2) • u + (-1 / 2) • u')
  rw [show u = ((1 / 2 : ℝ) • u + (1 / 2 : ℝ) • u') + ((1 / 2 : ℝ) • u + (-1 / 2 : ℝ) • u') by module]
  --> ⊢ 0 ≤ (Q ((1 / 2) • u + (1 / 2) • u' + ((1 / 2) • u + (-1 / 2) • u'))) ((1 / 2) • u + (1 / 2) • u' + ((1 / 2) • u + (-1 / 2) • u'))
  generalize (1 / 2 : ℝ) • u + (1 / 2 : ℝ) • u' = p at pe k1
  --> p : ↥(H1 Z9);  pe : ∀ (x : X9), ↑p (-x) = 1 * ↑p x;  k1 : 0 ≤ (Q p) p
  --> ⊢ 0 ≤ (Q (p + ((1 / 2) • u + (-1 / 2) • u'))) (p + ((1 / 2) • u + (-1 / 2) • u'))
  generalize (1 / 2 : ℝ) • u + (-1 / 2 : ℝ) • u' = q at po k2
  --> q : ↥(H1 Z9);  po : ∀ (x : X9), ↑q (-x) = -1 * ↑q x;  k2 : 0 ≤ (Q q) q  ⊢ 0 ≤ (Q (p + q)) (p + q)
  have z : Q p q = 0 := by
    have i : Function.Involutive (-ContinuousLinearMap.id ℝ X9) := fun x => by simp
    have d {u : X9 → ℝ} {s} (h : ∀ x, u (-x) = s * u x) (x v) : fderiv ℝ u (-x) v = -s * fderiv ℝ u x v := by
      simpa using inv_deriv i (u := u) h x (-v)
    rw [hQ, form_apply, ← self_eq_neg, ← integral_neg, ← inv_int i]; congr 1; ext x
    --> x : X9  ⊢ dens Z9 d9 a L (↑p) (↑q) ((-ContinuousLinearMap.id ℝ X9) x) = -dens Z9 d9 a L (↑p) (↑q) x
    simp [dens, d pe, d po, pe, po, Z9w]; /-> ⊢ -∑ x_1, (fderiv ℝ (↑p) x) (d9 x_1) * (fderiv ℝ (↑q) x) (d9 x_1) + -((a * ∑ x_1, ‖(ed x_1) x‖⁻¹ + L) * (↑p x * ↑q x)) = -((a * ∑ e, ‖(ed e) x‖⁻¹ + L) * (↑p x * ↑q x)) + -∑ i, (fderiv ℝ (↑p) x) (d9 i) * (fderiv ℝ (↑q) x) (d9 i) -/ ring
  simp only [map_add, LinearMap.add_apply, Qs q p, z]; /-> ⊢ 0 ≤ (Q p) p + 0 + (0 + (Q q) q) -/ linarith only [k1, k2]
end WD
end

/-! Green's identity, and the integrals over triangles and tetrahedra. -/
noncomputable section
open MeasureTheory Filter Topology Set
namespace WD
def pmN (s e : ℕ) : ℕ := (s % 3 + e % 3 * (1 + s / 3 % 2)) % 3 + 3 * ((e / 3 + (if s / 6 = 0 ∨ s / 6 = e % 3 + 1 then 0 else 1)) % 2)
/-- The 24 permutations of the particles, acting on the edges. -/
def pm (s : Fin 24) (e : Fin 6) : Fin 6 := ⟨pmN s e, by unfold pmN; /-> ⊢ (↑s % 3 + ↑e % 3 * (1 + ↑s / 3 % 2)) % 3 + 3 * ((↑e / 3 + if ↑s / 6 = 0 ∨ ↑s / 6 = ↑e % 3 + 1 then 0 else 1) % 2) < 6 -/ omega⟩
lemma pm_ind {P : (Fin 6 → Fin 6) → Prop} (h0 : P id) (h : ∀ j f, P f → P (sg j ∘ f)) (s) : P (pm s) := by
  have : ∀ s e, pm s e = (![[], [2, 1], [1, 2], [1], [2], [1, 2, 1], [0, 1], [2, 0], [1, 2, 0, 1], [0], [2, 0, 1], [1, 2, 0], [2, 0, 1, 2], [0, 1, 2, 0], [0, 2], [1, 2, 0, 1, 2], [0, 1, 2], [0, 2, 0], [0, 1, 2, 0, 1, 2], [0, 1, 2, 1], [0, 2, 0, 1], [0, 2, 0, 1, 2], [0, 1, 2, 0, 1], [0, 2, 1]] s).foldr (fun j f => sg j ∘ f) id e := by decide +kernel
  rw [funext (this s)]; /-> ⊢ P (List.foldr (fun j f => sg j ∘ f) id (![[], [2, 1], [1, 2], [1], [2], [1, 2, 1], [0, 1], [2, 0], [1, 2, 0, 1], [0], [2, 0, 1], [1, 2, 0], [2, 0, 1, 2], [0, 1, 2, 0], [0, 2], [1, 2, 0, 1, 2], [0, 1, 2], [0, 2, 0], [0, 1, 2, 0, 1, 2], [0, 1, 2, 1], [0, 2, 0, 1], [0, 2, 0, 1, 2], [0, 1, 2, 0, 1], [0, 2, 1]] s)) -/ exact List.foldrRecOn _ _ h0 fun f hf j _ => h j f hf
section
variable {Y : Type} [NormedAddCommGroup Y] [NormedSpace ℝ Y]
variable [FiniteDimensional ℝ Y] [MeasurableSpace Y] [BorelSpace Y] [Nontrivial Y] {μ : Measure Y} [μ.IsAddHaarMeasure]
lemma polar_mp : MeasurePreserving (fun p : Metric.sphere (0 : Y) 1 × Ioi (0 : ℝ) => p.2.1 • p.1.1) (μ.toSphere.prod (.volumeIoiPow (Module.finrank ℝ Y - 1))) μ := by
  have a := measurePreserving_subtype_coe (μa := μ) (measurableSet_singleton (0 : Y)).compl
  --> a : MeasurePreserving Subtype.val (Measure.comap Subtype.val μ) (μ.restrict {0}ᶜ)
  rw [restrict_compl_singleton] at a
  --> a : MeasurePreserving Subtype.val (Measure.comap Subtype.val μ) μ
  exact a.comp (μ.measurePreserving_homeomorphUnitSphereProd.symm (homeomorphUnitSphereProd Y).toMeasurableEquiv)
lemma polar {f : Y → ℝ} (h : Integrable f μ) {n : ℕ} (hn : Module.finrank ℝ Y - 1 = n) :
    (∀ᵐ w ∂μ.toSphere, IntegrableOn (fun t : ℝ => t ^ n * f (t • w.1)) (Ioi 0)) ∧ ∫ x, f x ∂μ = ∫ w, (∫ t in Ioi (0 : ℝ), t ^ n * f (t • w.1)) ∂μ.toSphere := by
  have m := polar_mp (μ := μ); rw [hn] at m
  --> m : MeasurePreserving (fun p => ↑p.2 • ↑p.1) (μ.toSphere.prod (Measure.volumeIoiPow n)) μ
  have i := m.integrable_comp_of_integrable h
  --> i : Integrable (f ∘ fun p => ↑p.2 • ↑p.1) (μ.toSphere.prod (Measure.volumeIoiPow n))
  constructor
  --> ⊢ ∀ᵐ (w : ↑(Metric.sphere 0 1)) ∂μ.toSphere, IntegrableOn (fun t => t ^ n * f (t • ↑w)) (Ioi 0) volume
  · filter_upwards [i.prod_right_ae] with w hw
    --> w : ↑(Metric.sphere 0 1)
    --> hw : Integrable (fun y => (f ∘ fun p => ↑p.2 • ↑p.1) (w, y)) (Measure.volumeIoiPow n)
    rw [Measure.volumeIoiPow, integrable_withDensity_iff_integrable_smul' (by fun_prop) (by simp)] at hw
    --> hw : Integrable (fun x => (ENNReal.ofReal (↑x ^ n)).toReal • (f ∘ fun p => ↑p.2 • ↑p.1) (w, x)) (Measure.comap Subtype.val volume)
    exact (integrableOn_iff_comap_subtypeVal measurableSet_Ioi).2 (hw.congr (.of_forall fun t => by simp [ENNReal.toReal_ofReal (pow_nonneg t.2.out.le n)]))
  --> ⊢ ∫ (x : Y), f x ∂μ = ∫ (w : ↑(Metric.sphere 0 1)), ∫ (t : ℝ) in Ioi 0, t ^ n * f (t • ↑w) ∂μ.toSphere
  · conv_lhs => rw [← m.map_eq]
    --> ⊢ ∫ (x : Y), f x ∂Measure.map (fun p => ↑p.2 • ↑p.1) (μ.toSphere.prod (Measure.volumeIoiPow n)) = …
    rw [integral_map m.aemeasurable (by rw [m.map_eq]; exact h.1)]; refine (integral_prod _ i).trans ?_
    --> ⊢ ∫ (x : ↑(Metric.sphere 0 1)), ∫ (y : ↑(Ioi 0)), (f ∘ fun p => ↑p.2 • ↑p.1) (x, y) ∂Measure.volumeIoiPow n ∂μ.toSphere = …
    congr 1; ext w
    --> w : ↑(Metric.sphere 0 1)
    --> ⊢ ∫ (y : ↑(Ioi 0)), (f ∘ fun p => ↑p.2 • ↑p.1) (w, y) ∂Measure.volumeIoiPow n = …
    rw [Measure.volumeIoiPow, integral_withDensity_eq_integral_toReal_smul (by fun_prop) (by simp), ← integral_subtype_comap measurableSet_Ioi]
    --> ⊢ ∫ (x : ↑(Ioi 0)), (ENNReal.ofReal (↑x ^ n)).toReal • (f ∘ fun p => ↑p.2 • ↑p.1) (w, x) ∂Measure.comap Subtype.val volume = ∫ (x : ↑(Ioi 0)), ↑x ^ n * f (↑x • ↑w) ∂Measure.comap Subtype.val volume
    congr 1; ext t; /-> t : ↑(Ioi 0)  ⊢ (ENNReal.ofReal (↑t ^ n)).toReal • (f ∘ fun p => ↑p.2 • ↑p.1) (w, t) = ↑t ^ n * f (↑t • ↑w) -/ simp [ENNReal.toReal_ofReal (pow_nonneg t.2.out.le n)]
lemma polar_ae {P : Y → Prop} (h : ∀ᵐ x ∂μ, P x) : ∀ᵐ w ∂μ.toSphere, ∃ t : ℝ, P (t • w.1) := by
  have : NeZero (Measure.volumeIoiPow (Module.finrank ℝ Y - 1)) := ⟨fun e => by
    --> e : Measure.volumeIoiPow (Module.finrank ℝ Y - 1) = 0  ⊢ False
    have := Measure.volumeIoiPow_apply_Iio (Module.finrank ℝ Y - 1) ⟨1, mem_Ioi.2 one_pos⟩
    --> this : (Measure.volumeIoiPow (Module.finrank ℝ Y - 1)) (Iio ⟨1, ⋯⟩) = ENNReal.ofReal (↑⟨1, ⋯⟩ ^ (Module.finrank ℝ Y - 1 + 1) / (↑(Module.finrank ℝ Y - 1) + 1))
    rw [e] at this; /-> this : 0 (Iio ⟨1, ⋯⟩) = ENNReal.ofReal (↑⟨1, ⋯⟩ ^ (Module.finrank ℝ Y - 1 + 1) / (↑(Module.finrank ℝ Y - 1) + 1)) -/ exact (ENNReal.ofReal_pos.2 (by positivity)).ne this⟩
  filter_upwards [Measure.ae_ae_of_ae_prod (polar_mp.quasiMeasurePreserving.ae h)] with w hw
  --> w : ↑(Metric.sphere 0 1)
  --> hw : ∀ᵐ (y : ↑(Ioi 0)) ∂Measure.volumeIoiPow (Module.finrank ℝ Y - 1), P (↑y • ↑w)
  obtain ⟨t, ht⟩ := hw.exists; /-> t : ↑(Ioi 0);  ht : P (↑t • ↑w) -/ exact ⟨t, ht⟩
end

def fm (μ : ℝ) (m : ℕ) (r : ℝ) : ℝ := r ^ m * Real.exp (-(μ * r)) / r
def dm (μ : ℝ) (m : ℕ) (r : ℝ) : ℝ := (m - 1 - μ * r) / r
def lm (μ : ℝ) (m : ℕ) (r : ℝ) : ℝ := μ ^ 2 - 2 * μ * m / r + m * (m - 1) / r ^ 2
def cs (a b c : ℝ) : ℝ := (a ^ 2 + b ^ 2 - c ^ 2) / (2 * a * b)
lemma fm_lm (μ m r) : fm μ m r * lm μ m r = μ ^ 2 * fm μ m r + -(2 * μ * m) * fm μ (m - 1) r + m * (m - 1 : ℕ) * fm μ (m - 2) r := by
  by_cases h : r = 0; /-> h : r = 0 -/ · simp [h, fm]
  --> h : ¬r = 0
  rcases m with _ | _ | m <;> simp [fm, lm, pow_succ] <;> field_simp <;> ring
lemma cs_eq (x y : E) : cs ‖x‖ ‖x - y‖ ‖y‖ = inner ℝ x (x - y) / (‖x‖ * ‖x - y‖) := by
  rw [cs, norm_sub_sq_real, inner_sub_right, real_inner_self_eq_norm_sq]; /-> ⊢ (‖x‖ ^ 2 + (‖x‖ ^ 2 - 2 * inner ℝ x y + ‖y‖ ^ 2) - ‖y‖ ^ 2) / (2 * ‖x‖ * ‖x - y‖) = (‖x‖ ^ 2 - inner ℝ x y) / (‖x‖ * ‖x - y‖) -/ ring
lemma cs_le (x y : E) : |cs ‖x‖ ‖x - y‖ ‖y‖| ≤ 1 := by rw [cs_eq]; /-> ⊢ |inner ℝ x (x - y) / (‖x‖ * ‖x - y‖)| ≤ 1 -/ exact abs_real_inner_div_norm_mul_norm_le_one _ _
lemma hd_pe (μ : ℝ) (m : ℕ) (r : ℝ) : HasDerivAt (fun r => r ^ m * Real.exp (-(μ * r))) ((m * r ^ (m - 1) - μ * r ^ m) * Real.exp (-(μ * r))) r :=
  ((hasDerivAt_pow m r).mul ((hasDerivAt_id r).const_mul μ).neg.exp).congr_deriv (by simp; /-> ⊢ ↑m * r ^ (m - 1) * Real.exp (-(μ * r)) + -(r ^ m * (Real.exp (-(μ * r)) * μ)) = (↑m * r ^ (m - 1) - μ * r ^ m) * Real.exp (-(μ * r)) -/ ring)
lemma hd_fm (μ m) {x p : E} (h : x ≠ p) : HD (fun x => fm μ m ‖x - p‖) (‖x‖ * (fm μ m ‖x - p‖ * dm μ m ‖x - p‖ * cs ‖x‖ ‖x - p‖ ‖p‖)) x x := by
  have h0 := norm_ne_zero_iff.2 (sub_ne_zero.2 h)
  --> h0 : ‖x - p‖ ≠ 0
  obtain ⟨L, h1, h2⟩ := HD.norm (x := x - p) (v := x) (.id ℝ E) (sub_ne_zero.2 h)
  --> L : E →L[ℝ] ℝ;  h1 : HasFDerivAt (fun x => ‖(ContinuousLinearMap.id ℝ E) x‖) L (x - p)
  --> h2 : L x = inner ℝ ((ContinuousLinearMap.id ℝ E) x) ((ContinuousLinearMap.id ℝ E) (x - p)) * ‖(ContinuousLinearMap.id ℝ E) (x - p)‖⁻¹
  have : HD (fun x => ‖x - p‖) (inner ℝ x (x - p) * ‖x - p‖⁻¹) x x := ⟨L, (hasFDerivAt_comp_sub p).2 h1, h2⟩
  refine (this.comp (φ := fm μ m) ((hd_pe μ m _).div (hasDerivAt_id _) h0)).cast ?_
  --> ⊢ ((↑m * ‖x - p‖ ^ (m - 1) - μ * ‖x - p‖ ^ m) * Real.exp (-(μ * ‖x - p‖)) * ‖x - p‖ - ‖x - p‖ ^ m * Real.exp (-(μ * ‖x - p‖)) * 1) / ‖x - p‖ ^ 2 * (inner ℝ x (x - p) * ‖x - p‖⁻¹) = ‖x‖ * …
  by_cases hx : x = 0; · simp [hx]
  --> hx : ¬x = 0
  have := norm_ne_zero_iff.2 hx
  --> this : ‖x‖ ≠ 0
  simp only [cs_eq, pow_low1 m h0, fm, dm, id]; field_simp; /-> ⊢ (↑m - ‖x - p‖ * μ - 1) * inner ℝ x (x - p) = inner ℝ x (x - p) * (↑m - 1 - ‖x - p‖ * μ) -/ ring

lemma green (μ : ℝ) (m : ℕ) {p q : E} (hp : p ≠ 0) (hq : q ≠ 0) {φ φ' : E → ℝ} (h : ∀ x, x ≠ p → x ≠ q → HD φ (‖x‖ * φ' x) x x)
    (i1 : Integrable fun x : E => fm μ m ‖x‖ * (lm μ m ‖x‖ * φ x + dm μ m ‖x‖ * φ' x)) (i2 : Integrable fun x : E => fm μ m ‖x‖ * dm μ m ‖x‖ * φ x) :
    ∫ x : E, fm μ m ‖x‖ * (lm μ m ‖x‖ * φ x + dm μ m ‖x‖ * φ' x) = area * ((if m = 0 then 1 else 0) * φ 0) := by
  obtain ⟨a1, e⟩ := polar i1 (n := 2) (by simp); obtain ⟨a2, -⟩ := polar i2 (n := 2) (by simp)
  --> a1 : ∀ᵐ (w : ↑(Metric.sphere 0 1)) ∂volume.toSphere, IntegrableOn (fun t => t ^ 2 * (fm μ m ‖t • ↑w‖ * (lm μ m ‖t • ↑w‖ * φ (t • ↑w) + dm μ m ‖t • ↑w‖ * φ' (t • ↑w)))) (Ioi 0) volume
  --> e : ∫ (x : E), fm μ m ‖x‖ * (lm μ m ‖x‖ * φ x + dm μ m ‖x‖ * φ' x) = ∫ (w : ↑(Metric.sphere 0 1)), ∫ (t : ℝ) in Ioi 0, t ^ 2 * (fm μ m ‖t • ↑w‖ * (lm μ m ‖t • ↑w‖ * φ (t • ↑w) + dm μ m ‖t • ↑w‖ * φ' (t • ↑w))) ∂volume.toSphere
  --> a2 : ∀ᵐ (w : ↑(Metric.sphere 0 1)) ∂volume.toSphere, IntegrableOn (fun t => t ^ 2 * (fm μ m ‖t • ↑w‖ * dm μ m ‖t • ↑w‖ * φ (t • ↑w))) (Ioi 0) volume
  rw [e, area, ← smul_eq_mul, ← integral_const]; refine integral_congr_ae ?_
  --> ⊢ (fun w => ∫ (t : ℝ) in Ioi 0, t ^ 2 * (fm μ m ‖t • ↑w‖ * (lm μ m ‖t • ↑w‖ * φ (t • ↑w) + dm μ m ‖t • ↑w‖ * φ' (t • ↑w)))) =ᵐ[volume.toSphere] fun x => (if m = 0 then 1 else 0) * φ 0
  have off {p : E} (hp : p ≠ 0) : ∀ᵐ w ∂(volume : Measure E).toSphere, ∀ t : ℝ, t • w.1 ≠ p := by
    filter_upwards [polar_ae (ae_off_line (.id ℝ E) Function.surjective_id p)] with w ⟨s, hs⟩ t ht
    --> w : ↑(Metric.sphere 0 1);  s : ℝ;  hs : ∀ (t : ℝ), (ContinuousLinearMap.id ℝ E) (s • ↑w) ≠ t • p
    --> t : ℝ;  ht : t • ↑w = p  ⊢ False
    subst ht; /-> h : ∀ (x : E), x ≠ p → x ≠ q → HD φ (‖x‖ * φ' x) x x;  hp : t • ↑w ≠ 0;  hs : ∀ (t_1 : ℝ), (ContinuousLinearMap.id ℝ E) (s • ↑w) ≠ t_1 • t • ↑w -/ exact hs (s / t) (by simp [smul_smul, left_ne_zero_of_smul hp])
  filter_upwards [a1, a2, off hp, off hq] with w a1 a2 op oq
  --> w : ↑(Metric.sphere 0 1)
  --> a1 : IntegrableOn (fun t => t ^ 2 * (fm μ m ‖t • ↑w‖ * (lm μ m ‖t • ↑w‖ * φ (t • ↑w) + dm μ m ‖t • ↑w‖ * φ' (t • ↑w)))) (Ioi 0) volume
  --> a2 : IntegrableOn (fun t => t ^ 2 * (fm μ m ‖t • ↑w‖ * dm μ m ‖t • ↑w‖ * φ (t • ↑w))) (Ioi 0) volume
  --> op : ∀ (t : ℝ), t • ↑w ≠ p;  oq : ∀ (t : ℝ), t • ↑w ≠ q  ⊢ … = (if m = 0 then 1 else 0) * φ 0
  have n {t : ℝ} (ht : 0 < t) : ‖t • w.1‖ = t := by simp [norm_smul, ht.le]
  let F (t : ℝ) := (m - 1 - μ * t) * (t ^ m * Real.exp (-(μ * t))) * φ (t • w.1)
  have d (t) (ht : t ∈ Ioi (0 : ℝ)) : HasDerivAt F (t ^ 2 * (fm μ m ‖t • w.1‖ * (lm μ m ‖t • w.1‖ * φ (t • w.1) + dm μ m ‖t • w.1‖ * φ' (t • w.1)))) t := by
    obtain ⟨L, h1, h2⟩ := h _ (op t) (oq t)
    --> L : E →L[ℝ] ℝ;  h1 : HasFDerivAt φ L (t • ↑w);  h2 : L (t • ↑w) = ‖t • ↑w‖ * φ' (t • ↑w)
    have t0 := ht.out.ne'
    --> t0 : t ≠ 0
    rw [n ht, map_smul, smul_eq_mul, mul_right_inj' t0] at h2
    --> h2 : L ↑w = φ' (t • ↑w)
    refine (((((hasDerivAt_id t).const_mul μ).const_sub _).mul (hd_pe μ m t)).mul (h1.comp_hasDerivAt t ((hasDerivAt_id t).smul_const w.1))).congr_deriv ?_
    --> ⊢ (-(μ * 1) * (t ^ m * Real.exp (-(μ * t))) + (↑m - 1 - μ * id t) * ((↑m * t ^ (m - 1) - μ * t ^ m) * Real.exp (-(μ * t)))) * (φ ∘ fun y => id y • ↑w) t + ((fun x => ↑m - 1 - μ * id x) * fun r => r ^ m * Real.exp (-(μ * r))) t * L (1 • ↑w) = t ^ 2 * …
    simp only [n ht, one_smul, h2, fm, lm, dm, pow_low1 m t0, id, Pi.mul_apply, Function.comp]; field_simp; /-> ⊢ (-(μ * t) + (↑m - 1 - μ * t) * (↑m - μ * t)) * φ (t • ↑w) + t * (↑m - 1 - μ * t) * φ' (t • ↑w) = φ (t • ↑w) * (μ * t * (μ * t - ↑m * 2) + ↑m * (↑m - 1)) + t * (↑m - 1 - μ * t) * φ' (t • ↑w) -/ ring
  have c : ContinuousAt (fun t : ℝ => φ (t • w.1)) 0 := (h _ (op 0) (oq 0)).diff.continuousAt.comp (f := fun t : ℝ => t • w.1) (by fun_prop)
  rw [integral_Ioi_of_hasDerivAt_of_tendsto (f := F) (ContinuousAt.continuousWithinAt (ContinuousAt.mul (by fun_prop) c)) d a1
    (tendsto_zero_of_hasDerivAt_of_integrableOn_Ioi d a1 (a2.congr_fun (fun t (ht : 0 < t) => by simp only [n ht, F, fm, dm]; field_simp) measurableSet_Ioi))]
  --> ⊢ 0 - F 0 = (if m = 0 then 1 else 0) * φ 0
  cases m <;> simp [F]

lemma int_fm {μ : ℝ} (hμ : 0 < μ) (m) : Integrable (fun x : E => fm μ m ‖x‖ / ‖x‖) ∧ ∫ x : E, fm μ m ‖x‖ / ‖x‖ = area * (m.factorial / μ ^ (m + 1)) := by
  have e : EqOn (fun r : ℝ => r ^ m * Real.exp (-(μ * r))) (fun r => r ^ 2 * (fm μ m r / r)) (Ioi 0) := fun r (hr : 0 < r) => by simp only [fm]; /-> r : ℝ;  hr : 0 < r  ⊢ r ^ m * Real.exp (-(μ * r)) = r ^ 2 * (r ^ m * Real.exp (-(μ * r)) / r / r) -/ field_simp
  exact ⟨(radial_integrable (f := fun r => fm μ m r / r)).2 ((gamma_integrable m hμ).congr_fun e measurableSet_Ioi),
    by rw [radial_int fun r => fm μ m r / r, ← setIntegral_congr_fun measurableSet_Ioi e, gamma_int m hμ]⟩
lemma fm_succ (μ m r) : fm μ (m + 1) r / r = fm μ m r := by by_cases h : r = 0 <;> simp [fm, h, pow_succ]; /-> h : ¬r = 0  ⊢ r ^ m * r * Real.exp (-(μ * r)) / r = r ^ m * Real.exp (-(μ * r)) -/ field_simp
lemma int_f {μ : ℝ} (hμ : 0 < μ) (m) : Integrable fun x : E => fm μ m ‖x‖ := by simpa only [fm_succ] using (int_fm hμ (m + 1)).1
lemma int_d {μ : ℝ} (hμ : 0 < μ) (m) : Integrable fun x : E => fm μ m ‖x‖ * dm μ m ‖x‖ :=
  (((int_fm hμ m).1.const_mul (m - 1)).sub ((int_fm hμ (m + 1)).1.const_mul μ)).congr (.of_forall fun x => by simp [fm, dm]; /-> ⊢ (↑m - 1) * (‖x‖ ^ m * Real.exp (-(μ * ‖x‖)) / ‖x‖ / ‖x‖) - μ * (‖x‖ ^ (m + 1) * Real.exp (-(μ * ‖x‖)) / ‖x‖ / ‖x‖) = ‖x‖ ^ m * Real.exp (-(μ * ‖x‖)) / ‖x‖ * ((↑m - 1 - μ * ‖x‖) / ‖x‖) -/ ring)
lemma int_l {μ : ℝ} (hμ : 0 < μ) (m) : Integrable fun x : E => fm μ m ‖x‖ * lm μ m ‖x‖ := by
  simp only [fm_lm]; /-> ⊢ Integrable (fun x => μ ^ 2 * fm μ m ‖x‖ + -(2 * μ * ↑m) * fm μ (m - 1) ‖x‖ + ↑m * ↑(m - 1) * fm μ (m - 2) ‖x‖) volume -/ exact (((int_f hμ _).const_mul _).add ((int_f hμ _).const_mul _)).add ((int_f hμ _).const_mul _)
lemma int_conv {f g : ℝ → ℝ} (hf : Integrable fun x : E => f ‖x‖) (hg : Integrable fun x : E => g ‖x‖) :
    Integrable (fun y : E × E => f ‖y.2‖ * g ‖y.1 - y.2‖) (volume.prod volume) ∧ Integrable (fun y : E × E => f ‖y.1‖ * g ‖y.1 - y.2‖) (volume.prod volume) := by
  have := hf.convolution_integrand (.mul ℝ ℝ) hg
  --> this : Integrable (fun p => ((ContinuousLinearMap.mul ℝ ℝ) (f ‖p.2‖)) (g ‖p.1 - p.2‖)) (volume.prod volume)
  exact ⟨this, this.swap.congr (.of_forall fun y => by simp [norm_sub_rev])⟩

def f3 (i j k : ℕ) (y : E × E) : ℝ := fm 2 i ‖y.1‖ / ‖y.1‖ * fm 1 k ‖y.1 - y.2‖ * (fm 2 j ‖y.2‖ / ‖y.2‖)
def T3 (i j k : ℕ) : ℝ := (∫ y, f3 i j k y) / area ^ 2
def G3 (a b c : ℕ) : ℝ := T3 (a + 1) b c
lemma T3_comm (i j k) : T3 i j k = T3 j i k := by
  unfold T3; congr 1; refine (integral_prod_swap _).symm.trans ?_
  --> ⊢ ∫ (z : E × E), f3 i j k z.swap ∂volume.prod volume = ∫ (y : E × E), f3 j i k y
  congr 1; ext y; simp only [f3, Prod.fst_swap, Prod.snd_swap, norm_sub_rev y.2]; /-> y : E × E  ⊢ fm 2 i ‖y.2‖ / ‖y.2‖ * fm 1 k ‖y.1 - y.2‖ * (fm 2 j ‖y.1‖ / ‖y.1‖) = fm 2 j ‖y.1‖ / ‖y.1‖ * fm 1 k ‖y.1 - y.2‖ * (fm 2 i ‖y.2‖ / ‖y.2‖) -/ ring
def step3 (T : ℕ → ℕ → ℕ → ℝ) (a b c : ℕ) : ℝ := (4 * a * T (a - 1) b c - a * (a - 1 : ℕ) * T (a - 2) b c - 2 * c * T a b (c - 1) + c * (c - 1 : ℕ) * T a b (c - 2) +
  if a + b + c = 0 then Real.log (4 / 3) else (if a = 0 then ((b + c - 1).factorial : ℝ) / 3 ^ (b + c) else 0) - if c = 0 then ((a + b - 1).factorial : ℝ) / 4 ^ (a + b) else 0) / 3
lemma G3_rec (a b c) : G3 a b c = step3 G3 a b c := by
  have I (a c) : Integrable (f3 (a + 1) b c) := by
    have l {μ : ℝ} (h : 0 < μ) (m) : Integrable fun x : E => fm μ m ‖x‖ ^ 2 :=
      (int_fm (add_pos h h) (m + m)).1.congr (.of_forall fun x => by simp only [fm, add_mul, neg_add, Real.exp_add]; /-> μ : ℝ;  h : 0 < μ;  m : ℕ;  x : E  ⊢ ‖x‖ ^ (m + m) * (Real.exp (-(μ * ‖x‖)) * Real.exp (-(μ * ‖x‖))) / ‖x‖ / ‖x‖ = (‖x‖ ^ m * Real.exp (-(μ * ‖x‖)) / ‖x‖) ^ 2 -/ ring)
    refine (((l two_pos a).mul_prod (int_fm two_pos b).1).add (int_conv (f := fun r => fm 2 b r / r) (g := fun r => fm 1 c r ^ 2) (int_fm two_pos b).1 (l one_pos c)).1).mono'
      (Measurable.aestronglyMeasurable (by unfold f3 fm; fun_prop)) (.of_forall fun y => ?_)
    --> y : E × E
    --> ⊢ ‖f3 (a + 1) b c y‖ ≤ ((fun z => fm 2 a ‖z.1‖ ^ 2 * (fm 2 b ‖z.2‖ / ‖z.2‖)) + fun y => fm 2 b ‖y.2‖ / ‖y.2‖ * fm 1 c ‖y.1 - y.2‖ ^ 2) y
    have : 0 ≤ fm 2 b ‖y.2‖ / ‖y.2‖ := by unfold fm; /-> ⊢ 0 ≤ ‖y.2‖ ^ b * Real.exp (-(2 * ‖y.2‖)) / ‖y.2‖ / ‖y.2‖ -/ positivity
    rw [Real.norm_of_nonneg (by unfold f3 fm; positivity), f3, fm_succ, Pi.add_apply, mul_comm (_ / _), ← add_mul]
    --> ⊢ fm 2 a ‖y.1‖ * fm 1 c ‖y.1 - y.2‖ * (fm 2 b ‖y.2‖ / ‖y.2‖) ≤ (fm 2 a ‖y.1‖ ^ 2 + fm 1 c ‖y.1 - y.2‖ ^ 2) * (fm 2 b ‖y.2‖ / ‖y.2‖)
    gcongr; /-> ⊢ fm 2 a ‖y.1‖ * fm 1 c ‖y.1 - y.2‖ ≤ fm 2 a ‖y.1‖ ^ 2 + fm 1 c ‖y.1 - y.2‖ ^ 2 -/ nlinarith [sq_nonneg (fm 2 a ‖y.1‖ - fm 1 c ‖y.1 - y.2‖)]
  have V {μ ν : ℝ} (hμ : 0 < μ) (hν : 0 < ν) (m n) : ∀ᵐ y : E, ∃ g : E → ℝ, Integrable g ∧ ∫ x, g x = area * ((if m = 0 then 1 else 0) * fm ν n ‖0 - y‖) ∧
      g = fun x => fm μ m ‖x‖ * (lm μ m ‖x‖ * fm ν n ‖x - y‖ + dm μ m ‖x‖ * (fm ν n ‖x - y‖ * dm ν n ‖x - y‖ * cs ‖x‖ ‖x - y‖ ‖y‖)) := by
    filter_upwards [Z3.ae, (int_conv (f := fun r => fm μ m r * lm μ m r) (int_l hμ m) (int_f hν n)).2.prod_left_ae,
      (int_conv (f := fun r => fm μ m r * dm μ m r) (int_d hμ m) (int_f hν n)).2.prod_left_ae,
      (int_conv (f := fun r => fm μ m r * dm μ m r) (g := fun r => fm ν n r * dm ν n r) (int_d hμ m) (int_d hν n)).2.prod_left_ae] with y hy i1 i2 i3
    --> y : E;  hy : y ∈ Z3.S;  i1 : Integrable (fun x => fm μ m ‖x‖ * lm μ m ‖x‖ * fm ν n ‖x - y‖) volume
    --> i2 : Integrable (fun x => fm μ m ‖x‖ * dm μ m ‖x‖ * fm ν n ‖x - y‖) volume
    --> i3 : Integrable (fun x => fm μ m ‖x‖ * dm μ m ‖x‖ * (fm ν n ‖x - y‖ * dm ν n ‖x - y‖)) volume
    suffices i : _ from ⟨_, i, green μ m hy hy (fun x h _ => hd_fm ν n h) i i2, rfl⟩
    --> ⊢ Integrable (fun x => …) volume
    exact (i1.add (i3.bdd_mul (f := fun x => cs ‖x‖ ‖x - y‖ ‖y‖) (Measurable.aestronglyMeasurable (by unfold cs; fun_prop)) (.of_forall fun x => cs_le x y))).congr
      (.of_forall fun x => by simp only [Pi.add_apply]; /-> x : E  ⊢ fm μ m ‖x‖ * lm μ m ‖x‖ * fm ν n ‖x - y‖ + cs ‖x‖ ‖x - y‖ ‖y‖ * (fm μ m ‖x‖ * dm μ m ‖x‖ * (fm ν n ‖x - y‖ * dm ν n ‖x - y‖)) = … -/ ring)
  let w : Fin 5 → ℝ × ℕ × ℕ := ![(3, a, c), (-4 * a, a - 1, c), (a * (a - 1 : ℕ), a - 2, c), (2 * c, a, c - 1), (-(c * (c - 1 : ℕ)), a, c - 2)]
  have e : ∑ i, (w i).1 * ∫ y, f3 ((w i).2.1 + 1) b (w i).2.2 y =
      area * ∫ y : E, ((if a = 0 then fm 3 (b + c) ‖y‖ / ‖y‖ / ‖y‖ else 0) - if c = 0 then fm 4 (a + b) ‖y‖ / ‖y‖ / ‖y‖ else 0) := by
    simp only [← integral_const_mul]
    --> ⊢ ∑ x, ∫ (a : E × E), (w x).1 * f3 ((w x).2.1 + 1) b (w x).2.2 a = ∫ (a_1 : E), area * ((if a = 0 then fm 3 (b + c) ‖a_1‖ / ‖a_1‖ / ‖a_1‖ else 0) - if c = 0 then fm 4 (a + b) ‖a_1‖ / ‖a_1‖ / ‖a_1‖ else 0)
    rw [← integral_finsetSum _ fun i _ => (I _ _).const_mul _]
    --> ⊢ ∫ (a : E × E), ∑ i, (w i).1 * f3 ((w i).2.1 + 1) b (w i).2.2 a = …
    refine (integral_prod_symm _ (integrable_finsetSum _ fun i _ => (I _ _).const_mul _)).trans (integral_congr_ae ?_)
    --> ⊢ (fun y => ∫ (x : E), ∑ i, (w i).1 * f3 ((w i).2.1 + 1) b (w i).2.2 (x, y)) =ᵐ[volume] fun a_1 => …
    filter_upwards [V two_pos one_pos a c, V one_pos two_pos c a] with y ⟨g, g1, g2, g3⟩ ⟨h, h1, h2, h3⟩
    --> y : E;  g : E → ℝ;  g1 : Integrable g volume
    --> g2 : ∫ (x : E), g x = area * ((if a = 0 then 1 else 0) * fm 1 c ‖0 - y‖)
    --> g3 : g = fun x => fm 2 a ‖x‖ * (lm 2 a ‖x‖ * fm 1 c ‖x - y‖ + dm 2 a ‖x‖ * (fm 1 c ‖x - y‖ * dm 1 c ‖x - y‖ * cs ‖x‖ ‖x - y‖ ‖y‖))
    --> h : E → ℝ;  h1 : Integrable h volume
    --> h2 : ∫ (x : E), h x = area * ((if c = 0 then 1 else 0) * fm 2 a ‖0 - y‖)
    --> h3 : h = fun x => fm 1 c ‖x‖ * (lm 1 c ‖x‖ * fm 2 a ‖x - y‖ + dm 1 c ‖x‖ * (fm 2 a ‖x - y‖ * dm 2 a ‖x - y‖ * cs ‖x‖ ‖x - y‖ ‖y‖))
    --> ⊢ … = area * ((if a = 0 then fm 3 (b + c) ‖y‖ / ‖y‖ / ‖y‖ else 0) - if c = 0 then fm 4 (a + b) ‖y‖ / ‖y‖ / ‖y‖ else 0)
    trans (∫ x, (g x - h (y - x))) * (fm 2 b ‖y‖ / ‖y‖)
    --> ⊢ … = (∫ (x : E), g x - h (y - x)) * (fm 2 b ‖y‖ / ‖y‖)
    · rw [← integral_mul_const]; congr 1; ext x
      --> x : E
      --> ⊢ ∑ i, (w i).1 * f3 ((w i).2.1 + 1) b (w i).2.2 (x, y) = (g x - h (y - x)) * (fm 2 b ‖y‖ / ‖y‖)
      simp only [g3, h3, sub_sub_cancel_left, norm_neg, norm_sub_rev y, Fin.sum_univ_five, w, Matrix.cons_val, f3, fm_succ, cs]
      linear_combination (fm 2 b ‖y‖ / ‖y‖) * (fm 2 a ‖x‖ * fm_lm 1 c ‖x - y‖ - fm 1 c ‖x - y‖ * fm_lm 2 a ‖x‖)
    --> ⊢ (∫ (x : E), g x - h (y - x)) * (fm 2 b ‖y‖ / ‖y‖) = …
    rw [integral_sub g1 (h1.comp_sub_left y), integral_sub_left_eq_self, g2, h2, show (3 : ℝ) = 1 + 2 by norm_num, show (4 : ℝ) = 2 + 2 by norm_num]
    --> ⊢ (area * ((if a = 0 then 1 else 0) * fm 1 c ‖0 - y‖) - area * ((if c = 0 then 1 else 0) * fm 2 a ‖0 - y‖)) * (fm 2 b ‖y‖ / ‖y‖) = area * ((if a = 0 then fm (1 + 2) (b + c) ‖y‖ / ‖y‖ / ‖y‖ else 0) - if c = 0 then fm (2 + 2) (a + b) ‖y‖ / ‖y‖ / ‖y‖ else 0)
    simp only [zero_sub, norm_neg, fm, add_mul, neg_add, Real.exp_add]; split_ifs <;> ring
  have e2 : ∫ y : E, ((if a = 0 then fm 3 (b + c) ‖y‖ / ‖y‖ / ‖y‖ else 0) - if c = 0 then fm 4 (a + b) ‖y‖ / ‖y‖ / ‖y‖ else 0) = area *
      if a + b + c = 0 then Real.log (4 / 3) else (if a = 0 then ((b + c - 1).factorial : ℝ) / 3 ^ (b + c) else 0) - if c = 0 then ((a + b - 1).factorial : ℝ) / 4 ^ (a + b) else 0 := by
    by_cases z : a + b + c = 0
    --> z : a + b + c = 0
    · obtain ⟨rfl, rfl, rfl⟩ : a = 0 ∧ b = 0 ∧ c = 0 := by omega
      --> ⊢ (∫ (y : E), (if 0 = 0 then fm 3 (0 + 0) ‖y‖ / ‖y‖ / ‖y‖ else 0) - if 0 = 0 then fm 4 (0 + 0) ‖y‖ / ‖y‖ / ‖y‖ else 0) = area * if 0 + 0 + 0 = 0 then Real.log (4 / 3) else (if 0 = 0 then ↑(0 + 0 - 1).factorial / 3 ^ (0 + 0) else 0) - if 0 = 0 then ↑(0 + 0 - 1).factorial / 4 ^ (0 + 0) else 0
      simp only [if_true, add_zero]
      --> ⊢ ∫ (y : E), fm 3 0 ‖y‖ / ‖y‖ / ‖y‖ - fm 4 0 ‖y‖ / ‖y‖ / ‖y‖ = area * Real.log (4 / 3)
      have cont : Continuous fun t : ℝ => Real.exp (-t) := by fun_prop
      have := Frullani.integral_Ioi_eq (a := 3) (b := 4) (cont.locallyIntegrable.locallyIntegrableOn _) (by norm_num) (by norm_num)
        ((cont.tendsto 0).mono_left nhdsWithin_le_nhds) Real.tendsto_exp_neg_atTop_nhds_zero
        ((gamma_integrable 0 three_pos).mono' (Measurable.aestronglyMeasurable (by fun_prop)) (ae_restrict_of_forall_mem measurableSet_Ioi fun t (ht : 0 < t) => by
          --> t : ℝ;  ht : 0 < t
          --> ⊢ ‖t⁻¹ • (Real.exp (-(3 * t)) - Real.exp (-(4 * t)))‖ ≤ t ^ 0 * Real.exp (-(3 * t))
          rw [smul_eq_mul, Real.norm_of_nonneg (mul_nonneg (by positivity) (sub_nonneg.2 (Real.exp_le_exp.2 (by linarith)))), inv_mul_le_iff₀ ht,
            show -(4 * t) = -(3 * t) + -t by ring, Real.exp_add]
          --> ⊢ Real.exp (-(3 * t)) - Real.exp (-(3 * t)) * Real.exp (-t) ≤ t * (t ^ 0 * Real.exp (-(3 * t)))
          nlinarith [Real.add_one_le_exp (-t), Real.exp_pos (-(3 * t))]))
      --> this : ∫ (x : ℝ) in Ioi 0, x⁻¹ • (Real.exp (-(3 * x)) - Real.exp (-(4 * x))) = Real.log (4 / 3) • (Real.exp (-0) - 0)
      simp only [neg_zero, Real.exp_zero, sub_zero, smul_eq_mul, mul_one] at this
      --> this : ∫ (x : ℝ) in Ioi 0, x⁻¹ * (Real.exp (-(3 * x)) - Real.exp (-(4 * x))) = Real.log (4 / 3)
      rw [radial_int fun r => fm 3 0 r / r / r - fm 4 0 r / r / r, ← this]; congr 1
      --> ⊢ ∫ (r : ℝ) in Ioi 0, r ^ 2 * (fm 3 0 r / r / r - fm 4 0 r / r / r) = ∫ (x : ℝ) in Ioi 0, x⁻¹ * (Real.exp (-(3 * x)) - Real.exp (-(4 * x)))
      exact setIntegral_congr_fun measurableSet_Ioi fun t (ht : 0 < t) => by simp only [fm]; /-> t : ℝ;  ht : 0 < t  ⊢ t ^ 2 * (t ^ 0 * Real.exp (-(3 * t)) / t / t / t - t ^ 0 * Real.exp (-(4 * t)) / t / t / t) = t⁻¹ * (Real.exp (-(3 * t)) - Real.exp (-(4 * t))) -/ field_simp
    --> z : ¬a + b + c = 0
    have k {μ : ℝ} (hμ : 0 < μ) (a n : ℕ) (h : a + n ≠ 0) : Integrable (fun y : E => if a = 0 then fm μ n ‖y‖ / ‖y‖ / ‖y‖ else 0) ∧
        ∫ y : E, (if a = 0 then fm μ n ‖y‖ / ‖y‖ / ‖y‖ else 0) = area * if a = 0 then ((n - 1).factorial : ℝ) / μ ^ n else 0 := by
      by_cases e : a = 0; swap; /-> e : ¬a = 0 -/ · simp [e]
      --> e : a = 0
      obtain ⟨n, rfl⟩ : ∃ k, n = k + 1 := ⟨n - 1, by omega⟩
      --> ⊢ Integrable (fun y => if a = 0 then fm μ (n + 1) ‖y‖ / ‖y‖ / ‖y‖ else 0) volume ∧ (∫ (y : E), if a = 0 then fm μ (n + 1) ‖y‖ / ‖y‖ / ‖y‖ else 0) = area * if a = 0 then ↑(n + 1 - 1).factorial / μ ^ (n + 1) else 0
      simpa [e, fm_succ] using int_fm hμ n
    have k1 := k three_pos a (b + c) (by omega); have k2 := k four_pos c (a + b) (by omega)
    --> k1 : Integrable (fun y => if a = 0 then fm 3 (b + c) ‖y‖ / ‖y‖ / ‖y‖ else 0) volume ∧ (∫ (y : E), if a = 0 then fm 3 (b + c) ‖y‖ / ‖y‖ / ‖y‖ else 0) = area * if a = 0 then ↑(b + c - 1).factorial / 3 ^ (b + c) else 0
    --> k2 : Integrable (fun y => if c = 0 then fm 4 (a + b) ‖y‖ / ‖y‖ / ‖y‖ else 0) volume ∧ (∫ (y : E), if c = 0 then fm 4 (a + b) ‖y‖ / ‖y‖ / ‖y‖ else 0) = area * if c = 0 then ↑(a + b - 1).factorial / 4 ^ (a + b) else 0
    rw [integral_sub k1.1 k2.1, k1.2, k2.2, if_neg z]; /-> ⊢ ((area * if a = 0 then … else 0) - area * …) = area * ((if a = 0 then ↑(b + c - 1).factorial / 3 ^ (b + c) else 0) - if c = 0 then ↑(a + b - 1).factorial / 4 ^ (a + b) else 0) -/ ring
  rw [e2] at e; simp only [Fin.sum_univ_five, w, Matrix.cons_val] at e
  simp only [step3, G3, T3]; generalize (if a + b + c = 0 then _ else _ : ℝ) = z at e ⊢
  --> z : ℝ
  --> e : ((((3 * ∫ (y : E × E), f3 (a + 1) b c y) + -4 * ↑a * ∫ (y : E × E), f3 (a - 1 + 1) b c y) + ↑a * ↑(a - 1) * ∫ (y : E × E), f3 (a - 2 + 1) b c y) + 2 * ↑c * ∫ (y : E × E), f3 (a + 1) b (c - 1) y) + -(↑c * ↑(c - 1)) * ∫ (y : E × E), f3 (a + 1) b (c - 2) y = area * (area * z)
  --> ⊢ (∫ (y : E × E), f3 (a + 1) b c y) / area ^ 2 = (4 * ↑a * ((∫ (y : E × E), f3 (a - 1 + 1) b c y) / area ^ 2) - ↑a * ↑(a - 1) * ((∫ (y : E × E), f3 (a - 2 + 1) b c y) / area ^ 2) - 2 * ↑c * ((∫ (y : E × E), f3 (a + 1) b (c - 1) y) / area ^ 2) + ↑c * ↑(c - 1) * ((∫ (y : E × E), f3 (a + 1) b (c - 2) y) / area ^ 2) + z) / 3
  have := area_pos; field_simp; /-> this : 0 < area  ⊢ (∫ (y : E × E), f3 (a + 1) b c y) * 3 = ((↑a * ((4 * ∫ (y : E × E), f3 (a - 1 + 1) b c y) - ↑(a - 1) * ∫ (y : E × E), f3 (a - 2 + 1) b c y) - 2 * ↑c * ∫ (y : E × E), f3 (a + 1) b (c - 1) y) + ↑c * ↑(c - 1) * ∫ (y : E × E), f3 (a + 1) b (c - 2) y) + area ^ 2 * z -/ linear_combination e

/-- The six distances, with particle 0 at the origin. -/
def ry (y : X9) : Fin 6 → ℝ := ![‖y.1‖, ‖y.2.1‖, ‖y.2.2‖, ‖y.2.1 - y.2.2‖, ‖y.1 - y.2.2‖, ‖y.1 - y.2.1‖]
def rr (x : X9) (e : Fin 6) : ℝ := ‖ed e x‖
lemma exists_y : ∃ L : X9 ≃L[ℝ] X9, ∀ x, ry (L x) = rr x := by
  refine ⟨.equivOfInverse (lin9 ![wv 0, wv 1, wv 2]) (lin9 ![![1, 0, 0], ![0, -1, 1], ![-(1 / 2), 1 / 2, 1 / 2]]) (fun x => ?_) (fun x => ?_), fun x => ?_⟩
  --> x : X9
  --> ⊢ (lin9 ![![1, 0, 0], ![0, -1, 1], ![-(1 / 2), 1 / 2, 1 / 2]]) ((lin9 ![wv 0, wv 1, wv 2]) x) = x
  iterate 2 (refine Prod.ext ?_ (Prod.ext ?_ ?_) <;> simp only [wv, lin9_apply, comb_apply, Matrix.cons_val] <;> module)
  --> x : X9
  --> ⊢ ry ((ContinuousLinearEquiv.equivOfInverse (lin9 ![wv 0, wv 1, wv 2]) (lin9 ![![1, 0, 0], ![0, -1, 1], ![-(1 / 2), 1 / 2, 1 / 2]]) ⋯ ⋯) x) = rr x
  ext e; fin_cases e <;> apply norm_pm <;>
    simp only [ContinuousLinearEquiv.equivOfInverse_apply, ed, wv, lin9_apply, comb_apply, Fin.zero_eta, Fin.mk_one, Fin.reduceFinMk, Matrix.cons_val] <;>
    first | (left; trivial) | (right; module)
def Pos (r : Fin 6 → ℝ) : Prop := ∀ e, 0 < r e
lemma rr_pos {x} (h : x ∈ Z9.S) : Pos (rr x) := fun e => norm_pos_iff.2 (h e)
lemma ry_lin (e) : ∃ L : X9 →L[ℝ] E, Function.Surjective L ∧ ∀ y, ry y e = ‖L y‖ := by
  obtain ⟨L, h⟩ := exists_y
  --> L : X9 ≃L[ℝ] X9;  h : ∀ (x : X9), ry (L x) = rr x
  exact ⟨(ed e).comp L.symm.toContinuousLinearMap, (ed_surj e).comp L.symm.surjective, fun y => by simpa [rr] using congrFun (h (L.symm y)) e⟩
lemma ry_pos : ∀ᵐ y, Pos (ry y) := ae_all_iff.2 fun e => by
  --> ⊢ ∀ᵐ (a : X9), 0 < ry a e
  obtain ⟨L, s, h⟩ := ry_lin e
  --> L : X9 →L[ℝ] E;  s : Function.Surjective ⇑L;  h : ∀ (y : X9), ry y e = ‖L y‖
  filter_upwards [ae_off_line L s 0] with y hy; /-> y : X9;  hy : ∀ (t : ℝ), L y ≠ t • 0  ⊢ 0 < ry y e -/ simpa [h] using hy 0
lemma ry_gr (e) : Gr Z9.w 0 fun y => ry y e := by obtain ⟨L, s, h⟩ := ry_lin e; /-> L : X9 →L[ℝ] E;  s : Function.Surjective ⇑L;  h : ∀ (y : X9), ry y e = ‖L y‖ -/ simpa only [h] using Gr.norm L
lemma ry_nn (y e) : 0 ≤ ry y e := by obtain ⟨L, s, h⟩ := ry_lin e; simp [h]
/-- A function of the six distances has the integral `v`, up to a fixed factor. -/
def HI (G : (Fin 6 → ℝ) → ℝ) (v : ℝ) : Prop := Integrable (fun y => G (ry y)) ∧ ∫ y, G (ry y) = area ^ 3 * v
def II (G : (Fin 6 → ℝ) → ℝ) : ℝ := (∫ y, G (ry y)) / area ^ 3
section
variable {G G' : (Fin 6 → ℝ) → ℝ} {v v' : ℝ}
lemma HI.of (h : Integrable fun y => G (ry y)) : HI G (II G) := ⟨h, by have := area_pos; unfold II; /-> this : 0 < area  ⊢ ∫ (y : X9), G (ry y) = area ^ 3 * ((∫ (y : X9), G (ry y)) / area ^ 3) -/ field_simp⟩
lemma HI.add (h : HI G v) (k : HI G' v') : HI (fun r => G r + G' r) (v + v') := ⟨h.1.add k.1, by rw [integral_add h.1 k.1, h.2, k.2, mul_add]⟩
lemma HI.smul (h : HI G v) (c : ℝ) : HI (fun r => c * G r) (c * v) := ⟨h.1.const_mul c, by rw [integral_const_mul, h.2]; /-> ⊢ c * (area ^ 3 * v) = area ^ 3 * (c * v) -/ ring⟩
lemma HI.congr (h : HI G v) (e : ∀ r, Pos r → G r = G' r) (e' : v = v') : HI G' v' :=
  have := ry_pos.mono fun y hy => e _ hy
  ⟨h.1.congr this, by rw [← integral_congr_ae this, h.2, e']⟩
lemma HI.eq (h : HI G v) (k : HI G' v') (e : ∀ r, Pos r → G r = G' r) : v = v' :=
  mul_left_cancel₀ (pow_pos area_pos 3).ne' ((h.congr e rfl).2.symm.trans k.2)
lemma HI.sum {ι : Type} (s : Finset ι) {G : ι → (Fin 6 → ℝ) → ℝ} {v : ι → ℝ} (h : ∀ i ∈ s, HI (G i) (v i)) : HI (fun r => ∑ i ∈ s, G i r) (∑ i ∈ s, v i) :=
  ⟨integrable_finsetSum _ fun i hi => (h i hi).1, by rw [integral_finsetSum _ fun i hi => (h i hi).1, Finset.mul_sum]; /-> ⊢ ∑ i ∈ s, ∫ (a : X9), G i (ry a) = ∑ i ∈ s, area ^ 3 * v i -/ exact Finset.sum_congr rfl fun i hi => (h i hi).2⟩
lemma HI.sg (h : HI G v) (j) : HI (fun r => G (r ∘ sg j)) v := by
  obtain ⟨L, hL⟩ := exists_y
  --> L : X9 ≃L[ℝ] X9;  hL : ∀ (x : X9), ry (L x) = rr x
  let T := L.toContinuousLinearMap.comp ((tr j).comp L.symm.toContinuousLinearMap)
  have i : Function.Involutive T := fun y => by simp [T, tr_inv j _]
  have e (y) : ry y ∘ WD.sg j = ry (T y) := by obtain ⟨x, rfl⟩ := L.surjective y; ext e; /-> x : X9;  e : Fin 6  ⊢ (ry (L x) ∘ WD.sg j) e = ry (T (L x)) e -/ simp [T, hL, rr, ed_tr]
  simp only [HI, e]; /-> ⊢ Integrable (fun y => G (ry (T y))) volume ∧ ∫ (y : X9), G (ry (T y)) = area ^ 3 * v -/ exact ⟨(inv_mp i).integrable_comp_of_integrable h.1, (inv_int i _).trans h.2⟩
lemma HI.pm (h : HI G v) (s) : HI (fun r => G (r ∘ pm s)) v := pm_ind (P := fun f => HI (fun r => G (r ∘ f)) v) h (fun j _ h => h.sg j) s
end

lemma tree_int {ρ : X9 → ℝ} (hρ : Dec ρ) : Integrable fun y => ρ y / (ry y 0 * ry y 5 * ∏ e, ry y e) := by
  obtain ⟨m, c, C, hc, h⟩ := hρ
  --> m : Measurable ρ;  c C : ℝ;  hc : 0 < c;  h : ∀ (x : X9), |ρ x| ≤ C * Real.exp (-(c * ‖x‖))
  have C0 : 0 ≤ C := by simpa using (abs_nonneg _).trans (h 0)
  let k (r : ℝ) := r ^ (-(1 / 3) : ℝ) * Real.exp (-(c / 48 * r))
  have k1 : Integrable fun x : E => k ‖x‖ ^ 8 := by
    refine (radial_integrable (f := fun r => k r ^ 8)).2 ((integrableOn_rpow_mul_exp_neg_mul_rpow (s := 2 + -(1 / 3) * (8 : ℕ)) (p := 1) (b := c / 6)
      (by norm_num) (by norm_num) (by positivity)).congr_fun (fun r (hr : 0 < r) => ?_) measurableSet_Ioi)
    --> r : ℝ;  hr : 0 < r
    --> ⊢ (fun x => x ^ (2 + -(1 / 3) * ↑8) * Real.exp (-(c / 6) * x ^ 1)) r = r ^ 2 * k r ^ 8
    simp only [k, mul_pow, Real.rpow_add hr, Real.rpow_mul_natCast hr.le, ← Real.exp_nat_mul, Real.rpow_one, Real.rpow_two]; /-> ⊢ r ^ 2 * (r ^ (-(1 / 3))) ^ 8 * Real.exp (-(c / 6) * r) = r ^ 2 * ((r ^ (-(1 / 3))) ^ 8 * Real.exp (↑8 * -(c / 48 * r))) -/ ring_nf
  have star : HI (fun r => (k (r 0) * k (r 1) * k (r 3)) ^ 8) _ :=
    .of ((k1.mul_prod (int_conv (f := fun r => k r ^ 8) (g := fun r => k r ^ 8) k1 k1).2).congr (.of_forall fun y => by simp [ry]; /-> y : E × E × E  ⊢ k ‖y.1‖ ^ 8 * (k ‖y.2.1‖ ^ 8 * k ‖y.2.1 - y.2.2‖ ^ 8) = (k ‖y.1‖ * k ‖y.2.1‖ * k ‖y.2.1 - y.2.2‖) ^ 8 -/ ring))
  --> star : HI (fun r => (k (r 0) * k (r 1) * k (r 3)) ^ 8) (II fun r => (k (r 0) * k (r 1) * k (r 3)) ^ 8)
  have mr (e) := (ry_gr e).1
  --> mr : ∀ (e : Fin 6), Measurable fun y => ry y e
  refine ((HI.sum .univ fun s _ => star.pm s).1.const_mul C).mono' (Measurable.aestronglyMeasurable (by fun_prop)) ?_
  --> ⊢ ∀ᵐ (a : X9), ‖ρ a / (ry a 0 * ry a 5 * ∏ e, ry a e)‖ ≤ C * (fun r => ∑ i, (k ((r ∘ pm i) 0) * k ((r ∘ pm i) 1) * k ((r ∘ pm i) 3)) ^ 8) (ry a)
  filter_upwards [ry_pos] with y hy
  --> y : X9;  hy : Pos (ry y)
  --> ⊢ ‖ρ y / (ry y 0 * ry y 5 * ∏ e, ry y e)‖ ≤ C * ∑ i, (k ((ry y ∘ pm i) 0) * k ((ry y ∘ pm i) 1) * k ((ry y ∘ pm i) 3)) ^ 8
  have kp (e) : 0 < k (ry y e) := by have := hy e; /-> this : 0 < ry y e -/ positivity
  have k3 (e) : Real.exp (-(c / 8 * ‖y‖)) / ry y e ≤ k (ry y e) ^ 3 := by
    have : ry y e ≤ 2 * ‖y‖ := by
      have := norm_fst_le y; have := norm_snd_le y; have := norm_fst_le y.2; have := norm_snd_le y.2
      --> this✝² : ‖y.1‖ ≤ ‖y‖;  this✝¹ : ‖y.2‖ ≤ ‖y‖;  this✝ : ‖y.2.1‖ ≤ ‖y.2‖;  this : ‖y.2.2‖ ≤ ‖y.2‖
      fin_cases e <;> simp only [ry, Fin.zero_eta, Fin.mk_one, Fin.reduceFinMk, Matrix.cons_val] <;>
        linarith [norm_nonneg y, norm_sub_le y.1 y.2.1, norm_sub_le y.1 y.2.2, norm_sub_le y.2.1 y.2.2]
    simp only [k, mul_pow, ← Real.rpow_mul_natCast (hy e).le, ← Real.exp_nat_mul]
    --> ⊢ Real.exp (-(c / 8 * ‖y‖)) / ry y e ≤ ry y e ^ (-(1 / 3) * ↑3) * Real.exp (↑3 * -(c / 48 * ry y e))
    rw [show (-(1 / 3) * (3 : ℕ) : ℝ) = -1 by norm_num, Real.rpow_neg_one, div_eq_inv_mul]
    --> ⊢ (ry y e)⁻¹ * Real.exp (-(c / 8 * ‖y‖)) ≤ (ry y e)⁻¹ * Real.exp (↑3 * -(c / 48 * ry y e))
    exact mul_le_mul_of_nonneg_left (Real.exp_le_exp.2 (by push_cast; nlinarith)) (inv_pos.2 (hy e)).le
  generalize ry y = r at *
  --> r : Fin 6 → ℝ;  hy : Pos r;  kp : ∀ (e : Fin 6), 0 < k (r e)
  --> k3 : ∀ (e : Fin 6), Real.exp (-(c / 8 * ‖y‖)) / r e ≤ k (r e) ^ 3
  --> ⊢ ‖ρ y / (r 0 * r 5 * ∏ e, r e)‖ ≤ C * ∑ i, (k ((r ∘ pm i) 0) * k ((r ∘ pm i) 1) * k ((r ∘ pm i) 3)) ^ 8
  simp only [Function.comp]
  --> ⊢ ‖ρ y / (r 0 * r 5 * ∏ e, r e)‖ ≤ C * ∑ x, (k (r (pm x 0)) * k (r (pm x 1)) * k (r (pm x 3))) ^ 8
  set S := ∑ s, (k (r (pm s 0)) * k (r (pm s 1)) * k (r (pm s 3))) ^ 8 with hS
  --> ⊢ ‖ρ y / (r 0 * r 5 * ∏ e, r e)‖ ≤ C * S
  have S0 : 0 ≤ S := by positivity
  have le (a b d) (h : ∃ s, pm s 0 = a ∧ pm s 1 = b ∧ pm s 3 = d) : (k (r a) * k (r b) * k (r d)) ^ 8 ≤ S := by
    obtain ⟨s, rfl, rfl, rfl⟩ := h
    --> h : ∀ (x : X9), |ρ x| ≤ C * Real.exp (-(c * ‖x‖));  s : Fin 24
    --> ⊢ (k (r (pm s 0)) * k (r (pm s 1)) * k (r (pm s 3))) ^ 8 ≤ S
    exact Finset.single_le_sum (f := fun s => (k (r (pm s 0)) * k (r (pm s 1)) * k (r (pm s 3))) ^ 8) (fun _ _ => by positivity) (Finset.mem_univ s)
  have := hy 0; have := hy 1; have := hy 2; have := hy 3; have := hy 4; have := hy 5
  --> this✝⁴ : 0 < r 0;  this✝³ : 0 < r 1;  this✝² : 0 < r 2;  this✝¹ : 0 < r 3;  this✝ : 0 < r 4
  --> this : 0 < r 5
  have := kp 0; have := kp 1; have := kp 2; have := kp 3; have := kp 4; have := kp 5
  --> this✝⁴ : 0 < k (r 0);  this✝³ : 0 < k (r 1);  this✝² : 0 < k (r 2);  this✝¹ : 0 < k (r 3)
  --> this✝ : 0 < k (r 4);  this : 0 < k (r 5)
  clear_value S k
  let z := Real.exp (-(c / 8 * ‖y‖))
  calc _ ≤ C * z ^ 8 / (r 0 * r 5 * ∏ e, r e) := by
        rw [Fin.prod_univ_six, norm_div, Real.norm_of_nonneg (r := _ * _) (by positivity), ← Real.exp_nat_mul]; gcongr
        --> ⊢ ‖ρ y‖ ≤ C * Real.exp (↑8 * -(c / 8 * ‖y‖))
        exact (h y).trans (le_of_eq (by ring_nf))
    _ = C * (z / r 0 * (z / r 5) * ∏ e, (z / r e)) := by simp only [Fin.prod_univ_six]; /-> ⊢ C * z ^ 8 / (r 0 * r 5 * (r 0 * r 1 * r 2 * r 3 * r 4 * r 5)) = C * (z / r 0 * (z / r 5) * (z / r 0 * (z / r 1) * (z / r 2) * (z / r 3) * (z / r 4) * (z / r 5))) -/ ring
    _ ≤ C * (k (r 0) ^ 3 * k (r 5) ^ 3 * ∏ e, k (r e) ^ 3) := by simp only [Fin.prod_univ_six]; /-> ⊢ C * (z / r 0 * (z / r 5) * (z / r 0 * (z / r 1) * (z / r 2) * (z / r 3) * (z / r 4) * (z / r 5))) ≤ C * (k (r 0) ^ 3 * k (r 5) ^ 3 * (k (r 0) ^ 3 * k (r 1) ^ 3 * k (r 2) ^ 3 * k (r 3) ^ 3 * k (r 4) ^ 3 * k (r 5) ^ 3)) -/ gcongr <;> exact k3 _
    _ ≤ C * S := by
        gcongr; refine le_of_pow_le_pow_left₀ (n := 8) (by norm_num) S0 ?_
        --> ⊢ (k (r 0) ^ 3 * k (r 5) ^ 3 * ∏ e, k (r e) ^ 3) ^ 8 ≤ S ^ 8
        calc _ = ((k (r 5) * k (r 0) * k (r 2)) ^ 8) ^ 2 * ((k (r 0) * k (r 5) * k (r 3)) ^ 8) ^ 3 * (k (r 1) * k (r 0) * k (r 4)) ^ 8 *
              (k (r 1) * k (r 5) * k (r 4)) ^ 8 * (k (r 1) * k (r 2) * k (r 4)) ^ 8 := by simp only [Fin.prod_univ_six]; /-> ⊢ (k (r 0) ^ 3 * k (r 5) ^ 3 * (k (r 0) ^ 3 * k (r 1) ^ 3 * k (r 2) ^ 3 * k (r 3) ^ 3 * k (r 4) ^ 3 * k (r 5) ^ 3)) ^ 8 = … -/ ring
          _ ≤ S ^ 2 * S ^ 3 * S * S * S := by gcongr <;> exact le _ _ _ (by decide)
          _ = _ := by ring

def mon (m : Fin 6 → ℕ) (r : Fin 6 → ℝ) : ℝ := ∏ e, fm 1 (m e) (r e)
def rp (m : Fin 6 → ℕ) (r : Fin 6 → ℝ) : ℝ := ∏ e, r e ^ m e
lemma mon_eq (m r) : mon m r = rp m r * (Real.exp (-∑ e, r e) / ∏ e, r e) := by
  simp only [mon, fm, rp, Finset.prod_div_distrib, Finset.prod_mul_distrib, ← Real.exp_sum, one_mul, Finset.sum_neg_distrib, mul_div_assoc]
lemma mon_int {f : X9 → ℝ} (h : Gr Z9.w 0 f) (m) {g : X9 → ℝ} (e : ∀ y, Pos (ry y) → f y * mon m (ry y) / (ry y 0 * ry y 5) = g y) : Integrable g := by
  have d : Dec fun y => Real.exp (-∑ e, ry y e) := by
    have mr (e) := (ry_gr e).1
    --> mr : ∀ (e : Fin 6), Measurable fun y => ry y e
    refine ⟨by fun_prop, 1, 1, one_pos, fun y => ?_⟩
    --> y : X9  ⊢ |(fun y => Real.exp (-∑ e, ry y e)) y| ≤ 1 * Real.exp (-(1 * ‖y‖))
    have l (e) := Finset.single_le_sum (fun e _ => ry_nn y e) (Finset.mem_univ e)
    --> l : ∀ (e : Fin 6), ry y e ≤ ∑ x, ry y x
    simp only [Real.abs_exp, one_mul, Real.exp_le_exp, neg_le_neg_iff, norm_prod_le_iff]; /-> ⊢ ‖y.1‖ ≤ ∑ e, ry y e ∧ ‖y.2.1‖ ≤ ∑ e, ry y e ∧ ‖y.2.2‖ ≤ ∑ e, ry y e -/ exact ⟨l 0, l 1, l 2⟩
  have p (e) := (ry_gr e).pow (m e)
  --> p : ∀ (e : Fin 6), Gr Z9.w 0 fun x => ry x e ^ m e
  refine (tree_int ((h.mul0 ((((((p 0).mul0 (p 1)).mul0 (p 2)).mul0 (p 3)).mul0 (p 4)).mul0 (p 5))).dec d)).congr (ry_pos.mono fun y hy => ?_)
  --> y : X9;  hy : Pos (ry y)
  --> ⊢ (fun y => f y * (ry y 0 ^ m 0 * ry y 1 ^ m 1 * ry y 2 ^ m 2 * ry y 3 ^ m 3 * ry y 4 ^ m 4 * ry y 5 ^ m 5) * Real.exp (-∑ e, ry y e) / (ry y 0 * ry y 5 * ∏ e, ry y e)) y = g y
  simp only [← e y hy, mon_eq, rp, Fin.prod_univ_six]; /-> ⊢ … / (ry y 0 * ry y 5 * (ry y 0 * ry y 1 * ry y 2 * ry y 3 * ry y 4 * ry y 5)) = f y * (ry y 0 ^ m 0 * ry y 1 ^ m 1 * ry y 2 ^ m 2 * ry y 3 ^ m 3 * ry y 4 ^ m 4 * ry y 5 ^ m 5 * (Real.exp (-∑ e, ry y e) / (ry y 0 * ry y 1 * ry y 2 * ry y 3 * ry y 4 * ry y 5))) / (ry y 0 * ry y 5) -/ ring
/-- The moments. -/
def Mo (m : Fin 6 → ℕ) : ℝ := II (mon m)
lemma hMo (m) : HI (mon m) (Mo m) := .of (mon_int ((ry_gr 0).mul0 (ry_gr 5)) m fun y hy => by have := hy 0; have := hy 5; /-> this✝ : 0 < ry y 0;  this : 0 < ry y 5  ⊢ ry y 0 * ry y 5 * mon m (ry y) / (ry y 0 * ry y 5) = mon m (ry y) -/ field_simp)
lemma pm_bij : ∀ s, Function.Bijective (pm s) := by decide +kernel
lemma Mo_pm (m s) : Mo (m ∘ pm s) = Mo m := ((hMo _).pm s).eq (hMo m) fun r _ => Fintype.prod_bijective _ (pm_bij s) _ _ fun _ => rfl
lemma Mo_nonneg (m) : 0 ≤ Mo m :=
  div_nonneg (integral_nonneg fun y => Finset.prod_nonneg fun e _ => by have := ry_nn y e; unfold fm; positivity) (pow_pos area_pos 3).le

lemma radial_moment (m : Fin 6 → ℕ) (k : ℕ) : HI (fun r => mon m r * (∑ e, r e) ^ k / (∑ e, r e) ^ ∑ e, m e) (Mo m * (k + 2).factorial / (∑ e, m e + 2).factorial) := by
  have sp {r} (h : Pos r) : 0 < ∑ e, r e := Finset.sum_pos (fun e _ => h e) Finset.univ_nonempty
  have key (k : ℕ) : HI (fun r => mon m r * (∑ e, r e) ^ k / (∑ e, r e) ^ ∑ e, m e) ((k + 2).factorial *
      ((∫ w, rp m (ry w.1) / (∏ e, ry w.1 e) / (∑ e, ry w.1 e) ^ (∑ e, m e + 3) ∂(volume : Measure X9).toSphere) / area ^ 3)) := by
    have mr (e) := (ry_gr e).1
    --> mr : ∀ (e : Fin 6), Measurable fun y => ry y e
    have g : Gr Z9.w 0 fun y => ∏ e, (ry y e / ∑ e, ry y e) ^ m e := .bdd (by fun_prop) 1 fun y => by
      --> y : X9  ⊢ |∏ e, (ry y e / ∑ e, ry y e) ^ m e| ≤ 1
      have l (e) := Finset.single_le_sum (fun e _ => ry_nn y e) (Finset.mem_univ e)
      --> l : ∀ (e : Fin 6), ry y e ≤ ∑ x, ry y x
      rw [Finset.abs_prod]; refine Finset.prod_le_one (fun _ _ => abs_nonneg _) fun e _ => ?_
      --> e : Fin 6;  x✝ : e ∈ Finset.univ  ⊢ |(ry y e / ∑ e, ry y e) ^ m e| ≤ 1
      rw [abs_pow, abs_div]; /-> ⊢ (|ry y e| / |∑ e, ry y e|) ^ m e ≤ 1 -/ exact pow_le_one₀ (by positivity) (div_le_one_of_le₀ (abs_le_abs_of_nonneg (ry_nn y e) (l e)) (abs_nonneg _))
    have i := mon_int (((ry_gr 0).mul0 (ry_gr 5)).mul0 (g.mul0 ((Gr.sum .univ ry_gr).pow k))) 0 (g := fun y => mon m (ry y) * (∑ e, ry y e) ^ k / (∑ e, ry y e) ^ ∑ e, m e)
      fun y hy => by
        --> y : X9;  hy : Pos (ry y)
        --> ⊢ ry y 0 * ry y 5 * ((∏ e, (ry y e / ∑ e, ry y e) ^ m e) * (∑ i, ry y i) ^ k) * mon 0 (ry y) / (ry y 0 * ry y 5) = mon m (ry y) * (∑ e, ry y e) ^ k / (∑ e, ry y e) ^ ∑ e, m e
        have := hy 0; have := hy 5
        --> this✝ : 0 < ry y 0;  this : 0 < ry y 5
        simp only [mon_eq, rp, div_pow, Finset.prod_div_distrib, Finset.prod_pow_eq_pow_sum, Pi.zero_apply, pow_zero, Finset.prod_const_one]; /-> ⊢ ry y 0 * ry y 5 * (((∏ x, ry y x ^ m x) / (∑ e, ry y e) ^ ∑ i, m i) * (∑ e, ry y e) ^ k) * (1 * (Real.exp (-∑ e, ry y e) / ∏ e, ry y e)) / (ry y 0 * ry y 5) = (∏ e, ry y e ^ m e) * (Real.exp (-∑ e, ry y e) / ∏ e, ry y e) * (∑ e, ry y e) ^ k / (∑ e, ry y e) ^ ∑ i, m i -/ field_simp
    --> i : Integrable (fun y => mon m (ry y) * (∑ e, ry y e) ^ k / (∑ e, ry y e) ^ ∑ e, m e) volume
    refine ⟨i, ?_⟩
    --> ⊢ ∫ (y : X9), … (ry y) = area ^ 3 * …
    rw [(polar i (n := 8) (by simp)).2, mul_left_comm, mul_div_cancel₀ _ (pow_pos area_pos 3).ne', ← integral_const_mul]
    --> ⊢ ∫ (w : ↑(Metric.sphere 0 1)), ∫ (t : ℝ) in Ioi 0, t ^ 8 * (mon m (ry (t • ↑w)) * (∑ e, ry (t • ↑w) e) ^ k / (∑ e, ry (t • ↑w) e) ^ ∑ e, m e) ∂volume.toSphere = ∫ (a : ↑(Metric.sphere 0 1)), ↑(k + 2).factorial * ((rp m (ry ↑a) / ∏ e, ry (↑a) e) / (∑ e, ry (↑a) e) ^ (∑ e, m e + 3)) ∂volume.toSphere
    have sc (t : ℝ) (y e) : ry (t • y) e = |t| * ry y e := by obtain ⟨L, -, h⟩ := ry_lin e; simp only [h, map_smul, norm_smul]; /-> L : X9 →L[ℝ] E;  h : ∀ (y : X9), ry y e = ‖L y‖  ⊢ ‖t‖ * ‖L y‖ = |t| * ‖L y‖ -/ rfl
    refine integral_congr_ae ((polar_ae ry_pos).mono fun w ⟨t, ht⟩ => ?_)
    --> w : ↑(Metric.sphere 0 1);  x✝ : ∃ t, Pos (ry (t • ↑w));  t : ℝ;  ht : Pos (ry (t • ↑w))
    --> ⊢ (fun w => …) w = (fun a => …) w
    have hw : Pos (ry w.1) := fun e => pos_of_mul_pos_right (sc t _ e ▸ ht e) (abs_nonneg t)
    have s0 := sp hw
    --> s0 : 0 < ∑ e, ry (↑w) e
    trans ∫ t in Ioi (0 : ℝ), rp m (ry w.1) / (∏ e, ry w.1 e) * (∑ e, ry w.1 e) ^ k / (∑ e, ry w.1 e) ^ (∑ e, m e) * (t ^ (k + 2) * Real.exp (-((∑ e, ry w.1 e) * t)))
    --> ⊢ … = ∫ (t : ℝ) in Ioi 0, ((rp m (ry ↑w) / ∏ e, ry (↑w) e) * (∑ e, ry (↑w) e) ^ k / (∑ e, ry (↑w) e) ^ ∑ e, m e) * (t ^ (k + 2) * Real.exp (-((∑ e, ry (↑w) e) * t)))
    · refine setIntegral_congr_fun measurableSet_Ioi fun t (ht : 0 < t) => ?_
      --> ht✝ : Pos (ry (t✝ • ↑w));  ht : 0 < t
      --> ⊢ t ^ 8 * (mon m (ry (t • ↑w)) * (∑ e, ry (t • ↑w) e) ^ k / (∑ e, ry (t • ↑w) e) ^ ∑ e, m e) = ((rp m (ry ↑w) / ∏ e, ry (↑w) e) * (∑ e, ry (↑w) e) ^ k / (∑ e, ry (↑w) e) ^ ∑ e, m e) * (t ^ (k + 2) * Real.exp (-((∑ e, ry (↑w) e) * t)))
      simp only [mon_eq, rp, sc, abs_of_pos ht, ← Finset.mul_sum, mul_pow, Finset.prod_mul_distrib, Finset.prod_pow_eq_pow_sum, Finset.prod_const, Finset.card_fin, mul_comm _ t]
      --> ⊢ t ^ 8 * (((t ^ ∑ i, m i) * ∏ x, ry (↑w) x ^ m x) * (Real.exp (-(t * ∑ i, ry (↑w) i)) / (t ^ 6 * ∏ i, ry (↑w) i)) * (t ^ k * (∑ i, ry (↑w) i) ^ k) / ((t ^ ∑ i, m i) * (∑ i, ry (↑w) i) ^ ∑ i, m i)) = (((∏ e, ry (↑w) e ^ m e) / ∏ i, ry (↑w) i) * (∑ i, ry (↑w) i) ^ k / (∑ i, ry (↑w) i) ^ ∑ i, m i) * (t ^ (k + 2) * Real.exp (-(t * ∑ i, ry (↑w) i)))
      field_simp; /-> ⊢ (t ^ 2 * ∏ x, ry (↑w) x ^ m x) * t ^ k / ∏ i, ry (↑w) i = (∏ x, ry (↑w) x ^ m x) * t ^ (k + 2) / ∏ i, ry (↑w) i -/ ring
    --> ⊢ ∫ (t : ℝ) in Ioi 0, ((rp m (ry ↑w) / ∏ e, ry (↑w) e) * (∑ e, ry (↑w) e) ^ k / (∑ e, ry (↑w) e) ^ ∑ e, m e) * (t ^ (k + 2) * Real.exp (-((∑ e, ry (↑w) e) * t))) = …
    rw [integral_const_mul, gamma_int _ s0]; field_simp; /-> ⊢ rp m (ry ↑w) * (∑ e, ry (↑w) e) ^ k * (∑ e, ry (↑w) e) ^ (∑ e, m e + 3) / ∏ e, ry (↑w) e = (rp m (ry ↑w) * (∑ e, ry (↑w) e) ^ ∑ e, m e) * (∑ e, ry (↑w) e) ^ (k + 2 + 1) / ∏ e, ry (↑w) e -/ ring
  refine (key k).congr (fun _ _ => rfl) ?_
  --> ⊢ ↑(k + 2).factorial * ((∫ (w : ↑(Metric.sphere 0 1)), (rp m (ry ↑w) / ∏ e, ry (↑w) e) / (∑ e, ry (↑w) e) ^ (∑ e, m e + 3) ∂volume.toSphere) / area ^ 3) = Mo m * ↑(k + 2).factorial / ↑(∑ e, m e + 2).factorial
  rw [(hMo m).eq (key (∑ e, m e)) fun r hr => by have := sp hr; field_simp]; /-> ⊢ … = ↑(∑ e, m e + 2).factorial * ((∫ (w : ↑(Metric.sphere 0 1)), (rp m (ry ↑w) / ∏ e, ry (↑w) e) / (∑ e, ry (↑w) e) ^ (∑ e, m e + 3) ∂volume.toSphere) / area ^ 3) * ↑(k + 2).factorial / ↑(∑ e, m e + 2).factorial -/ field_simp

def M6 (a b c d e f : ℕ) : ℝ := Mo ![a, b, c, d, e, f]
def cdens (a b c d e f : ℕ) (r : Fin 6 → ℝ) : ℝ := mon ![a, b, c, d, e, f] r * dm 1 a (r 0) * dm 1 f (r 5) * cs (r 0) (r 5) (r 1)
def Cc (a b c d e f : ℕ) : ℝ := II (cdens a b c d e f)
lemma hM (a b c d e f) : HI (mon ![a, b, c, d, e, f]) (M6 a b c d e f) := hMo _
lemma hC (a b c d e f) : HI (cdens a b c d e f) (Cc a b c d e f) := by
  have g : Gr Z9.w 0 fun y => cs (ry y 0) (ry y 5) (ry y 1) := .bdd (by have mr (e) := (ry_gr e).1; unfold cs; fun_prop) 1 fun y => cs_le _ _
  exact .of (mon_int (g.mul0 (((Gr.const (a - 1)).sub (ry_gr 0)).mul0 ((Gr.const (f - 1)).sub (ry_gr 5)))) ![a, b, c, d, e, f] fun y _ => by simp only [cdens, dm]; /-> y : X9;  x✝ : Pos (ry y)  ⊢ cs (ry y 0) (ry y 5) (ry y 1) * ((↑a - 1 - ry y 0) * (↑f - 1 - ry y 5)) * mon ![a, b, c, d, e, f] (ry y) / (ry y 0 * ry y 5) = mon ![a, b, c, d, e, f] (ry y) * ((↑a - 1 - 1 * ry y 0) / ry y 0) * ((↑f - 1 - 1 * ry y 5) / ry y 5) * cs (ry y 0) (ry y 5) (ry y 1) -/ ring)
lemma Cc_comm (a b c d e f) : Cc a b c d e f = Cc f b d c e a := (hC ..).eq ((((hC ..).sg 0).sg 2).sg 0) fun r _ => by
  --> ⊢ cdens a b c d e f r = cdens f b d c e a (((r ∘ sg 0) ∘ sg 2) ∘ sg 0)
  simp only [cdens, mon, Fin.prod_univ_six, Function.comp, sg, Matrix.cons_val, cs]; /-> ⊢ fm 1 a (r 0) * fm 1 b (r 1) * fm 1 c (r 2) * fm 1 d (r 3) * fm 1 e (r 4) * fm 1 f (r 5) * dm 1 a (r 0) * dm 1 f (r 5) * ((r 0 ^ 2 + r 5 ^ 2 - r 1 ^ 2) / (2 * r 0 * r 5)) = fm 1 f (r 5) * fm 1 b (r 1) * fm 1 d (r 3) * fm 1 c (r 2) * fm 1 e (r 4) * fm 1 a (r 0) * dm 1 f (r 5) * dm 1 a (r 0) * ((r 5 ^ 2 + r 0 ^ 2 - r 1 ^ 2) / (2 * r 5 * r 0)) -/ ring
lemma vertex (a b c d e f) : M6 a b c d e f - 2 * a * M6 (a - 1) b c d e f + a * (a - 1 : ℕ) * M6 (a - 2) b c d e f + Cc a b c d e f + Cc a c b d f e =
    if a = 0 then T3 (b + f) (c + e) d else 0 := by
  let φ (r : Fin 6 → ℝ) := fm 1 f (r 5) * fm 1 e (r 4) * (fm 1 b (r 1) * fm 1 c (r 2) * fm 1 d (r 3))
  let φ' (r : Fin 6 → ℝ) := φ r * (dm 1 f (r 5) * cs (r 0) (r 5) (r 1) + dm 1 e (r 4) * cs (r 0) (r 4) (r 2))
  obtain ⟨i1, h⟩ := (((((hM a b c d e f).add ((hM (a - 1) b c d e f).smul (-(2 * a)))).add ((hM (a - 2) b c d e f).smul (a * (a - 1 : ℕ)))).add
    (hC a b c d e f)).add ((hC a c b d f e).sg 1)).congr (G' := fun r => fm 1 a (r 0) * (lm 1 a (r 0) * φ r + dm 1 a (r 0) * φ' r)) (fun r _ => by
      --> r : Fin 6 → ℝ;  x✝ : Pos r
      --> ⊢ mon ![a, b, c, d, e, f] r + -(2 * ↑a) * mon ![a - 1, b, c, d, e, f] r + ↑a * ↑(a - 1) * mon ![a - 2, b, c, d, e, f] r + cdens a b c d e f r + cdens a c b d f e (r ∘ sg 1) = fm 1 a (r 0) * (lm 1 a (r 0) * φ r + dm 1 a (r 0) * φ' r)
      have := congrArg (· * φ r) (fm_lm 1 a (r 0))
      --> this : fm 1 a (r 0) * lm 1 a (r 0) * φ r = (1 ^ 2 * fm 1 a (r 0) + -(2 * 1 * ↑a) * fm 1 (a - 1) (r 0) + ↑a * ↑(a - 1) * fm 1 (a - 2) (r 0)) * φ r
      simp only [cdens, mon, Fin.prod_univ_six, Function.comp, sg, Matrix.cons_val, φ, φ'] at this ⊢; linear_combination -this) rfl
  --> i1 : Integrable (fun y => (fun r => fm 1 a (r 0) * (lm 1 a (r 0) * φ r + dm 1 a (r 0) * φ' r)) (ry y)) volume
  --> h : ∫ (y : X9), (fun r => fm 1 a (r 0) * (lm 1 a (r 0) * φ r + dm 1 a (r 0) * φ' r)) (ry y) = area ^ 3 * (M6 a b c d e f + -(2 * ↑a) * M6 (a - 1) b c d e f + ↑a * ↑(a - 1) * M6 (a - 2) b c d e f + Cc a b c d e f + Cc a c b d f e)
  have i2 := mon_int (((Gr.const (a - 1)).sub (ry_gr 0)).mul0 (ry_gr 5)) ![a, b, c, d, e, f] (g := fun y => fm 1 a (ry y 0) * dm 1 a (ry y 0) * φ (ry y))
    fun y hy => by have := hy 5; simp only [mon, Fin.prod_univ_six, Matrix.cons_val, φ, dm]; /-> y : X9;  hy : Pos (ry y);  this : 0 < ry y 5  ⊢ (↑a - 1 - ry y 0) * ry y 5 * (fm 1 a (ry y 0) * fm 1 b (ry y 1) * fm 1 c (ry y 2) * fm 1 d (ry y 3) * fm 1 e (ry y 4) * fm 1 f (ry y 5)) / (ry y 0 * ry y 5) = fm 1 a (ry y 0) * ((↑a - 1 - 1 * ry y 0) / ry y 0) * (fm 1 f (ry y 5) * fm 1 e (ry y 4) * (fm 1 b (ry y 1) * fm 1 c (ry y 2) * fm 1 d (ry y 3))) -/ field_simp
  --> i2 : Integrable (fun y => fm 1 a (ry y 0) * dm 1 a (ry y 0) * φ (ry y)) volume
  have A := area_pos
  --> A : 0 < area
  have : ∫ y, fm 1 a (ry y 0) * (lm 1 a (ry y 0) * φ (ry y) + dm 1 a (ry y 0) * φ' (ry y)) = ∫ y, area * ((if a = 0 then 1 else 0) * f3 (b + f) (c + e) d y) := by
    refine (integral_prod_symm _ i1).trans (integral_congr_ae ?_)
    --> ⊢ (fun y => ∫ (x : E), (fun r => fm 1 a (r 0) * (lm 1 a (r 0) * φ r + dm 1 a (r 0) * φ' r)) (ry (x, y))) =ᵐ[volume] fun y => …
    filter_upwards [Integrable.prod_left_ae (μ := volume) (ν := volume) i1, Integrable.prod_left_ae (μ := volume) (ν := volume) i2,
      ae_off_line (μ := volume) (.fst ℝ E E) Prod.fst_surjective 0, ae_off_line (μ := volume) (.snd ℝ E E) Prod.snd_surjective 0] with y j1 j2 hp hq
    --> y : E × E
    --> j1 : Integrable (fun x => fm 1 a (ry (x, y) 0) * (lm 1 a (ry (x, y) 0) * φ (ry (x, y)) + dm 1 a (ry (x, y) 0) * φ' (ry (x, y)))) volume
    --> j2 : Integrable (fun x => fm 1 a (ry (x, y) 0) * dm 1 a (ry (x, y) 0) * φ (ry (x, y))) volume
    --> hp : ∀ (t : ℝ), (ContinuousLinearMap.fst ℝ E E) y ≠ t • 0
    --> hq : ∀ (t : ℝ), (ContinuousLinearMap.snd ℝ E E) y ≠ t • 0
    --> ⊢ ∫ (x : E), fm 1 a (ry (x, y) 0) * (lm 1 a (ry (x, y) 0) * φ (ry (x, y)) + dm 1 a (ry (x, y) 0) * φ' (ry (x, y))) = …
    refine (green 1 a (p := y.1) (q := y.2) (by simpa using hp 0) (by simpa using hq 0) (φ := fun x => φ (ry (x, y))) (φ' := fun x => φ' (ry (x, y)))
      (fun x h k => ?_) j1 j2).trans ?_
    --> x : E;  h : x ≠ y.1;  k : x ≠ y.2  ⊢ HD (fun x => φ (ry (x, y))) (‖x‖ * φ' (ry (x, y))) x x
    · simp only [φ, φ', ry, Matrix.cons_val]; /-> ⊢ HD (fun x => fm 1 f ‖x - y.1‖ * fm 1 e ‖x - y.2‖ * (fm 1 b ‖y.1‖ * fm 1 c ‖y.2‖ * fm 1 d ‖y.1 - y.2‖)) (‖x‖ * (fm 1 f ‖x - y.1‖ * fm 1 e ‖x - y.2‖ * (fm 1 b ‖y.1‖ * fm 1 c ‖y.2‖ * fm 1 d ‖y.1 - y.2‖) * (dm 1 f ‖x - y.1‖ * cs ‖x‖ ‖x - y.1‖ ‖y.1‖ + dm 1 e ‖x - y.2‖ * cs ‖x‖ ‖x - y.2‖ ‖y.2‖))) x x -/ exact (((hd_fm 1 f h).mul (hd_fm 1 e k)).mul (.const _)).cast (by ring)
    --> ⊢ area * ((if a = 0 then 1 else 0) * φ (ry (0, y))) = area * ((if a = 0 then 1 else 0) * f3 (b + f) (c + e) d y)
    · simp only [φ, ry, Matrix.cons_val, zero_sub, norm_neg, f3, fm, two_mul, one_mul, neg_add, Real.exp_add]; ring
  rw [h, integral_const_mul, integral_const_mul] at this
  --> this : area ^ 3 * (M6 a b c d e f + -(2 * ↑a) * M6 (a - 1) b c d e f + ↑a * ↑(a - 1) * M6 (a - 2) b c d e f + Cc a b c d e f + Cc a c b d f e) = area * ((if a = 0 then 1 else 0) * ∫ (a : E × E), f3 (b + f) (c + e) d a)
  refine mul_left_cancel₀ (pow_pos A 3).ne' (Eq.trans (by ring) (this.trans ?_))
  --> ⊢ area * ((if a = 0 then 1 else 0) * ∫ (a : E × E), f3 (b + f) (c + e) d a) = area ^ 3 * …
  unfold T3; split_ifs; field_simp; /-> h✝ : ¬a = 0  ⊢ area * (0 * ∫ (a : E × E), f3 (b + f) (c + e) d a) = area ^ 3 * 0 -/ simp
lemma loop (a b c d e f) : Cc a b c d e (f + 1) - b * Cc a (b - 1) c d e (f + 1) + Cc a f e d c (b + 1) - f * Cc a (f - 1) e d c (b + 1) =
    M6 (a + 1) b c d e f - b * M6 (a + 1) (b - 1) c d e f - f * M6 (a + 1) b c d e (f - 1) + b * f * M6 (a + 1) (b - 1) c d e (f - 1) +
    (1 - a) * (M6 a b c d e f - b * M6 a (b - 1) c d e f - f * M6 a b c d e (f - 1) + b * f * M6 a (b - 1) c d e (f - 1)) := by
  have A (b c e f) := (hC a b c d e (f + 1)).add ((hC a (b - 1) c d e (f + 1)).smul (-b))
  --> A : ∀ (b c e f : ℕ), HI (fun r => cdens a b c d e (f + 1) r + -↑b * cdens a (b - 1) c d e (f + 1) r) (Cc a b c d e (f + 1) + -↑b * Cc a (b - 1) c d e (f + 1))
  have B (a) := (((hM a b c d e f).add ((hM a (b - 1) c d e f).smul (-b))).add ((hM a b c d e (f - 1)).smul (-f))).add ((hM a (b - 1) c d e (f - 1)).smul (b * f))
  --> B : ∀ (a : ℕ), HI (fun r => mon ![a, b, c, d, e, f] r + -↑b * mon ![a, b - 1, c, d, e, f] r + -↑f * mon ![a, b, c, d, e, f - 1] r + ↑b * ↑f * mon ![a, b - 1, c, d, e, f - 1] r) (M6 a b c d e f + -↑b * M6 a (b - 1) c d e f + -↑f * M6 a b c d e (f - 1) + ↑b * ↑f * M6 a (b - 1) c d e (f - 1))
  have := ((A b c e f).add ((A f e c b).sg 0)).eq ((B (a + 1)).add ((B a).smul (1 - a))) fun r hr => by
    --> r : Fin 6 → ℝ;  hr : Pos r  ⊢ (long)
    have := hr 0; have := hr 1; have := hr 5
    --> this✝¹ : 0 < r 0;  this✝ : 0 < r 1;  this : 0 < r 5  ⊢ (long)
    have s (m r) : fm 1 (m + 1) r = fm 1 m r * r := by unfold fm; /-> ⊢ r ^ (m + 1) * Real.exp (-(1 * r)) / r = r ^ m * Real.exp (-(1 * r)) / r * r -/ ring
    simp only [cdens, mon, Fin.prod_univ_six, Function.comp, sg, Matrix.cons_val, cs, dm]
    cases b <;> cases f <;> simp only [s, Nat.add_sub_cancel] <;> push_cast <;> field_simp <;> ring
  --> this : Cc a b c d e (f + 1) + -↑b * Cc a (b - 1) c d e (f + 1) + (Cc a f e d c (b + 1) + -↑f * Cc a (f - 1) e d c (b + 1)) = M6 (a + 1) b c d e f + -↑b * M6 (a + 1) (b - 1) c d e f + -↑f * M6 (a + 1) b c d e (f - 1) + ↑b * ↑f * M6 (a + 1) (b - 1) c d e (f - 1) + (1 - ↑a) * (M6 a b c d e f + -↑b * M6 a (b - 1) c d e f + -↑f * M6 a b c d e (f - 1) + ↑b * ↑f * M6 a (b - 1) c d e (f - 1))
  linear_combination this
end WD
end

/-! The Hamiltonian acting on a Hylleraas monomial. -/
noncomputable section
open MeasureTheory Filter Topology Finset
namespace WD
def sm (r : Fin 6 → ℝ) : ℝ := ∑ e, r e
lemma Pos.sm {r} (h : Pos r) : 0 < sm r := sum_pos (fun e _ => h e) univ_nonempty
lemma Pos.prod {r} (h : Pos r) : 0 < ∏ e, r e := prod_pos fun e _ => h e
def co (a i : Fin 3) : X9 →L[ℝ] ℝ := (EuclideanSpace.proj i).comp (comb (![![1, 0, 0], ![0, 1, 0], ![0, 0, 1]] a))
lemma co_apply (a i) (x : X9) : co a i x = ![x.1 i, x.2.1 i, x.2.2 i] a := by fin_cases a <;> simp [co, comb_apply]
def det3 (x : Fin 3 → Fin 3 → ℝ) : ℝ := ∑ i, x 0 i * (x 1 (i + 1) * x 2 (i + 2) + -1 * (x 1 (i + 2) * x 2 (i + 1)))
def dt (x : X9) : ℝ := det3 fun a i => co a i x
lemma dt_eq (x : X9) : dt x = x.1 0 * (x.2.1 1 * x.2.2 2 - x.2.1 2 * x.2.2 1) + x.1 1 * (x.2.1 2 * x.2.2 0 - x.2.1 0 * x.2.2 2) + x.1 2 * (x.2.1 0 * x.2.2 1 - x.2.1 1 * x.2.2 0) := by
  simp [dt, det3, co_apply, Fin.sum_univ_three]; /-> ⊢ x.1.ofLp 0 * (x.2.1.ofLp 1 * x.2.2.ofLp 2 + -(x.2.1.ofLp 2 * x.2.2.ofLp 1)) + x.1.ofLp 1 * (x.2.1.ofLp 2 * x.2.2.ofLp 0 + -(x.2.1.ofLp 0 * x.2.2.ofLp 2)) + x.1.ofLp 2 * (x.2.1.ofLp 0 * x.2.2.ofLp 1 + -(x.2.1.ofLp 1 * x.2.2.ofLp 0)) = … -/ ring
/-- The wavefunction that belongs to a function of the distances. -/
def lift (F : (Fin 6 → ℝ) → ℝ) (x : X9) : ℝ := dt x * F (rr x) * Real.exp (-(1 / 2) * sm (rr x))
lemma sum_pm (f : Fin 6 → Fin 6 → Fin 6 → Fin 6 → Fin 6 → Fin 6 → ℝ) : ∑ s, f (pm s 0) (pm s 1) (pm s 2) (pm s 3) (pm s 4) (pm s 5) = f 0 1 2 3 4 5 + f 1 2 0 4 5 3 + f 2 0 1 5 3 4 + f 0 2 1 3 5 4 + f 1 0 2 4 3 5 + f 2 1 0 5 4 3 + f 0 4 5 3 1 2 + f 1 5 3 4 2 0 + f 2 3 4 5 0 1 + f 0 5 4 3 2 1 + f 1 3 5 4 0 2 + f 2 4 3 5 1 0 + f 3 1 5 0 4 2 + f 4 2 3 1 5 0 + f 5 0 4 2 3 1 + f 3 2 4 0 5 1 + f 4 0 5 1 3 2 + f 5 1 3 2 4 0 + f 3 4 2 0 1 5 + f 4 5 0 1 2 3 + f 5 3 1 2 0 4 + f 3 5 1 0 2 4 + f 4 3 2 1 0 5 + f 5 4 0 2 1 3 := by
  simp only [Fin.sum_univ_castSucc, Fin.sum_univ_zero, zero_add]; rfl
lemma sum_pm0 (f : Fin 6 → ℝ) : ∑ s, f (pm s 0) = 4 * ∑ e, f e := by rw [sum_pm fun a _ _ _ _ _ => f a, Fin.sum_univ_six]; /-> ⊢ f 0 + f 1 + f 2 + f 0 + f 1 + f 2 + f 0 + f 1 + f 2 + f 0 + f 1 + f 2 + f 3 + f 4 + f 5 + f 3 + f 4 + f 5 + f 3 + f 4 + f 5 + f 3 + f 4 + f 5 = 4 * (f 0 + f 1 + f 2 + f 3 + f 4 + f 5) -/ ring
def wg (r : Fin 6 → ℝ) : ℝ := 1 / 2 + cs (r 0) (r 1) (r 5)
def wl (m : Fin 6 → ℕ) (r : Fin 6 → ℝ) : ℝ := m 0 * (m 0 + 3) / (2 * r 0 ^ 2) + cs (r 0) (r 1) (r 5) * (m 0 * m 1) / (r 0 * r 1)
/-- The local energy is the sum of this over the 24 permutations. -/
def wloc (a b k s : ℝ) (m : Fin 6 → ℕ) (r : Fin 6 → ℝ) : ℝ := b / 24 + a / (4 * r 0) -
  (wl m r + (k / s - 1 / 2) * (2 * wg r * m 0 / r 0 + 2 / r 0) + ((k / s - 1 / 2) ^ 2 - k / s ^ 2) * wg r) / 2
lemma ed_d9 (e i) : ed e (d9 i) = (wv e i.1 * ![1, 1, hh] i.1) • ee i.2 := by
  obtain ⟨a, i⟩ := i; /-> a i : Fin 3  ⊢ (ed e) (d9 (a, i)) = (wv e (a, i).1 * ![1, 1, hh] (a, i).1) • ee (a, i).2 -/ fin_cases a <;> simp [ed, comb_apply, d9, vec9, smul_smul]
lemma slope_d9 (e i x) : slope (ed e) (d9 i) x = wv e i.1 * ![1, 1, hh] i.1 * ed e x i.2 / rr x e := by
  simp [slope, ed_d9, inner_smul_left, inner_ee, rr, div_eq_mul_inv]
lemma grad_sq {x} (hx : x ∈ Z9.S) (l : Fin 6 → ℝ) : ∑ i, (∑ e, l e * slope (ed e) (d9 i) x) ^ 2 =
    ∑ s, (l (pm s 0) ^ 2 / 2 + cs (rr x (pm s 0)) (rr x (pm s 1)) (rr x (pm s 5)) * (l (pm s 0) * l (pm s 1))) / 2 := by
  have p := rr_pos hx
  --> p : Pos (rr x)
  obtain ⟨n, rfl⟩ : ∃ n : Fin 6 → ℝ, l = fun e => n e * rr x e := ⟨fun e => l e / rr x e, by ext e; have := p e; /-> e : Fin 6;  this : 0 < rr x e  ⊢ l e = (fun e => l e / rr x e) e * rr x e -/ field_simp⟩
  --> ⊢ ∑ i, (∑ e, (fun e => n e * rr x e) e * slope (ed e) (d9 i) x) ^ 2 = ∑ s, ((fun e => n e * rr x e) (pm s 0) ^ 2 / 2 + … * ((fun e => n e * rr x e) (pm s 0) * (fun e => n e * rr x e) (pm s 1))) / 2
  have a (e i) : n e * rr x e * slope (ed e) (d9 i) x = ![1, 1, hh] i.1 * (n e * wv e i.1 * ed e x i.2) := by have := p e; rw [slope_d9]; /-> this : 0 < rr x e  ⊢ n e * rr x e * (wv e i.1 * ![1, 1, hh] i.1 * ((ed e) x).ofLp i.2 / rr x e) = … -/ field_simp
  have b (a b c) : ((n a * rr x a) ^ 2 / 2 + cs (rr x a) (rr x b) (rr x c) * (n a * rr x a * (n b * rr x b))) / 2 =
      ∑ i, (n a ^ 2 * ed a x i ^ 2 + n a * n b * (ed a x i ^ 2 + ed b x i ^ 2 - ed c x i ^ 2)) / 4 := by
    have s (e) : ∑ i, ed e x i ^ 2 = rr x e ^ 2 := by simp [rr, EuclideanSpace.norm_sq_eq]
    have := p a; have := p b
    --> this✝ : 0 < rr x a;  this : 0 < rr x b
    simp only [← sum_div, sum_add_distrib, sum_sub_distrib, ← mul_sum, s, cs]; field_simp; /-> ⊢ n a * (n a * rr x a ^ 2 + (rr x a ^ 2 + rr x b ^ 2 - rr x c ^ 2) * n b) * 4 = n a * 2 ^ 2 * (n a * rr x a ^ 2 + (rr x a ^ 2 + rr x b ^ 2 - rr x c ^ 2) * n b) -/ ring
  simp only [a, b]; rw [Fintype.sum_prod_type_right, sum_comm (γ := Fin 24)]; refine sum_congr rfl fun i _ => ?_
  --> i : Fin 3;  x✝ : i ∈ univ
  --> ⊢ ∑ x_1, (∑ x_2, ![1, 1, hh] (x_1, i).1 * (n x_2 * wv x_2 (x_1, i).1 * ((ed x_2) x).ofLp (x_1, i).2)) ^ 2 = ∑ x_1, (n (pm x_1 0) ^ 2 * ((ed (pm x_1 0)) x).ofLp i ^ 2 + n (pm x_1 0) * n (pm x_1 1) * (((ed (pm x_1 0)) x).ofLp i ^ 2 + ((ed (pm x_1 1)) x).ofLp i ^ 2 - ((ed (pm x_1 5)) x).ofLp i ^ 2)) / 4
  rw [sum_pm fun a b _ _ _ c => (n a ^ 2 * ed a x i ^ 2 + n a * n b * (ed a x i ^ 2 + ed b x i ^ 2 - ed c x i ^ 2)) / 4]
  simp only [← mul_sum, mul_pow, Fin.sum_univ_three, Matrix.cons_val, sq hh, hh_sq]
  simp only [Fin.sum_univ_six, ed, wv, comb_apply, Matrix.cons_val, PiLp.add_apply, PiLp.smul_apply, smul_eq_mul]; ring

lemma reg_rr (e) : Reg Z9 fun x => rr x e := Reg.norm (ed e) (fun _ h => h e) (le_Z9w e)
lemma rr_le (x e) : rr x e ≤ sm (rr x) := single_le_sum (fun e _ => norm_nonneg (ed e x)) (mem_univ e)
lemma reg_ratio (e) : Reg Z9 fun x => rr x e * (sm (rr x))⁻¹ := by
  have rs : Reg Z9 fun x => sm (rr x) := Reg.sum _ reg_rr
  have n (x e) : 0 ≤ rr x e := norm_nonneg _
  have s0 (x) := (n x 0).trans (rr_le x 0)
  --> s0 : ∀ (x : X9), 0 ≤ sm (rr x)
  have u : Gr Z9.w 0 fun x => rr x e * (sm (rr x))⁻¹ := .bdd ((reg_rr e).1.1.mul rs.1.1.inv) 1 fun x => by
    --> x : X9  ⊢ |rr x e * (sm (rr x))⁻¹| ≤ 1
    rw [abs_of_nonneg (mul_nonneg (n x e) (inv_nonneg.2 (s0 x)))]; /-> ⊢ rr x e * (sm (rr x))⁻¹ ≤ 1 -/ exact mul_inv_le_one_of_le₀ (rr_le x e) (s0 x)
  have i : Gr Z9.w 1 fun x => (sm (rr x))⁻¹ := .le rs.1.1.inv fun x => by
    --> x : X9  ⊢ |(sm (rr x))⁻¹| ≤ Z9.w x
    by_cases h : sm (rr x) = 0; /-> h : sm (rr x) = 0 -/ · simpa [h] using Z9.pos x
    --> h : ¬sm (rr x) = 0
    obtain ⟨e, -, he⟩ := exists_ne_zero_of_sum_ne_zero h
    --> u : Gr Z9.w 0 fun x => rr x e✝ * (sm (rr x))⁻¹;  he : rr x e ≠ 0
    rw [abs_of_nonneg (inv_nonneg.2 (s0 x))]; /-> ⊢ (sm (rr x))⁻¹ ≤ Z9.w x -/ exact (inv_anti₀ ((n x e).lt_of_ne' he) (rr_le x e)).trans (le_Z9w e x)
  refine ⟨u, fun v => ?_⟩
  --> v : X9  ⊢ ∃ f1 f2, JS Z9.S v (fun x => rr x e * (sm (rr x))⁻¹) f1 f2 ∧ Gr Z9.w 1 f1 ∧ Gr Z9.w 2 f2
  have r (e) := JS.norm (S := Z9.S) (v := v) (ed e) fun _ h => h e
  --> r : ∀ (e : Fin 6), JS Z9.S v (fun x => ‖(ed e) x‖) (slope (ed e) v) fun x => (‖(ed e) v‖ ^ 2 - slope (ed e) v x ^ 2) * ‖(ed e) x‖⁻¹
  have s1 := Gr.sum (w := Z9.w) univ fun e => Gr.slope (ed e) v
  --> s1 : Gr Z9.w 0 fun x => ∑ i, slope (ed i) v x
  have c (e) := Gr.curv (ed e) (le_Z9w e) v
  --> c : ∀ (e : Fin 6), Gr Z9.w 1 fun x => (‖(ed e) v‖ ^ 2 - slope (ed e) v x ^ 2) * ‖(ed e) x‖⁻¹
  have d := ((Gr.slope (ed e) v).sub (u.mul0 s1)).mul0 i
  --> d : Gr Z9.w 1 fun x => (slope (ed e) v x - rr x e * (sm (rr x))⁻¹ * ∑ i, slope (ed i) v x) * (sm (rr x))⁻¹
  refine ⟨_, _, (r e).mul ((JS.sum univ r).comp (·⁻¹) (fun t => -(t⁻¹ * t⁻¹)) (fun t => 2 * t⁻¹ ^ 3) fun x hx => ?_), ?_, ?_⟩
  --> x : X9;  hx : x ∈ Z9.S
  --> ⊢ HasDerivAt (fun x => x⁻¹) (-((∑ i, ‖(ed i) x‖)⁻¹ * (∑ i, ‖(ed i) x‖)⁻¹)) (∑ i, ‖(ed i) x‖) ∧ HasDerivAt (fun t => -(t⁻¹ * t⁻¹)) (2 * (∑ i, ‖(ed i) x‖)⁻¹ ^ 3) (∑ i, ‖(ed i) x‖)
  · have h := hasDerivAt_inv (rr_pos hx).sm.ne'
    --> h : HasDerivAt (fun y => y⁻¹) (-(sm (rr x) ^ 2)⁻¹) (sm (rr x))
    exact ⟨h.congr_deriv (by simp only [sm, rr]; ring), (h.mul h).neg.congr_deriv (by simp only [sm, rr]; /-> ⊢ -(-((∑ e, ‖(ed e) x‖) ^ 2)⁻¹ * (∑ e, ‖(ed e) x‖)⁻¹ + (∑ e, ‖(ed e) x‖)⁻¹ * -((∑ e, ‖(ed e) x‖) ^ 2)⁻¹) = 2 * (∑ i, ‖(ed i) x‖)⁻¹ ^ 3 -/ ring)⟩
  --> ⊢ Gr Z9.w 1 fun x => slope (ed e) v x * (sm (rr x))⁻¹ + ‖(ed e) x‖ * (-((∑ i, ‖(ed i) x‖)⁻¹ * (∑ i, ‖(ed i) x‖)⁻¹) * ∑ i, slope (ed i) v x)
  · exact (congrArg (Gr Z9.w 1) (funext fun x => by simp only [sm, rr]; ring)).mp d
  --> ⊢ Gr Z9.w 2 fun x => (‖(ed e) v‖ ^ 2 - slope (ed e) v x ^ 2) * ‖(ed e) x‖⁻¹ * (sm (rr x))⁻¹ + 2 * (slope (ed e) v x * (-((∑ i, ‖(ed i) x‖)⁻¹ * (∑ i, ‖(ed i) x‖)⁻¹) * ∑ i, slope (ed i) v x)) + ‖(ed e) x‖ * (2 * (∑ i, ‖(ed i) x‖)⁻¹ ^ 3 * (∑ i, slope (ed i) v x) ^ 2 + -((∑ i, ‖(ed i) x‖)⁻¹ * (∑ i, ‖(ed i) x‖)⁻¹) * ∑ i, (‖(ed i) v‖ ^ 2 - slope (ed i) v x ^ 2) * ‖(ed i) x‖⁻¹)
  · have := (((c e).sub (u.mul0 (Gr.sum univ c))).sub (((Gr.const 2).mul0 s1).mul0 d)).mul i
    --> this : Gr Z9.w (1 + 1) fun x => ((‖(ed e) v‖ ^ 2 - slope (ed e) v x ^ 2) * ‖(ed e) x‖⁻¹ - rr x e * (sm (rr x))⁻¹ * ∑ i, (‖(ed i) v‖ ^ 2 - slope (ed i) v x ^ 2) * ‖(ed i) x‖⁻¹ - (2 * ∑ i, slope (ed i) v x) * ((slope (ed e) v x - rr x e * (sm (rr x))⁻¹ * ∑ i, slope (ed i) v x) * (sm (rr x))⁻¹)) * (sm (rr x))⁻¹
    exact (congrArg (Gr Z9.w 2) (funext fun x => by simp only [sm, rr]; ring)).mp this

set_option maxHeartbeats 1000000 in
lemma mono_weak (a b : ℝ) (m : Fin 6 → ℕ) (j : ℕ) {K : ℕ} (hK : ∑ e, m e = K) : Weak Z9 d9 a b (lift fun r => rp m r * sm r ^ j / sm r ^ K)
    (lift fun r => rp m r * sm r ^ j / sm r ^ K * ∑ s, wloc a b (j - K) (sm r) (m ∘ pm s) (r ∘ pm s)) := by
  have rs : Reg Z9 fun x => sm (rr x) := Reg.sum _ reg_rr
  have rd : Reg Z9 dt := by unfold dt det3; /-> ⊢ Reg Z9 fun x => ∑ i, (fun a i => (co a i) x) 0 i * ((fun a i => (co a i) x) 1 (i + 1) * (fun a i => (co a i) x) 2 (i + 2) + -1 * ((fun a i => (co a i) x) 1 (i + 2) * (fun a i => (co a i) x) 2 (i + 1))) -/ exact Reg.sum _ fun i => (Reg.lin _).mul (((Reg.lin _).mul (.lin _)).add ((Reg.const _).mul ((Reg.lin _).mul (.lin _))))
  refine (Reg.weak d9 a b (w := lift fun r => rp m r * sm r ^ j / sm r ^ K) (rd.mul ((Reg.prod univ fun e => (reg_ratio e).pow (m e)).mul (rs.pow j)))
    ((Reg.const (-(1 / 2))).mul rs) ⟨(rs.1.1.const_mul _).exp, 1 / 2, 1, by norm_num, fun x => ?_⟩ ?_).congr (fun _ => rfl) fun x hx => ?_
  --> x : X9  ⊢ |(fun x => Real.exp (-(1 / 2) * sm (rr x))) x| ≤ 1 * Real.exp (-(1 / 2 * ‖x‖))
  · have b (e) : ‖ed e x‖ ≤ _ := rr_le x e
    --> b : ∀ (e : Fin 6), ‖(ed e) x‖ ≤ sm (rr x)
    have b0 := b 0; have b3 := b 3; have b5 := norm_add_le (ed 1 x) (ed 4 x)
    --> b0 : ‖(ed 0) x‖ ≤ sm (rr x);  b3 : ‖(ed 3) x‖ ≤ sm (rr x)
    --> b5 : ‖(ed 1) x + (ed 4) x‖ ≤ ‖(ed 1) x‖ + ‖(ed 4) x‖
    rw [show ed 1 x + ed 4 x = (2 : ℝ) • x.2.2 by simp only [ed, wv, comb_apply, Matrix.cons_val]; module, norm_smul_of_nonneg zero_le_two] at b5
    --> b5 : 2 * ‖x.2.2‖ ≤ ‖(ed 1) x‖ + ‖(ed 4) x‖
    simp [ed, wv, comb_apply] at b0 b3
    --> b0 : ‖x.1‖ ≤ sm (rr x);  b3 : ‖x.2.1‖ ≤ sm (rr x)
    have : ‖x‖ ≤ sm (rr x) := by simp only [norm_prod_le_iff]; /-> ⊢ ‖x.1‖ ≤ sm (rr x) ∧ ‖x.2.1‖ ≤ sm (rr x) ∧ ‖x.2.2‖ ≤ sm (rr x) -/ and_intros <;> linarith [b 1, b 4]
    simpa using this
  --> ⊢ … = fun x => dt x * ((∏ i, (rr x i * (sm (rr x))⁻¹) ^ m i) * sm (rr x) ^ j) * Real.exp (-(1 / 2) * sm (rr x))
  · ext x; simp only [lift, rp, mul_pow, prod_mul_distrib, prod_pow_eq_pow_sum, hK]; /-> x : X9  ⊢ dt x * ((∏ e, rr x e ^ m e) * sm (rr x) ^ j / sm (rr x) ^ K) * Real.exp (-(1 / 2) * sm (rr x)) = dt x * ((∏ x_1, rr x x_1 ^ m x_1) * (sm (rr x))⁻¹ ^ K * sm (rr x) ^ j) * Real.exp (-(1 / 2) * sm (rr x)) -/ ring
  --> x : X9;  hx : x ∈ Z9.S
  --> ⊢ (a * Z9.w x + b) * lift (fun r => rp m r * sm r ^ j / sm r ^ K) x - ∑ i, (fderiv ℝ (fun y => (fderiv ℝ … y) (d9 i)) x) (d9 i) = lift (fun r => …) x
  generalize hk : (j : ℝ) - K = k
  --> k : ℝ;  hk : ↑j - ↑K = k
  --> ⊢ … = lift (fun r => rp m r * sm r ^ j / sm r ^ K * ∑ s, wloc a b k (sm r) (m ∘ pm s) (r ∘ pm s)) x
  have ex (x) (hx : x ∈ Z9.S) : Real.exp (∑ e, m e * Real.log (rr x e) + k * Real.log (sm (rr x)) + -(1 / 2) * sm (rr x)) =
      rp m (rr x) * sm (rr x) ^ j / sm (rr x) ^ K * Real.exp (-(1 / 2) * sm (rr x)) := by
    simp only [← hk, sub_mul, Real.exp_add, Real.exp_sub, Real.exp_sum, Real.exp_nat_mul, Real.exp_log (rr_pos hx _), Real.exp_log (rr_pos hx).sm, rp]; /-> ⊢ (∏ x_1, rr x x_1 ^ m x_1) * (sm (rr x) ^ j / sm (rr x) ^ K) * Real.exp (-(1 / 2) * sm (rr x)) = (∏ x_1, rr x x_1 ^ m x_1) * sm (rr x) ^ j / sm (rr x) ^ K * Real.exp (-(1 / 2) * sm (rr x)) -/ ring
  have r (v e) : JS Z9.S v (fun x => rr x e) (slope (ed e) v) fun x => (‖ed e v‖ ^ 2 - slope (ed e) v x ^ 2) * (rr x e)⁻¹ := JS.norm (ed e) fun _ h => h e
  have S (v) : JS Z9.S v (fun x => sm (rr x)) _ _ := JS.sum univ (r v)
  --> S : ∀ (v : X9), JS Z9.S v (fun x => sm (rr x)) (fun x => ∑ i, slope (ed i) v x) fun x => ∑ i, (‖(ed i) v‖ ^ 2 - slope (ed i) v x ^ 2) * (rr x i)⁻¹
  have lg {v f f1 f2} (h : JS Z9.S v f f1 f2) (p : ∀ x ∈ Z9.S, 0 < f x) := h.comp Real.log (·⁻¹) (fun t => -(t ^ 2)⁻¹)
    fun x hx => ⟨Real.hasDerivAt_log (p x hx).ne', hasDerivAt_inv (p x hx).ne'⟩
  --> lg : ∀ {v : X9} {f f1 f2 : X9 → ℝ}, JS Z9.S v f f1 f2 → (∀ x ∈ Z9.S, 0 < f x) → JS Z9.S v (fun x => Real.log (f x)) (fun x => (f x)⁻¹ * f1 x) fun x => -(f x ^ 2)⁻¹ * f1 x ^ 2 + (f x)⁻¹ * f2 x
  obtain ⟨d1, d2, D, D2, D1⟩ : ∃ d1 d2 : X9 → X9 → ℝ, (∀ v, JS Z9.S v dt (d1 v) (d2 v)) ∧ (∀ i, d2 (d9 i) x = 0) ∧
      ∀ e, ∑ i, d1 (d9 i) x * slope (ed e) (d9 i) x = dt x / rr x e := by
    refine ⟨_, _, fun v => JS.sum univ fun i => (JS.lin (co 0 i)).mul (((JS.lin (co 1 (i + 1))).mul (.lin (co 2 (i + 2)))).add
      ((JS.const (-1)).mul ((JS.lin (co 1 (i + 2))).mul (.lin (co 2 (i + 1)))))), fun ⟨a, i⟩ => ?_, fun e => ?_⟩
    --> x✝ : Fin 3 × Fin 3;  a i : Fin 3  ⊢ (long)
    · fin_cases a <;> simp [co_apply, d9, vec9]
    --> e : Fin 6  ⊢ (long)
    · have : wv e 0 ^ 2 + wv e 1 ^ 2 + wv e 2 ^ 2 * (hh * hh) = 1 := by rw [hh_sq]; /-> ⊢ wv e 0 ^ 2 + wv e 1 ^ 2 + wv e 2 ^ 2 * (1 / 2) = 1 -/ fin_cases e <;> simp [wv] <;> norm_num
      refine Eq.trans ?_ ((congrArg (· * (dt x / rr x e)) this).trans (one_mul _))
      simp only [slope_d9]; simp [Fintype.sum_prod_type, Fin.sum_univ_three, co_apply, d9, vec9, ee, ed, comb_apply, dt_eq]; ring
  have J (v) := ((D v).mul (((JS.sum univ fun e => (JS.const (m e : ℝ)).mul (lg (r v e) fun _ h => rr_pos h e)).add
    ((JS.const k).mul (lg (S v) fun _ h => (rr_pos h).sm))).add ((JS.const (-(1 / 2))).mul (S v))).exp).dd
    (g := lift fun r => rp m r * sm r ^ j / sm r ^ K) Z9.op (fun x hx => by rw [ex x hx, lift]; ring) hx
  simp only [ex x hx] at J
  obtain ⟨F, hF⟩ : ∃ F, rp m (rr x) * sm (rr x) ^ j / sm (rr x) ^ K * Real.exp (-(1 / 2) * sm (rr x)) = F := ⟨_, rfl⟩
  obtain ⟨l, hl⟩ : ∃ l : Fin 6 → ℝ, ∀ e, l e = m e / rr x e + (k / sm (rr x) - 1 / 2) := ⟨_, fun _ => rfl⟩
  have J2 (i) : fderiv ℝ (fun y => fderiv ℝ (lift fun r => rp m r * sm r ^ j / sm r ^ K) y (d9 i)) x (d9 i) = F * (dt x * (∑ e, l e * slope (ed e) (d9 i) x) ^ 2 -
      dt x * k / sm (rr x) ^ 2 * (∑ e, 1 * slope (ed e) (d9 i) x) ^ 2 + ∑ e, (2 * l e * (d1 (d9 i) x * slope (ed e) (d9 i) x) +
      dt x * l e / rr x e * ‖ed e (d9 i)‖ ^ 2 - dt x * (l e / rr x e + m e / rr x e ^ 2) * slope (ed e) (d9 i) x ^ 2)) := by
    rw [J, hF, D2]; simp only [hl, Fin.sum_univ_six]; ring
  have w1 (e) : wv e 0 ^ 2 + wv e 1 ^ 2 + wv e 2 ^ 2 * (hh * hh) = 1 := by rw [hh_sq]; fin_cases e <;> simp [wv] <;> norm_num
  have n1 (e) : ∑ i, ‖ed e (d9 i)‖ ^ 2 = 3 := by
    simp only [ed_d9, norm_smul, norm_ee, mul_one, Real.norm_eq_abs, sq_abs, Fintype.sum_prod_type, Fin.sum_univ_three, Matrix.cons_val]; /-> ⊢ wv e 0 ^ 2 + wv e 0 ^ 2 + wv e 0 ^ 2 + (wv e 1 ^ 2 + wv e 1 ^ 2 + wv e 1 ^ 2) + ((wv e 2 * hh) ^ 2 + (wv e 2 * hh) ^ 2 + (wv e 2 * hh) ^ 2) = 3 -/ linear_combination 3 * w1 e
  have n2 (e) : ∑ i, slope (ed e) (d9 i) x ^ 2 = 1 := by
    simp only [slope_d9, div_pow, ← sum_div]; rw [div_eq_iff (pow_pos (rr_pos hx e) 2).ne', rr, norm_sq3]
    --> ⊢ ∑ i, (wv e i.1 * ![1, 1, hh] i.1 * ((ed e) x).ofLp i.2) ^ 2 = 1 * (((ed e) x).ofLp 0 ^ 2 + ((ed e) x).ofLp 1 ^ 2 + ((ed e) x).ofLp 2 ^ 2)
    simp only [Fintype.sum_prod_type, Fin.sum_univ_three, Matrix.cons_val]; /-> ⊢ (wv e 0 * 1 * ((ed e) x).ofLp 0) ^ 2 + (wv e 0 * 1 * ((ed e) x).ofLp 1) ^ 2 + (wv e 0 * 1 * ((ed e) x).ofLp 2) ^ 2 + ((wv e 1 * 1 * ((ed e) x).ofLp 0) ^ 2 + (wv e 1 * 1 * ((ed e) x).ofLp 1) ^ 2 + (wv e 1 * 1 * ((ed e) x).ofLp 2) ^ 2) + ((wv e 2 * hh * ((ed e) x).ofLp 0) ^ 2 + (wv e 2 * hh * ((ed e) x).ofLp 1) ^ 2 + (wv e 2 * hh * ((ed e) x).ofLp 2) ^ 2) = … -/ linear_combination (ed e x 0 ^ 2 + ed e x 1 ^ 2 + ed e x 2 ^ 2) * w1 e
  simp only [J2]
  --> ⊢ … - ∑ x_1, F * (dt x * (∑ e, l e * slope (ed e) (d9 x_1) x) ^ 2 - dt x * k / sm (rr x) ^ 2 * (∑ e, 1 * slope (ed e) (d9 x_1) x) ^ 2 + ∑ e, (2 * l e * (d1 (d9 x_1) x * slope (ed e) (d9 x_1) x) + dt x * l e / rr x e * ‖(ed e) (d9 x_1)‖ ^ 2 - dt x * (l e / rr x e + ↑(m e) / rr x e ^ 2) * slope (ed e) (d9 x_1) x ^ 2)) = …
  rw [← mul_sum, sum_add_distrib, sum_sub_distrib, ← mul_sum, ← mul_sum, grad_sq hx l, grad_sq hx fun _ => 1, sum_comm]
  have W : ∑ s, wloc a b k (sm (rr x)) (m ∘ pm s) (rr x ∘ pm s) = ∑ s, (fun e => (b / 6 + a / rr x e - 4 * l e / rr x e + m e / rr x e ^ 2) / 4) (pm s 0) -
      ∑ s, (l (pm s 0) ^ 2 / 2 + cs (rr x (pm s 0)) (rr x (pm s 1)) (rr x (pm s 5)) * (l (pm s 0) * l (pm s 1))) / 2 +
      k / sm (rr x) ^ 2 * ∑ s, (1 ^ 2 / 2 + cs (rr x (pm s 0)) (rr x (pm s 1)) (rr x (pm s 5)) * (1 * 1)) / 2 := by
    have z (g : Fin 6 → ℝ) : ∑ s, cs (rr x (pm s 0)) (rr x (pm s 1)) (rr x (pm s 5)) * (g (pm s 0) - g (pm s 1)) = 0 := by
      rw [sum_pm fun a b _ _ _ c => cs (rr x a) (rr x b) (rr x c) * (g a - g b)]; simp only [cs]; ring
    rw [← add_zero (∑ s, wloc _ _ _ _ _ _), ← z fun e => (k / sm (rr x) - 1 / 2) * m e / rr x e / 2, ← sum_add_distrib]
    --> ⊢ ∑ x_1, (wloc a b k (sm (rr x)) (m ∘ pm x_1) (rr x ∘ pm x_1) + cs (rr x (pm x_1 0)) (rr x (pm x_1 1)) (rr x (pm x_1 5)) * ((k / sm (rr x) - 1 / 2) * ↑(m (pm x_1 0)) / rr x (pm x_1 0) / 2 - (k / sm (rr x) - 1 / 2) * ↑(m (pm x_1 1)) / rr x (pm x_1 1) / 2)) = …
    rw [mul_sum, ← sum_sub_distrib, ← sum_add_distrib]; refine sum_congr rfl fun s _ => ?_
    --> s : Fin 24;  x✝ : s ∈ univ  ⊢ (long)
    simp only [wloc, wl, wg, hl, Function.comp]; ring
  rw [sum_pm0 fun e => (b / 6 + a / rr x e - 4 * l e / rr x e + m e / rr x e ^ 2) / 4] at W
  --> W : … = 4 * ∑ e, … - … + …  ⊢ (long)
  simp only [lift, W]; simp only [sum_add_distrib, sum_sub_distrib, ← mul_sum, D1, n1, n2]
  simp only [← hF, Fin.sum_univ_six, Z9w, rr]; ring

lemma lift_fermi {F : (Fin 6 → ℝ) → ℝ} (d : ∀ r, Pos r → ContDiffAt ℝ (⊤ : ℕ∞) F r) (h : ∀ s r, F (r ∘ pm s) = F r) :
    Fermi (lift F) ∧ (∀ x, lift F (-x) = -1 * lift F x) ∧ ∀ x ∈ Z9.S, ContDiffAt ℝ (⊤ : ℕ∞) (lift F) x := by
  have S (x) (hx : x ∈ Z9.S) : ContDiffAt ℝ (⊤ : ℕ∞) (lift F) x := by
    have r (e) : ContDiffAt ℝ (⊤ : ℕ∞) (fun x => rr x e) x := (ed e).contDiff.contDiffAt.norm ℝ (hx e)
    exact (ContDiffAt.mul (by unfold dt det3; fun_prop) ((d _ (rr_pos hx)).comp x (contDiffAt_pi.2 r))).mul (contDiffAt_const.mul (.sum fun e _ => r e)).exp
  refine ⟨⟨fun x hx => (S x hx).differentiableAt (by simp), fun j x => ?_⟩, fun x => ?_, S⟩
  --> j : Fin 3;  x : X9  ⊢ lift F ((tr j) x) = -1 * lift F x
  · obtain ⟨s, hs⟩ := (by decide : ∀ j, ∃ s, ∀ e, sg j e = pm s e) j
    --> s : Fin 24;  hs : ∀ (e : Fin 6), sg j e = pm s e
    have a : rr (tr j x) = rr x ∘ pm s := by ext e; /-> e : Fin 6  ⊢ rr ((tr j) x) e = (rr x ∘ pm s) e -/ simp [rr, ed_tr, hs]
    have b : dt (tr j x) = -dt x := by fin_cases j <;> simp [dt_eq, tr, lin9_apply, comb_apply] <;> ring
    have c : sm (rr x ∘ pm s) = sm (rr x) := (pm_bij s).sum_comp _
    simp only [lift, a, b, c, h]; /-> ⊢ -dt x * F (rr x) * Real.exp (-(1 / 2) * sm (rr x)) = -1 * (dt x * F (rr x) * Real.exp (-(1 / 2) * sm (rr x))) -/ ring
  --> x : X9  ⊢ lift F (-x) = -1 * lift F x
  · have a : rr (-x) = rr x := by ext e; /-> e : Fin 6  ⊢ rr (-x) e = rr x e -/ simp [rr]
    have b : dt (-x) = -dt x := by simp [dt_eq]; ring
    simp only [lift, a, b]; ring

/-- The squared determinant, in terms of the distances. -/
def cayley (r : Fin 6 → ℝ) : ℝ := ∑ s, (r (pm s 0) ^ 2 * r (pm s 1) ^ 2 * r (pm s 3) ^ 2 / 8 - r (pm s 0) ^ 2 * r (pm s 1) ^ 2 * r (pm s 5) ^ 2 / 24 - (r (pm s 0) ^ 2) ^ 2 * r (pm s 3) ^ 2 / 16)
lemma dt_sq (x) : dt x ^ 2 = cayley (rr x) := by
  rw [cayley, sum_pm fun a b _ d _ f => rr x a ^ 2 * rr x b ^ 2 * rr x d ^ 2 / 8 - rr x a ^ 2 * rr x b ^ 2 * rr x f ^ 2 / 24 - (rr x a ^ 2) ^ 2 * rr x d ^ 2 / 16]
  have g : dt x ^ 2 = ‖x.1‖ ^ 2 * ‖x.2.1‖ ^ 2 * ‖x.2.2‖ ^ 2 + 2 * inner ℝ x.1 x.2.1 * inner ℝ x.1 x.2.2 * inner ℝ x.2.1 x.2.2 -
      ‖x.1‖ ^ 2 * inner ℝ x.2.1 x.2.2 ^ 2 - ‖x.2.1‖ ^ 2 * inner ℝ x.1 x.2.2 ^ 2 - ‖x.2.2‖ ^ 2 * inner ℝ x.1 x.2.1 ^ 2 := by
    simp only [dt_eq, norm_sq3]; simp [PiLp.inner_apply, Fin.sum_univ_three]; ring
  simp only [g, rr, ed, comb_apply, norm_add_sq_real, inner_add_left, real_inner_smul_left, real_inner_smul_right, norm_smul, mul_pow, Real.norm_eq_abs, sq_abs, wv, Matrix.cons_val]; ring
end WD
end

/-! The table of moments in the numerics is accurate. -/
noncomputable section
open Finset
namespace WD
open Lean in
/-- The assertion with this number in `numerics.py`. -/
macro "fact% " F:term:max n:num : term => do
  let mut t := F
  for _ in [1:n.getNat] do t ← `(And.right $t)
  `(And.left $t)
abbrev F6 := ℕ → ℕ → ℕ → ℕ → ℕ → ℕ → ℝ
def at6 {α : Type} (C : ℕ → ℕ → ℕ → ℕ → ℕ → ℕ → α) (m : Fin 6 → ℕ) : α := C (m 0) (m 1) (m 2) (m 3) (m 4) (m 5)
lemma at6_M6 (m) : at6 M6 m = Mo m := congrArg Mo (by ext e; /-> e : Fin (Nat.succ 5)  ⊢ ![m 0, m 1, m 2, m 3, m 4, m 5] e = m e -/ fin_cases e <;> rfl)
lemma M6_perm (σ : Fin 6 → Fin 6) (a b c d e f : ℕ) (h : ∃ s, ∀ e, pm s e = σ e := by decide) : at6 M6 (![a, b, c, d, e, f] ∘ σ) = M6 a b c d e f := by
  obtain ⟨s, h⟩ := h; rw [← funext h, at6_M6, Mo_pm]; /-> s : Fin 24;  h : ∀ (e : Fin 6), pm s e = σ e  ⊢ Mo ![a, b, c, d, e, f] = M6 a b c d e f -/ rfl
lemma G3_unique {T : ℕ → ℕ → ℕ → ℝ} (h : ∀ a b c, T a b c = ((if 0 < a then 4 * a * T (a - 1) b c - a * (a - 1 : ℕ) * T (a - 2) b c else 0) -
    (if 0 < c then 2 * c * T a b (c - 1) - c * (c - 1 : ℕ) * T a b (c - 2) else 0) + Numerics.twoBody a b c) / 3) : T = G3 := by
  ext a b c
  --> a b c : ℕ  ⊢ T a b c = G3 a b c
  induction a using Nat.strong_induction_on generalizing c with | _ a ia => ?_
  --> ia : ∀ m < a, ∀ (c : ℕ), T m b c = G3 m b c
  induction c using Nat.strong_induction_on with | _ c ic => ?_
  --> ic : ∀ m < c, T a b m = G3 a b m
  have A : (if 0 < a then 4 * a * T (a - 1) b c - a * (a - 1 : ℕ) * T (a - 2) b c else 0) = 4 * a * G3 (a - 1) b c - a * (a - 1 : ℕ) * G3 (a - 2) b c := by
    split_ifs; rw [ia _ (by omega), ia _ (by omega)]; /-> h✝ : ¬0 < a  ⊢ 0 = 4 * ↑a * G3 (a - 1) b c - ↑a * ↑(a - 1) * G3 (a - 2) b c -/ simp [show a = 0 by omega]
  have C : (if 0 < c then 2 * c * T a b (c - 1) - c * (c - 1 : ℕ) * T a b (c - 2) else 0) = 2 * c * G3 a b (c - 1) - c * (c - 1 : ℕ) * G3 a b (c - 2) := by
    split_ifs; rw [ic _ (by omega), ic _ (by omega)]; /-> h✝ : ¬0 < c  ⊢ 0 = 2 * ↑c * G3 a b (c - 1) - ↑c * ↑(c - 1) * G3 a b (c - 2) -/ simp [show c = 0 by omega]
  rw [h, A, C, G3_rec a b c, step3, Numerics.twoBody]; ring
lemma cube_eq : Numerics.cube = G3 := G3_unique Numerics.cube.eq_def
lemma rowA_eq : Numerics.rowA = G3 := G3_unique Numerics.rowA.eq_def
lemma rowB_eq : Numerics.rowB = G3 := G3_unique Numerics.rowB.eq_def
lemma rowC_eq : Numerics.rowC = G3 := G3_unique Numerics.rowC.eq_def

def A1 (n : ℕ) (x : ℕ → ℝ) : ℝ := x n - n * x (n - 1)
def A2 (n : ℕ) (x : ℕ → ℝ) : ℝ := x n - 2 * n * x (n - 1) + n * (n - 1 : ℕ) * x (n - 2)
def lapl (M : F6) : F6 := fun a b c d e f => A2 e (M a b c d · f) - A2 a (M · b c d e f) - A2 f (M a b c d e)
def lift1 (M : F6) : F6 := fun a b c d e f => A1 b fun b => A1 f fun f => M (a + 1) b c d e f + (1 - a) * M a b c d e f
def halfTri (M : F6) : F6 := fun a b c d e f => A1 b (lapl M a · c d e (f + 1)) - lift1 M a b c d e f + Numerics.touch a b c d e f
lemma M6_afedcb : M6 = fun a f e d c b => M6 a b c d e f := by ext a f e d c b; /-> a f e d c b : ℕ  ⊢ M6 a f e d c b = M6 a b c d e f -/ exact M6_perm ![0, 5, 4, 3, 2, 1] a b c d e f
lemma M6_bacedf : M6 = fun b a c e d f => M6 a b c d e f := by ext b a c e d f; /-> b a c e d f : ℕ  ⊢ M6 b a c e d f = M6 a b c d e f -/ exact M6_perm ![1, 0, 2, 4, 3, 5] a b c d e f
lemma M6_bfdeca : M6 = fun b f d e c a => M6 a b c d e f := by ext b f d e c a; /-> b f d e c a : ℕ  ⊢ M6 b f d e c a = M6 a b c d e f -/ exact M6_perm ![1, 5, 3, 4, 2, 0] a b c d e f
lemma M6_fbdcea : M6 = fun f b d c e a => M6 a b c d e f := by ext f b d c e a; /-> f b d c e a : ℕ  ⊢ M6 f b d c e a = M6 a b c d e f -/ exact M6_perm ![5, 1, 3, 2, 4, 0] a b c d e f
lemma M6_faecdb : M6 = fun f a e c d b => M6 a b c d e f := by ext f a e c d b; /-> f a e c d b : ℕ  ⊢ M6 f a e c d b = M6 a b c d e f -/ exact M6_perm ![5, 0, 4, 2, 3, 1] a b c d e f
lemma M6_ecdbfa : M6 = fun e c d b f a => M6 a b c d e f := by ext e c d b f a; /-> e c d b f a : ℕ  ⊢ M6 e c d b f a = M6 a b c d e f -/ exact M6_perm ![4, 2, 3, 1, 5, 0] a b c d e f
lemma triangle {M M' : F6} (h : M6 = M) (h' : M6 = M') (a b c d e f) : halfTri M a b c d e f + halfTri M' a f e d c b = 0 := by
  subst h h'
  --> ⊢ halfTri M6 a b c d e f + halfTri M6 a f e d c b = 0
  have v {M : F6} (h : M6 = M) (a b c d e f) : A2 a (M · b c d e f) + Cc a b c d e f + Cc a c b d f e = if a = 0 then T3 (b + f) (c + e) d else 0 := by
    subst h; /-> ⊢ (A2 a fun x => M6 x b c d e f) + Cc a b c d e f + Cc a c b d f e = if a = 0 then T3 (b + f) (c + e) d else 0 -/ exact vertex ..
  have g (b c e f) : lapl M6 a b c d e (f + 1) = 2 * Cc a b c d e (f + 1) - (if a = 0 then G3 (b + f) (c + e) d else 0) + if e = 0 then G3 (d + f) (c + a) b else 0 := by
    have v1 := v rfl a b c d e (f + 1); have v2 := v M6_fbdcea (f + 1) b d c e a; have v3 := v M6_ecdbfa e c d b (f + 1) a
    --> v1 : (A2 a fun x => M6 x b c d e (f + 1)) + Cc a b c d e (f + 1) + Cc a c b d (f + 1) e = if a = 0 then T3 (b + (f + 1)) (c + e) d else 0
    --> v2 : (A2 (f + 1) fun x => M6 a b c d e x) + Cc (f + 1) b d c e a + Cc (f + 1) d b c a e = if f + 1 = 0 then T3 (b + a) (d + e) c else 0
    --> v3 : (A2 e fun x => M6 a b c d x (f + 1)) + Cc e c d b (f + 1) a + Cc e d c b a (f + 1) = if e = 0 then T3 (c + a) (d + (f + 1)) b else 0
    rw [if_neg (by omega)] at v2; rw [T3_comm] at v3
    --> v2 : (A2 (f + 1) fun x => M6 a b c d e x) + Cc (f + 1) b d c e a + Cc (f + 1) d b c a e = 0
    --> v3 : … = if e = 0 then T3 (d + (f + 1)) (c + a) b else 0
    simp only [lapl, G3, add_assoc _ f]
    --> ⊢ ((A2 e fun x => M6 a b c d x (f + 1)) - A2 a fun x => M6 x b c d e (f + 1)) - A2 (f + 1) (M6 a b c d e) = (2 * Cc a b c d e (f + 1) - if a = 0 then T3 (b + (f + 1)) (c + e) d else 0) + if e = 0 then T3 (d + (f + 1)) (c + a) b else 0
    linear_combination v3 - v1 - v2 - Cc_comm a b c d e (f + 1) + Cc_comm a c b d (f + 1) e + Cc_comm (f + 1) d b c a e
  have l {M : F6} (h : M6 = M) (b c e f) : lift1 M a b c d e f = Cc a b c d e (f + 1) - b * Cc a (b - 1) c d e (f + 1) + Cc a f e d c (b + 1) - f * Cc a (f - 1) e d c (b + 1) := by
    subst h; rw [loop]; simp only [lift1, A1]; ring
  simp only [halfTri, A1, g, l rfl, Numerics.touch, cube_eq]; split_ifs <;> ring

set_option maxHeartbeats 1000000 in
lemma first_moment (F : Facts) : |Mo 0 - Numerics.master| ≤ Numerics.tol 0 0 / 2 := by
  have s2 (n : ℕ) : n + 1 - 2 = n - 1 := by omega
  have y (k) : M6 k 0 0 0 0 1 = M6 k 1 0 0 0 0 := M6_perm ![0, 5, 4, 3, 2, 1] k 1 0 0 0 0
  have Ib (k : ℕ) : 3 * A1 k (M6 · 1 0 0 0 0) = A1 k Numerics.source - A2 (k + 1) (M6 · 0 0 0 0 0) := by
    have := triangle M6_bacedf M6_bfdeca 0 k 0 0 0 0
    --> this : halfTri (fun b a c e d f => M6 a b c d e f) 0 k 0 0 0 0 + halfTri (fun b f d e c a => M6 a b c d e f) 0 0 0 0 0 k = 0
    simp [halfTri, lapl, lift1, A1, A2, Numerics.touch, Numerics.source, cube_eq, rowA_eq, rowC_eq, y] at this ⊢; /-> ⊢ 3 * (M6 k 1 0 0 0 0 - ↑k * M6 (k - 1) 1 0 0 0 0) = G3 k 0 0 - G3 0 0 k - ↑k * (G3 (k - 1) 0 0 - G3 0 0 (k - 1)) - (M6 (k + 1) 0 0 0 0 0 - 2 * (↑k + 1) * M6 k 0 0 0 0 0 + (↑k + 1) * ↑k * M6 (k - 1) 0 0 0 0 0) -/ linarith
  have Ia (k : ℕ) : M6 (k + 1) 0 0 0 0 0 = (k + 1) * M6 k 0 0 0 0 0 - A2 k (M6 · 1 0 0 0 0) - (if k + 1 = 1 then 0 else 3 * G3 0 k 0) / 3 := by
    have := triangle rfl rfl k 0 0 0 0 0
    --> this : halfTri M6 k 0 0 0 0 0 + halfTri M6 k 0 0 0 0 0 = 0
    cases k <;> simp [halfTri, lapl, lift1, A1, A2, Numerics.touch, cube_eq, y] at this ⊢ <;> linarith
  have z : M6 0 0 0 0 0 0 = Mo 0 := at6_M6 0
  have e (n) : M6 n 0 0 0 0 0 = Numerics.line 0 n + Mo 0 * Numerics.line 1 n := by
    induction n using Nat.strong_induction_on with | _ n ih => ?_
    --> ih : ∀ m < n, M6 m 0 0 0 0 0 = Numerics.line 0 m + Mo 0 * Numerics.line 1 m
    rw [Numerics.line.eq_def 0, Numerics.line.eq_def 1]
    obtain _ | k := n; /-> ih : ∀ m < 0, M6 m 0 0 0 0 0 = Numerics.line 0 m + Mo 0 * Numerics.line 1 m  ⊢ (long) -/ · simp [z]
    --> k : ℕ;  ih : ∀ m < k + 1, M6 m 0 0 0 0 0 = Numerics.line 0 m + Mo 0 * Numerics.line 1 m  ⊢ (long)
    have b : k * (3 * A1 (k - 1) (M6 · 1 0 0 0 0)) = k * (A1 (k - 1) Numerics.source - A2 k (M6 · 0 0 0 0 0)) := by cases k <;> simp [Ib]
    have a := Ia k; have c := Ib k
    --> a : M6 (k + 1) 0 0 0 0 0 = ((↑k + 1) * M6 k 0 0 0 0 0 - A2 k fun x => M6 x 1 0 0 0 0) - (if k + 1 = 1 then 0 else 3 * G3 0 k 0) / 3
    --> c : (3 * A1 k fun x => M6 x 1 0 0 0 0) = A1 k Numerics.source - A2 (k + 1) fun x => M6 x 0 0 0 0 0
    --> ⊢ (long)
    simp only [A1, A2, Nat.add_sub_cancel, s2, show k + 1 - 3 = k - 2 by omega, show k - 1 - 1 = k - 2 by omega, Nat.add_one_ne_zero, if_false, rowB_eq,
      ih k (by omega), ih (k - 1) (by omega), ih (k - 2) (by omega), Nat.cast_add, Nat.cast_one, Nat.cast_zero] at a b c ⊢
    --> a : M6 (k + 1) 0 0 0 0 0 = (↑k + 1) * (Numerics.line 0 k + Mo 0 * Numerics.line 1 k) - (M6 k 1 0 0 0 0 - 2 * ↑k * M6 (k - 1) 1 0 0 0 0 + ↑k * ↑(k - 1) * M6 (k - 2) 1 0 0 0 0) - …
    --> b : ↑k * (3 * (M6 (k - 1) 1 0 0 0 0 - ↑(k - 1) * M6 (k - 2) 1 0 0 0 0)) = ↑k * (Numerics.source (k - 1) - ↑(k - 1) * Numerics.source (k - 2) - (Numerics.line 0 k + Mo 0 * Numerics.line 1 k - 2 * ↑k * (Numerics.line 0 (k - 1) + Mo 0 * Numerics.line 1 (k - 1)) + ↑k * ↑(k - 1) * (Numerics.line 0 (k - 2) + Mo 0 * Numerics.line 1 (k - 2))))
    --> c : 3 * (M6 k 1 0 0 0 0 - ↑k * M6 (k - 1) 1 0 0 0 0) = Numerics.source k - ↑k * Numerics.source (k - 1) - (M6 (k + 1) 0 0 0 0 0 - 2 * (↑k + 1) * (Numerics.line 0 k + Mo 0 * Numerics.line 1 k) + (↑k + 1) * ↑k * (Numerics.line 0 (k - 1) + Mo 0 * Numerics.line 1 (k - 1)))
    --> ⊢ (long)
    linear_combination (3 * a - c + b) / 2
  obtain ⟨h1, h2, h3⟩ := fact% F 6
  --> h1 : 0 < Numerics.line 1 Numerics.far;  h2 : Numerics.line 1 (Numerics.far + 1) < 0
  --> h3 : Numerics.line 0 (Numerics.far + 1) + (Numerics.master + Numerics.tol 0 0 / 2) * Numerics.line 1 (Numerics.far + 1) ≤ 0
  have p (n) : 0 ≤ Numerics.line 0 n + Mo 0 * Numerics.line 1 n := e n ▸ Mo_nonneg _
  have : Numerics.master ≤ Mo 0 := by rw [Numerics.master, div_le_iff₀ h1]; /-> ⊢ -Numerics.line 0 Numerics.far ≤ Mo 0 * Numerics.line 1 Numerics.far -/ linarith only [p Numerics.far]
  rw [abs_of_nonneg (sub_nonneg.2 this)]; /-> ⊢ Mo 0 - Numerics.master ≤ Numerics.tol 0 0 / 2 -/ nlinarith only [p (Numerics.far + 1), h2, h3]

lemma sum6 (a b c d e f : ℕ) : ∑ i, ![a, b, c, d, e, f] i = a + b + c + d + e + f := Fin.sum_univ_six _
lemma scaling (a b c d e f : ℕ) : ((a + b + c + d + e + f + 3 : ℕ) : ℝ) * M6 a b c d e f - M6 (a + 1) b c d e f - M6 a (b + 1) c d e f -
    M6 a b (c + 1) d e f - M6 a b c d (e + 1) f - M6 a b c d e (f + 1) = M6 a b c (d + 1) e f := by
  have := (radial_moment ![a, b, c, d, e, f] (a + b + c + d + e + f + 1)).eq ((((((hM (a + 1) b c d e f).add (hM a (b + 1) c d e f)).add
    (hM a b (c + 1) d e f)).add (hM a b c (d + 1) e f)).add (hM a b c d (e + 1) f)).add (hM a b c d e (f + 1))) fun r hr => by
      --> r : Fin 6 → ℝ;  hr : Pos r
      --> ⊢ mon ![a, b, c, d, e, f] r * (∑ e, r e) ^ (a + b + c + d + e + f + 1) / (∑ e, r e) ^ ∑ e_1, ![a, b, c, d, e, f] e_1 = mon ![a + 1, b, c, d, e, f] r + mon ![a, b + 1, c, d, e, f] r + mon ![a, b, c + 1, d, e, f] r + mon ![a, b, c, d + 1, e, f] r + mon ![a, b, c, d, e + 1, f] r + mon ![a, b, c, d, e, f + 1] r
      have p : 0 < ∑ e, r e := sum_pos (fun e _ => hr e) univ_nonempty
      have s (m r) : fm 1 (m + 1) r = fm 1 m r * r := by unfold fm; ring
      rw [sum6, pow_succ', ← mul_assoc, mul_div_cancel_right₀ _ (by positivity)]
      --> ⊢ mon ![a, b, c, d, e, f] r * ∑ e, r e = …
      simp only [mon, Fin.prod_univ_six, Fin.sum_univ_six, Matrix.cons_val, s]; ring
  --> this : Mo ![a, b, c, d, e, f] * ↑(a + b + c + d + e + f + 1 + 2).factorial / ↑(∑ e_1, ![a, b, c, d, e, f] e_1 + 2).factorial = M6 (a + 1) b c d e f + M6 a (b + 1) c d e f + M6 a b (c + 1) d e f + M6 a b c (d + 1) e f + M6 a b c d (e + 1) f + M6 a b c d e (f + 1)
  rw [sum6, Nat.factorial_succ (_ + 2), Nat.cast_mul, ← mul_assoc, mul_div_cancel_right₀ _ (by positivity)] at this
  --> this : Mo ![a, b, c, d, e, f] * ↑(a + b + c + d + e + f + 2 + 1) = …
  simp only [M6] at this ⊢; push_cast at this ⊢; linarith

def Close (η x y t : ℝ) : Prop := |x - y| ≤ η * t
lemma Close.add {η x y t x' y' t'} (h : Close η x y t) (k : Close η x' y' t') : Close η (x + x') (y + y') (t + t') := by
  simp only [Close, abs_le] at *; /-> h : -(η * t) ≤ x - y ∧ x - y ≤ η * t;  k : -(η * t') ≤ x' - y' ∧ x' - y' ≤ η * t'  ⊢ -(η * (t + t')) ≤ x + x' - (y + y') ∧ x + x' - (y + y') ≤ η * (t + t') -/ constructor <;> linarith
lemma Close.sub {η x y t x' y' t'} (h : Close η x y t) (k : Close η x' y' t') : Close η (x - x') (y - y') (t + t') := by
  simp only [Close, abs_le] at *; /-> h : -(η * t) ≤ x - y ∧ x - y ≤ η * t;  k : -(η * t') ≤ x' - y' ∧ x' - y' ≤ η * t'  ⊢ -(η * (t + t')) ≤ x - x' - (y - y') ∧ x - x' - (y - y') ≤ η * (t + t') -/ constructor <;> linarith
lemma Close.mul {η x y t} {n : ℕ} (h : Close η x y t) : Close η (n * x) (n * y) (n * t) := by
  rw [Close, ← mul_sub, abs_mul, Nat.abs_cast, mul_left_comm]; /-> ⊢ ↑n * |x - y| ≤ ↑n * (η * t) -/ exact mul_le_mul_of_nonneg_left h n.cast_nonneg
lemma ite_one {p : Prop} [Decidable p] (h : (if p then 1 else 0) = 1) : p := by by_contra k; simp [k] at h
def slotOf (m : Fin 6 → ℕ) (e : Fin 6) : ℕ := Numerics.slot (at6 Numerics.place m) e + at6 Numerics.least m
lemma found (F : Facts) (m : Fin 6 → ℕ) (h : m 0 + m 1 + m 2 + m 3 + m 4 + m 5 ≤ Numerics.top) : at6 Numerics.found m = 1 := by
  simpa only [Nat.add_sub_cancel_left, at6] using (fact% F 7) (m 0 + m 3) (by omega) (m 1 + m 4) (by omega) (m 2 + m 5) (by omega) (m 0) (by omega) (m 1) (by omega) (m 2) (by omega)
lemma locate (F : Facts) (m : Fin 6 → ℕ) (h : ∑ e, m e ≤ Numerics.top) : at6 Numerics.least m < Numerics.top / 6 + 1 ∧
    Numerics.start (∑ e, m e - 6 * at6 Numerics.least m) ≤ at6 Numerics.place m ∧
    at6 Numerics.place m < Numerics.start (Numerics.top + 1 - 6 * at6 Numerics.least m) ∧ ∃ s, m = slotOf m ∘ pm s := by
  rw [Fin.sum_univ_six] at h ⊢
  --> h : m 0 + m 1 + m 2 + m 3 + m 4 + m 5 ≤ Numerics.top
  --> ⊢ … ∧ Numerics.start (m 0 + m 1 + m 2 + m 3 + m 4 + m 5 - 6 * at6 Numerics.least m) ≤ at6 Numerics.place m ∧ …
  obtain ⟨a, b, c, -, d, e0, e1, e2, e3, e4, e5⟩ := ite_one (found F m h)
  --> a : Numerics.twist (m 0) (m 1) (m 2) (m 3) (m 4) (m 5) < 24
  --> b : Numerics.least (m 0) (m 1) (m 2) (m 3) (m 4) (m 5) < Numerics.top / 6 + 1
  --> c : Numerics.start (m 0 + m 1 + m 2 + m 3 + m 4 + m 5 - 6 * Numerics.least (m 0) (m 1) (m 2) (m 3) (m 4) (m 5)) ≤ Numerics.place (m 0) (m 1) (m 2) (m 3) (m 4) (m 5)
  --> d : Numerics.place (m 0) (m 1) (m 2) (m 3) (m 4) (m 5) < Numerics.start (Numerics.top + 1 - 6 * Numerics.least (m 0) (m 1) (m 2) (m 3) (m 4) (m 5))
  --> e0 : m 0 = Numerics.slot (Numerics.place (m 0) (m 1) (m 2) (m 3) (m 4) (m 5)) (Numerics.perm (Numerics.twist (m 0) (m 1) (m 2) (m 3) (m 4) (m 5)) 0) + Numerics.least (m 0) (m 1) (m 2) (m 3) (m 4) (m 5)
  --> e1 : m 1 = Numerics.slot (Numerics.place (m 0) (m 1) (m 2) (m 3) (m 4) (m 5)) (Numerics.perm (Numerics.twist (m 0) (m 1) (m 2) (m 3) (m 4) (m 5)) 1) + Numerics.least (m 0) (m 1) (m 2) (m 3) (m 4) (m 5)
  --> e2 : m 2 = Numerics.slot (Numerics.place (m 0) (m 1) (m 2) (m 3) (m 4) (m 5)) (Numerics.perm (Numerics.twist (m 0) (m 1) (m 2) (m 3) (m 4) (m 5)) 2) + Numerics.least (m 0) (m 1) (m 2) (m 3) (m 4) (m 5)
  --> e3 : m 3 = Numerics.slot (Numerics.place (m 0) (m 1) (m 2) (m 3) (m 4) (m 5)) (Numerics.perm (Numerics.twist (m 0) (m 1) (m 2) (m 3) (m 4) (m 5)) 3) + Numerics.least (m 0) (m 1) (m 2) (m 3) (m 4) (m 5)
  --> e4 : m 4 = Numerics.slot (Numerics.place (m 0) (m 1) (m 2) (m 3) (m 4) (m 5)) (Numerics.perm (Numerics.twist (m 0) (m 1) (m 2) (m 3) (m 4) (m 5)) 4) + Numerics.least (m 0) (m 1) (m 2) (m 3) (m 4) (m 5)
  --> e5 : m 5 = Numerics.slot (Numerics.place (m 0) (m 1) (m 2) (m 3) (m 4) (m 5)) (Numerics.perm (Numerics.twist (m 0) (m 1) (m 2) (m 3) (m 4) (m 5)) 5) + Numerics.least (m 0) (m 1) (m 2) (m 3) (m 4) (m 5)
  exact ⟨b, c, d, ⟨_, a⟩, by ext e; fin_cases e; /-> ⊢ m ((fun i => i) ⟨0, ⋯⟩) = (slotOf m ∘ pm ⟨Numerics.twist (m 0) (m 1) (m 2) (m 3) (m 4) (m 5), a⟩) ((fun i => i) ⟨0, ⋯⟩) -/ exacts [e0, e1, e2, e3, e4, e5]⟩
lemma tol_pos (n k) : 0 < Numerics.tol n k := by unfold Numerics.tol; /-> ⊢ 0 < 2 ^ (Numerics.size 3 * n + 4 * k) / 2 ^ Numerics.size 4 -/ positivity

set_option maxHeartbeats 4000000 in
theorem moments_close (F : Facts) (m : Fin 6 → ℕ) (h : ∑ e, m e ≤ Numerics.top) : |Mo m - at6 Numerics.moment m| ≤ Numerics.tol Numerics.top (Numerics.top / 6) := by
  let S := (range (Numerics.top + 1)).biUnion (Nat.antidiagonalTuple 6)
  have mS (m) : m ∈ S ↔ ∑ e, m e ≤ Numerics.top := by simp [S, Nat.mem_antidiagonalTuple]
  obtain ⟨w, hw, mx⟩ := S.exists_max_image (fun m => |Mo m - at6 Numerics.moment m| / at6 Numerics.slack m) ⟨m, (mS m).2 h⟩
  --> w : Fin 6 → ℕ;  hw : w ∈ S
  --> mx : ∀ x' ∈ S, |Mo x' - at6 Numerics.moment x'| / at6 Numerics.slack x' ≤ |Mo w - at6 Numerics.moment w| / at6 Numerics.slack w
  generalize eη : |Mo w - at6 Numerics.moment w| / at6 Numerics.slack w = η at mx
  --> η : ℝ;  eη : |Mo w - at6 Numerics.moment w| / at6 Numerics.slack w = η
  --> mx : ∀ x' ∈ S, |Mo x' - at6 Numerics.moment x'| / at6 Numerics.slack x' ≤ η
  have B (m) (h : ∑ e, m e ≤ Numerics.top) := (div_le_iff₀ (tol_pos _ _)).1 (mx m ((mS m).2 h))
  --> B : ∀ (m : Fin 6 → ℕ), ∑ e, m e ≤ Numerics.top → |Mo m - at6 Numerics.moment m| ≤ η * Numerics.tol (m 0 + m 1 + m 2 + m 3 + m 4 + m 5) (Numerics.least (m 0) (m 1) (m 2) (m 3) (m 4) (m 5))
  suffices η ≤ 1 by
    --> this : η ≤ 1
    refine ((B m h).trans (mul_le_of_le_one_left (tol_pos _ _).le this)).trans ?_
    --> ⊢ Numerics.tol (m 0 + m 1 + m 2 + m 3 + m 4 + m 5) (Numerics.least (m 0) (m 1) (m 2) (m 3) (m 4) (m 5)) ≤ …
    have := Nat.lt_succ_iff.1 (locate F m h).1
    --> this : at6 Numerics.least m ≤ Numerics.top / 6
    rw [Fin.sum_univ_six] at h; unfold Numerics.tol; gcongr; norm_num; /-> h : m 0 + m 1 + m 2 + m 3 + m 4 + m 5 ≤ Numerics.top  ⊢ Numerics.least (m 0) (m 1) (m 2) (m 3) (m 4) (m 5) ≤ Numerics.top / 6 -/ exact this
  have C (a b c d e f) (h : a + b + c + d + e + f ≤ Numerics.top) : Close η (M6 a b c d e f) (Numerics.moment a b c d e f) (Numerics.slack a b c d e f) :=
    B ![a, b, c, d, e, f] (by rwa [sum6])
  clear mx B h m
  have R2 (a b c d e f) (h : a + b + c + d + e + f < Numerics.top) : Close η (M6 a b c (d + 1) e f) (Numerics.recur2 a b c d e f) (Numerics.spread2 a b c d e f) := by
    rw [← scaling]; unfold Numerics.recur2 Numerics.spread2
    repeat' with_reducible first | apply Close.sub | apply Close.mul | apply C
    --> ⊢ a + b + c + d + e + f ≤ Numerics.top
    all_goals omega
  have R1 (a b c d e f) (h : a + b + c + d + e + f < Numerics.top) :
      Close η (4 * M6 (a + 1) b c d e f - Numerics.contact a b c d e f) (Numerics.recur a b c d e f) (Numerics.spread a b c d e f) := by
    have cast {x x' y t} (h : Close η x y t) (e : x = x') : Close η x' y t := e ▸ h
    apply cast
    --> ⊢ Close η ?x (Numerics.recur a b c d e f) (Numerics.spread a b c d e f)
    · unfold Numerics.recur Numerics.spread
      repeat first | with_reducible apply Close.sub | with_reducible apply Close.add | with_reducible apply Close.mul | (with_reducible apply C; omega)
    have t1 := triangle rfl M6_afedcb a b c d e f; have t2 := triangle M6_bacedf M6_bfdeca b a c e d f; have t3 := triangle M6_fbdcea M6_faecdb f b d c e a
    --> t1 : halfTri M6 a b c d e f + halfTri (fun a f e d c b => M6 a b c d e f) a f e d c b = 0
    --> t2 : halfTri (fun b a c e d f => M6 a b c d e f) b a c e d f + halfTri (fun b f d e c a => M6 a b c d e f) b f d e c a = 0
    --> t3 : halfTri (fun f b d c e a => M6 a b c d e f) f b d c e a + halfTri (fun f a e c d b => M6 a b c d e f) f a e c d b = 0
    --> ⊢ (long)
    have s2 (n : ℕ) : n + 1 - 2 = n - 1 := by omega
    simp only [halfTri, lapl, lift1, A1, A2, Nat.add_sub_cancel, s2, Numerics.contact, Nat.cast_add, Nat.cast_mul, Nat.cast_one, Nat.cast_ofNat] at t1 t2 t3 ⊢
    linear_combination 3 * t1 - t2 - t3
  have K (a b c d e f x t) (h : a + b + c + d + e + f ≤ Numerics.top) (t0 : 0 < t) (k : Numerics.checked a b c d e f x t = 1) (eq : |M6 a b c d e f - x| = η * t) : η ≤ 1 := by
    have fin (h : |M6 a b c d e f - x| ≤ (η * t + t) / 2) : η ≤ 1 := by nlinarith only [h, eq, t0]
    by_contra! η1
    --> η1 : 1 < η  ⊢ False
    refine η1.not_ge (fin ?_); clear fin eq
    --> ⊢ |M6 a b c d e f - x| ≤ (η * t + t) / 2
    have η0 := zero_le_one.trans η1.le
    --> η0 : 0 ≤ η
    rcases ite_one k with ⟨z, k0⟩ | ⟨-, z, s, k⟩ | ⟨-, z, s, k⟩ | ⟨z, s, k⟩
    --> z : a + b + c + d + e + f = 0;  k0 : |Numerics.master - x| + Numerics.tol 0 0 / 2 ≤ t
    · obtain ⟨rfl, rfl, rfl, rfl, rfl, rfl⟩ : a = 0 ∧ b = 0 ∧ c = 0 ∧ d = 0 ∧ e = 0 ∧ f = 0 := by omega
      --> ⊢ |M6 0 0 0 0 0 0 - x| ≤ (η * t + t) / 2
      rw [show M6 0 0 0 0 0 0 = Mo 0 from at6_M6 0]; /-> ⊢ |Mo 0 - x| ≤ (η * t + t) / 2 -/ nlinarith only [abs_sub_le (Mo 0) Numerics.master x, first_moment F, k0, η1, t0]
    --> z : 0 < d;  s : Numerics.spread2 a b c (d - 1) e f ≤ t / 2
    --> k : |Numerics.recur2 a b c (d - 1) e f - x| ≤ t / 2
    · have r := (R2 a b c (d - 1) e f (by omega)).trans (mul_le_mul_of_nonneg_left s η0)
      --> r : |M6 a b c (d - 1 + 1) e f - Numerics.recur2 a b c (d - 1) e f| ≤ η * (t / 2)
      rw [Nat.sub_add_cancel z] at r; rw [abs_le] at r k ⊢; /-> k : -(t / 2) ≤ Numerics.recur2 a b c (d - 1) e f - x ∧ Numerics.recur2 a b c (d - 1) e f - x ≤ t / 2;  r : -(η * (t / 2)) ≤ M6 a b c d e f - Numerics.recur2 a b c (d - 1) e f ∧ M6 a b c d e f - Numerics.recur2 a b c (d - 1) e f ≤ η * (t / 2)  ⊢ -((η * t + t) / 2) ≤ M6 a b c d e f - x ∧ M6 a b c d e f - x ≤ (η * t + t) / 2 -/ constructor <;> linarith only [r, k]
    --> z : 0 < f;  s : Numerics.spread2 c a b (f - 1) d e ≤ t / 2
    --> k : |Numerics.recur2 c a b (f - 1) d e - x| ≤ t / 2
    · have r := (R2 c a b (f - 1) d e (by omega)).trans (mul_le_mul_of_nonneg_left s η0)
      --> r : |M6 c a b (f - 1 + 1) d e - Numerics.recur2 c a b (f - 1) d e| ≤ η * (t / 2)
      rw [Nat.sub_add_cancel z, show M6 c a b f d e = _ from M6_perm ![2, 0, 1, 5, 3, 4] a b c d e f] at r; rw [abs_le] at r k ⊢; /-> k : -(t / 2) ≤ Numerics.recur2 c a b (f - 1) d e - x ∧ Numerics.recur2 c a b (f - 1) d e - x ≤ t / 2;  r : -(η * (t / 2)) ≤ M6 a b c d e f - Numerics.recur2 c a b (f - 1) d e ∧ M6 a b c d e f - Numerics.recur2 c a b (f - 1) d e ≤ η * (t / 2)  ⊢ -((η * t + t) / 2) ≤ M6 a b c d e f - x ∧ M6 a b c d e f - x ≤ (η * t + t) / 2 -/ constructor <;> linarith only [r, k]
    --> z : 0 < a;  s : Numerics.spread (a - 1) b c d e f ≤ 2 * t
    --> k : |Numerics.recur (a - 1) b c d e f + Numerics.contact (a - 1) b c d e f - 4 * x| ≤ 2 * t
    · have r := (R1 (a - 1) b c d e f (by omega)).trans (mul_le_mul_of_nonneg_left s η0)
      --> r : |4 * M6 (a - 1 + 1) b c d e f - Numerics.contact (a - 1) b c d e f - Numerics.recur (a - 1) b c d e f| ≤ η * (2 * t)
      rw [Nat.sub_add_cancel z] at r; rw [abs_le] at r k ⊢; /-> k : -(2 * t) ≤ … ∧ Numerics.recur (a - 1) b c d e f + Numerics.contact (a - 1) b c d e f - 4 * x ≤ 2 * t;  r : -(η * (2 * t)) ≤ 4 * M6 a b c d e f - Numerics.contact (a - 1) b c d e f - Numerics.recur (a - 1) b c d e f ∧ 4 * M6 a b c d e f - Numerics.contact (a - 1) b c d e f - Numerics.recur (a - 1) b c d e f ≤ η * (2 * t)  ⊢ -((η * t + t) / 2) ≤ M6 a b c d e f - x ∧ M6 a b c d e f - x ≤ (η * t + t) / 2 -/ constructor <;> linarith only [r, k]
  obtain ⟨l1, -, l2, s, hs⟩ := locate F w ((mS w).1 hw)
  --> l1 : at6 Numerics.least w < Numerics.top / 6 + 1
  --> l2 : at6 Numerics.place w < Numerics.start (Numerics.top + 1 - 6 * at6 Numerics.least w);  s : Fin 24
  --> hs : w = slotOf w ∘ pm s
  have sm : ∑ e, w e = ∑ e, slotOf w e := by conv_lhs => rw [hs]; /-> | ∑ e, (slotOf w ∘ pm s) e -/ exact (pm_bij s).sum_comp _
  have k := (fact% F 8).1 _ (l2.trans_le ((fact% F 8).2 _ (by omega))) _ l1
  rw [if_pos l2] at k
  refine K _ _ _ _ _ _ _ _ (by have := (mS w).1 hw; rwa [sm, Fin.sum_univ_six] at this) (tol_pos _ _) k ?_
  have e1 : Mo w = at6 M6 (slotOf w) := by rw [at6_M6, ← Mo_pm (slotOf w) s, ← hs]
  rw [e1, div_eq_iff (b := at6 Numerics.slack w) (tol_pos _ _).ne'] at eη
  --> eη : |at6 M6 (slotOf w) - at6 Numerics.moment w| = η * at6 Numerics.slack w  ⊢ (long)
  refine eη.trans (congrArg (η * Numerics.tol · _) ?_)
  --> ⊢ w 0 + w 1 + w 2 + w 3 + w 4 + w 5 = Numerics.total (at6 Numerics.place w) + 6 * at6 Numerics.least w
  rw [← Fin.sum_univ_six w, sm]; simp only [slotOf, sum_add_distrib, sum_const, card_fin, smul_eq_mul]; rw [Fin.sum_univ_six]; /-> ⊢ Numerics.slot (at6 Numerics.place w) ↑0 + Numerics.slot (at6 Numerics.place w) ↑1 + Numerics.slot (at6 Numerics.place w) ↑2 + Numerics.slot (at6 Numerics.place w) ↑3 + Numerics.slot (at6 Numerics.place w) ↑4 + Numerics.slot (at6 Numerics.place w) ↑5 + 6 * at6 Numerics.least w = … -/ rfl
end WD
end

/-! The spectral gap, from the numerics. -/
noncomputable section
open Finset MeasureTheory
namespace WD
open Numerics (kappa pull floor0 floor1 terms depth par witness trit)
variable {o : ℕ}
lemma gauss_eq (h : 0 < (kappa o)) (k) : Numerics.gauss o k = gmom ((kappa o) ^ 2 / 4) k := by
  have hb : 0 < 2 * ((kappa o) ^ 2 / 4) := by positivity
  have e (k : ℕ) : gmom ((kappa o) ^ 2 / 4) k = (2 * ((kappa o) ^ 2 / 4)) ^ (-((k : ℝ) + 1) / 2) * (1 / 2) * Real.Gamma ((k + 1) / 2) := by
    rw [← integral_rpow_mul_exp_neg_mul_rpow two_pos (by linarith [k.cast_nonneg (α := ℝ)]) hb]; /-> ⊢ gmom (kappa o ^ 2 / 4) k = ∫ (x : ℝ) in Set.Ioi 0, x ^ ↑k * Real.exp (-(2 * (kappa o ^ 2 / 4)) * x ^ 2) -/ simp only [gmom, Real.rpow_natCast, Real.rpow_two]
  induction k using Nat.twoStepInduction with
  --> ⊢ Numerics.gauss o 0 = gmom (kappa o ^ 2 / 4) 0
  | zero => rw [Numerics.gauss.eq_def, if_pos rfl, ← integral_gaussian_Ioi]; /-> ⊢ ∫ (x : ℝ) in Set.Ioi 0, Real.exp (-(2 * (kappa o ^ 2 / 4)) * x ^ 2) = gmom (kappa o ^ 2 / 4) 0 -/ simp [gmom]
  --> ⊢ Numerics.gauss o 1 = gmom (kappa o ^ 2 / 4) 1
  | one => rw [Numerics.gauss.eq_def, e]; norm_num [Real.rpow_neg_one]; /-> ⊢ (kappa o ^ 2)⁻¹ = 4 / kappa o ^ 2 * (1 / 2) * (1 / 2) -/ ring
  | more k ih _ =>
    --> ih : Numerics.gauss o k = gmom (kappa o ^ 2 / 4) k
    --> a✝ : Numerics.gauss o (k + 1) = gmom (kappa o ^ 2 / 4) (k + 1)
    --> ⊢ Numerics.gauss o (k + 2) = gmom (kappa o ^ 2 / 4) (k + 2)
    rw [Numerics.gauss.eq_def, if_neg (by omega), if_neg (by omega), Nat.add_sub_cancel, ih, e, e, show (((k + 2 : ℕ) : ℝ) + 1) / 2 = (k + 1) / 2 + 1 by push_cast; /-> ⊢ (↑k + 2 + 1) / 2 = (↑k + 1) / 2 + 1 -/ ring,
      show -(((k + 2 : ℕ) : ℝ) + 1) / 2 = -(k + 1) / 2 - 1 by push_cast; ring, Real.Gamma_add_one (by positivity), Real.rpow_sub_one hb.ne', show k + 2 - 1 = k + 1 by omega]
    --> ⊢ ↑(k + 1) / kappa o ^ 2 * ((2 * (kappa o ^ 2 / 4)) ^ (-(↑k + 1) / 2) * (1 / 2) * Real.Gamma ((↑k + 1) / 2)) = (2 * (kappa o ^ 2 / 4)) ^ (-(↑k + 1) / 2) / (2 * (kappa o ^ 2 / 4)) * (1 / 2) * ((↑k + 1) / 2 * Real.Gamma ((↑k + 1) / 2))
    push_cast; field_simp; /-> ⊢ 2 ^ 2 = 4 -/ ring
lemma depth_nn (F : Facts) (ho : o < 2) (k) : 0 ≤ depth o k := by unfold depth; split_ifs with h; /-> h : k < 8  ⊢ 0 ≤ Numerics.xdata o k -/ exacts [((fact% F 2) o ho).1 k h, le_rfl]
lemma pair_bound (F : Facts) (ho : o < 2) : PairBound (kappa o) (pull o) ((floor0 o) + (floor1 o)) terms (depth o) := by
  obtain ⟨hz, hκ, hc, hx, hn, r0⟩ := (fact% F 1) o ho
  --> hz : 0 < pull o;  hκ : 0 < kappa o;  hc : (pull o / 6) ^ 2 ≤ floor0 o;  hx : 0 < floor1 o
  --> hn : 8 ≤ terms;  r0 : 0 < Numerics.leftoverNorm o
  have main := (fact% F 3) o ho; have pos := ((fact% F 2) o ho).2
  --> main : ∑ k ∈ range 4, Numerics.mix o k ^ 2 / (depth o (2 * k + 1) / Numerics.waveNorm o k) + 3 * Numerics.leftoverNorm o / floor1 o ≤ ∑ i ∈ range terms, ∑ j ∈ range terms, Numerics.image o i * witness o j * Numerics.gauss o (i + j + 2)
  --> pos : ∀ k < 4, 0 < depth o (2 * k + 1) ∧ 0 < Numerics.waveNorm o k
  simp only [Numerics.leftoverNorm, Numerics.waveNorm, gauss_eq hκ] at main pos r0
  --> pos : ∀ k < 4, 0 < depth o (2 * k + 1) ∧ 0 < ∑ x ∈ range terms, ∑ x_1 ∈ range terms, Numerics.wave o k x * Numerics.wave o k x_1 * gmom (kappa o ^ 2 / 4) (x + x_1 + 2)
  --> r0 : 0 < ∑ x ∈ range terms, ∑ x_1 ∈ range terms, Numerics.leftover o x * Numerics.leftover o x_1 * gmom (kappa o ^ 2 / 4) (x + x_1 + 2)
  refine ⟨hn, depth_nn F ho, fun k hk => (pos k hk).2, pair_ineq (by positivity) terms hz hc (witness o) (Numerics.image o) (Numerics.leftover o) (osc (kappa o)) (Numerics.mix o) _
    (by simp [witness]) (fun r => ?_) (fun _ => rfl) (fun k hk => div_pos (pos k hk).1 (pos k hk).2) hx r0 main⟩
  --> r : ℝ
  --> ⊢ pol terms (Numerics.image o) r = ∑ i ∈ range terms, witness o i * ((↑i - 1) * (↑i + 2) * r ^ (i - 2) + pull o * r ^ (i - 1) - (kappa o ^ 2 / 4 * (4 * ↑i + 6) + floor0 o) * r ^ i + 4 * (kappa o ^ 2 / 4) ^ 2 * r ^ (i + 2))
  simp only [pol, Numerics.image, sum_mul]; rw [sum_comm]; refine sum_congr rfl fun i _ => ?_
  --> i : ℕ;  x✝ : i ∈ range terms
  --> ⊢ ∑ x ∈ range terms, witness o i * ((((if x = i - 2 then (↑i - 1) * (↑i + 2) else 0) + if x = i - 1 then pull o else 0) - if x = i then kappa o ^ 2 / 4 * (4 * ↑i + 6) + floor0 o else 0) + if x = i + 2 then 4 * (kappa o ^ 2 / 4) ^ 2 else 0) * r ^ x = …
  by_cases h : i + 2 < terms; swap; /-> h : ¬i + 2 < terms -/ · simp [witness, h]
  --> h : i + 2 < terms
  simp only [mul_assoc (witness o i), ← mul_sum]; congr 1
  --> ⊢ ∑ i_1 ∈ range terms, ((((if i_1 = i - 2 then (↑i - 1) * (↑i + 2) else 0) + if i_1 = i - 1 then pull o else 0) - if i_1 = i then … else 0) + if i_1 = i + 2 then 4 * (kappa o ^ 2 / 4) ^ 2 else 0) * r ^ i_1 = … + …
  have e (j) (hj : j < terms) (c : ℝ) : c * r ^ j = ∑ k ∈ range terms, (if k = j then c else 0) * r ^ k := by simp [hj]
  rw [e (i - 2) (by omega), e (i - 1) (by omega), e i (by omega), e (i + 2) h, ← sum_add_distrib, ← sum_sub_distrib, ← sum_add_distrib]
  --> ⊢ … = ∑ x ∈ range terms, ((if x = i - 2 then (↑i - 1) * (↑i + 2) else 0) * r ^ x + (if x = i - 1 then pull o else 0) * r ^ x - (if x = i then kappa o ^ 2 / 4 * (4 * ↑i + 6) + floor0 o else 0) * r ^ x + (if x = i + 2 then 4 * (kappa o ^ 2 / 4) ^ 2 else 0) * r ^ x)
  exact sum_congr rfl fun _ _ => by ring

lemma level_psd {n : ℕ} (h : Numerics.psd (3 ^ n) fun i j => Numerics.level n i j) : Level n (depth (n % 2)) (Numerics.share (n % 2)) := by
  intro t ht
  --> t : (Fin n → Fin 3) → ℝ;  ht : Anti t
  --> ⊢ ∑ a, depth (n % 2) (cnt a) * t a ^ 2 ≤ Numerics.share (n % 2) * ∑ a, t a ^ 2
  obtain ⟨c, hc⟩ : ∃ c : (Fin n → Fin 3) ≃ Fin (3 ^ n), ∀ a (k : Fin n), trit (c a) k = a k :=
    ⟨finFunctionFinEquiv, fun a k => by rw [trit, ← finFunctionFinEquiv_symm_apply_val, Equiv.symm_apply_apply]⟩
  have q (a) (j : Fin 3) : Numerics.quanta n (c a) j = ∑ k, if a k = j then 1 else 0 := by simp only [Numerics.quanta, sum_range, hc, Fin.val_inj]
  have z (a) (h : Numerics.bothOdd n (c a) = 0) : t a = 0 := by
    obtain ⟨j, hj, e⟩ : ∃ j : Fin 3, (∀ x a, gen j x a = if x = a then (-1) ^ (if a = j then 1 else 0) else 0) ∧ Numerics.quanta n (c a) j % 2 = 0 := by
      rcases mul_eq_zero.1 h with h | h
      --> h : Numerics.quanta n (↑(c a)) 0 % 2 = 0
      · exact ⟨0, fun x a => by fin_cases x <;> fin_cases a <;> simp [gen], h⟩
      --> h : Numerics.quanta n (↑(c a)) 1 % 2 = 0
      · exact ⟨1, fun x a => by fin_cases x <;> fin_cases a <;> simp [gen], h⟩
    have := congrFun (ht j) a
    --> this : Matrix.vecMul t (kron fun x => gen j) a = (-t) a
    rw [Matrix.vecMul, dotProduct, sum_eq_single a _ (by simp)] at this
    --> this : t a * kron (fun x => gen j) a a = (-t) a
    · simp only [kron, Matrix.of_apply, hj, if_true, prod_pow_eq_pow_sum, ← q, (Nat.even_iff.2 e).neg_one_pow, Pi.neg_apply] at this; /-> this : t a * 1 = -t a -/ linarith
    --> this : ∑ i, t i * kron (fun x => gen j) i a = (-t) a
    --> ⊢ ∀ b ∈ univ, b ≠ a → t b * kron (fun x => gen j) b a = 0
    · intro b _ hab
      --> b : Fin n → Fin 3;  a✝ : b ∈ univ;  hab : b ≠ a
      obtain ⟨l, hl⟩ := Function.ne_iff.1 hab
      --> l : Fin n;  hl : b l ≠ a l
      exact mul_eq_zero_of_right _ (prod_eq_zero (mem_univ l) (by simp [hj, hl]))
  have sw (a b : Fin 3) : Numerics.swap a b = gen 2 b a := by fin_cases a <;> fin_cases b <;> rfl
  have := h fun i => if h : i < 3 ^ n then t (c.symm ⟨i, h⟩) else 0
  --> this : 0 ≤ ∑ i ∈ range (3 ^ n), ∑ j ∈ range (3 ^ n), (if h : i < 3 ^ n then t (c.symm ⟨i, h⟩) else 0) * (fun i j => Numerics.level n i j) i j * if h : j < 3 ^ n then t (c.symm ⟨j, h⟩) else 0
  simp only [sum_range, Fin.is_lt, dif_pos, Fin.eta, ← c.sum_comp, Equiv.symm_apply_apply] at this
  --> this : 0 ≤ ∑ x, ∑ x_1, t x * Numerics.level n ↑(c x) ↑(c x_1) * t x_1
  rw [← sub_nonneg, mul_sum, ← sum_sub_distrib]; refine this.trans (sum_congr rfl fun a _ => ?_).le
  --> a : Fin n → Fin 3;  x✝ : a ∈ univ
  --> ⊢ ∑ x, t a * Numerics.level n ↑(c a) ↑(c x) * t x = Numerics.share (n % 2) * t a ^ 2 - depth (n % 2) (cnt a) * t a ^ 2
  have e (b) : t a * Numerics.level n (c a) (c b) * t b = (if a = b then t a * (Numerics.share (n % 2) - depth (n % 2) (cnt a) + par 1) * t b else 0) + par 1 * t a * (t b * kron (fun _ => gen 2) b a) := by
    rw [cnt, ← q]; simp only [Numerics.level, Fin.val_inj, c.apply_eq_iff_eq, prod_range, hc, sw, kron, Matrix.of_apply, Fin.val_zero]
    --> ⊢ t a * ((if a = b then Numerics.share (n % 2) - depth (n % 2) (Numerics.quanta n (↑(c a)) 0) + par 1 else 0) + if Numerics.bothOdd n ↑(c a) = 0 ∨ Numerics.bothOdd n ↑(c b) = 0 then 0 else par 1 * ∏ x, gen 2 (b x) (a x)) * t b = (if a = b then t a * (Numerics.share (n % 2) - depth (n % 2) (Numerics.quanta n (↑(c a)) 0) + par 1) * t b else 0) + par 1 * t a * (t b * ∏ x, gen 2 (b x) (a x))
    by_cases h : Numerics.bothOdd n (c a) = 0 ∨ Numerics.bothOdd n (c b) = 0
    --> h : Numerics.bothOdd n ↑(c a) = 0 ∨ Numerics.bothOdd n ↑(c b) = 0
    · rcases h with h | h <;> simp [z _ h]
    --> h : ¬(Numerics.bothOdd n ↑(c a) = 0 ∨ Numerics.bothOdd n ↑(c b) = 0)
    · rw [if_neg h]; /-> ⊢ t a * (… + par 1 * ∏ x, gen 2 (b x) (a x)) * t b = … -/ split_ifs <;> ring
  --> e : ∀ (b : Fin n → Fin 3), t a * Numerics.level n ↑(c a) ↑(c b) * t b = (if a = b then t a * (Numerics.share (n % 2) - depth (n % 2) (cnt a) + par 1) * t b else 0) + par 1 * t a * (t b * kron (fun x => gen 2) b a)
  have k : ∑ b, t b * kron (fun _ => gen 2) b a = -t a := congrFun (ht 2) a
  --> k : ∑ b, t b * kron (fun x => gen 2) b a = -t a
  simp only [e, sum_add_distrib, ← mul_sum, k, sum_ite_eq, mem_univ, if_true]; /-> ⊢ t a * (Numerics.share (n % 2) - depth (n % 2) (cnt a) + par 1) * t a + par 1 * t a * -t a = … -/ ring

lemma levels (F : Facts) (n) (h3 : n ≠ 3) : Level n (depth (n % 2)) (Numerics.share (n % 2)) := by
  obtain ⟨p, tail⟩ := (fact% F 4) (n % 2) (by omega)
  --> p : 0 ≤ Numerics.share (n % 2)
  --> tail : ∀ k < 8, Numerics.xdata (n % 2) k ≤ 3 / 2 * Numerics.share (n % 2) * (1 - ↑k / ↑(8 + n % 2))
  rcases lt_trichotomy n 7 with h | rfl | h
  --> h : n < 7
  · exact level_psd (((fact% F 5).1 n h).resolve_left h3)
  --> h3 : 7 ≠ 3;  p : 0 ≤ Numerics.share (7 % 2)
  --> tail : ∀ k < 8, Numerics.xdata (7 % 2) k ≤ 3 / 2 * Numerics.share (7 % 2) * (1 - ↑k / ↑(8 + 7 % 2))
  --> ⊢ Level 7 (depth (7 % 2)) (Numerics.share (7 % 2))
  · exact level_psd (fact% F 5).2
  --> h : 7 < n
  refine level_tail (by omega) fun k hk => ?_
  --> k : ℕ;  hk : k ≤ n  ⊢ depth (n % 2) k ≤ 3 / 2 * Numerics.share (n % 2) * (1 - ↑k / ↑n)
  unfold depth; split_ifs with h8
  --> h8 : k < 8  ⊢ Numerics.xdata (n % 2) k ≤ 3 / 2 * Numerics.share (n % 2) * (1 - ↑k / ↑n)
  · refine (tail k h8).trans ?_; gcongr; /-> ⊢ 8 + n % 2 ≤ n -/ omega
  --> h8 : ¬k < 8  ⊢ 0 ≤ 3 / 2 * Numerics.share (n % 2) * (1 - ↑k / ↑n)
  · exact mul_nonneg (by positivity) (sub_nonneg.2 (div_le_one_of_le₀ (by norm_cast) (by positivity)))
/-- Weakening the pull leaves a part of the kinetic energy to spare. -/
lemma spare {z z' b L : ℝ} (h : 0 < z ∧ z ≤ z' ∧ z / z' * b ≤ L) (u : H1 Z9) (hu : Fermi u.1) (p : 0 ≤ form Z9 d9 (-z' / 2) b u u) :
    9 / 8 * (1 - z / z') * iph u u ≤ form Z9 d9 (-z / 2) L u u := by
  obtain ⟨h0, h1, h2⟩ := h
  --> h0 : 0 < z;  h1 : z ≤ z';  h2 : z / z' * b ≤ L
  have z0 := h0.trans_le h1
  --> z0 : 0 < z'
  have e : z / z' * z' * ipw Z9 u u = z * ipw Z9 u u := by field_simp
  rw [form_shift Z9 d9 _ _ 0 0] at p ⊢
  --> p : 0 ≤ ((form Z9 d9 0 0) u) u + (-z' / 2 - 0) * ((ipw Z9) u) u + (b - 0) * ((ip Z9) u) u
  --> ⊢ 9 / 8 * (1 - z / z') * (iph u) u ≤ ((form Z9 d9 0 0) u) u + (-z / 2 - 0) * ((ipw Z9) u) u + (L - 0) * ((ip Z9) u) u
  linarith only [e, mul_nonneg (div_pos h0 z0).le p, mul_le_mul_of_nonneg_right h2 (ip_nonneg Z9 u),
    mul_le_mul_of_nonneg_left (hardy_fermi u hu) (sub_nonneg.2 ((div_le_one z0).2 h1))]
theorem gap_facts (F : Facts) : HasGap (-Numerics.charge / 2) Numerics.shift Numerics.margin := by
  obtain ⟨-, -, -, -, S⟩ := fact% F 20
  --> S : ∀ c < 2, 0 < Numerics.charge ∧ Numerics.charge ≤ pull c ∧ Numerics.charge / pull c * (3 * (floor0 c + floor1 c + Numerics.share c)) ≤ Numerics.shift
  have G (o) (ho : o < 2) (σ : ℝ) (e : (-1) ^ o = σ) := gap (σ := σ) ((fact% F 1) o ho).2.1 (pair_bound F ho) (fun n h3 h => by
    --> o : ℕ;  ho : o < 2;  σ : ℝ;  e : (-1) ^ o = σ;  n : ℕ;  h3 : n ≠ 3;  h : (-1) ^ n = σ
    --> ⊢ Level n (depth o) (Numerics.share o)
    obtain rfl : n % 2 = o := by
      rw [← e, neg_one_pow_eq_pow_mod_two] at h
      --> h : (-1) ^ (n % 2) = (-1) ^ o
      rcases Nat.mod_two_eq_zero_or_one n with k | k <;> rw [k] at h ⊢ <;> interval_cases o <;> first | rfl | norm_num at h
    --> ⊢ Level n (depth (n % 2)) (Numerics.share (n % 2))
    exact levels F n h3) ((fact% F 4) o ho).1
  --> G : ∀ o < 2, ∀ (σ : ℝ), (-1) ^ o = σ → ∀ (u : ↥(H1 Z9)), Fermi ↑u → (∀ (x : X9), ↑u (-x) = σ * ↑u x) → (σ = -1 → ∫ (x : X9), (wf (kappa o)) Phi x * ↑u x = 0) → 0 ≤ ((form Z9 d9 (-pull o / 2) (3 * (floor0 o + floor1 o + Numerics.share o))) u) u
  have I (u : H1 Z9) := l2mul (wf_dec ((fact% F 1) 1 one_lt_two).2.1 Phi).l2 (isH1 u).l2
  --> I : ∀ (u : ↥(H1 Z9)), Integrable (fun x => (wf (kappa 1)) Phi x * ↑u x) volume
  refine ⟨fun u h p => le_trans (mul_nonneg ?_ (iph_nonneg u)) (spare (S 0 two_pos) u h (G 0 two_pos 1 (by simp) u h p (by norm_num))),
    { toFun := fun u => ∫ x, wf (kappa 1) Phi x * u.1 x
      map_add' := fun u v => by simpa [mul_add] using integral_add (I u) (I v)
      map_smul' := fun c u => by simp [mul_left_comm _ c, integral_const_mul] },
    fun u h p o => spare (S 1 one_lt_two) u h (G 1 one_lt_two (-1) (by simp) u h p fun _ => o)⟩
  --> u : ↥(H1 Z9);  h : Fermi ↑u;  p : ∀ (x : X9), ↑u (-x) = 1 * ↑u x
  --> ⊢ 0 ≤ 9 / 8 * (1 - Numerics.charge / pull 0)
  obtain ⟨a, b, -⟩ := S 0 two_pos
  --> a : 0 < Numerics.charge;  b : Numerics.charge ≤ pull 0
  linarith only [(div_le_one (a.trans_le b)).2 b]
end WD
end

/-! The trial function and its residual, from the coefficients in the numerics. -/
noncomputable section
open Finset
namespace WD
abbrev V6 := Fin 6 → ℕ
def AT (d : ℕ) : Finset V6 := Nat.antidiagonalTuple 6 d
lemma mem_AT {d m} : m ∈ AT d ↔ ∑ e, m e = d := Nat.mem_antidiagonalTuple
def ep (d : ℕ) (C : V6 → ℝ) (r : Fin 6 → ℝ) : ℝ := ∑ m ∈ AT d, C m * rp m r
lemma sum_comp_pm {α : Type} [AddCommMonoid α] (m : Fin 6 → α) (s) : ∑ e, (m ∘ pm s) e = ∑ e, m e := (pm_bij s).sum_comp m
lemma prod_comp_pm (r : Fin 6 → ℝ) (s) : ∏ e, (r ∘ pm s) e = ∏ e, r e := (pm_bij s).prod_comp r
lemma sm_pm (r s) : sm (r ∘ pm s) = sm r := sum_comp_pm r s
lemma rp_pm (m r s) : rp (m ∘ pm s) (r ∘ pm s) = rp m r := (pm_bij s).prod_comp fun e => r e ^ m e
lemma rp_add (m n r) : rp (m + n) r = rp m r * rp n r := by simp [rp, pow_add, prod_mul_distrib]
lemma ep_pm (d C r s) : ep d C (r ∘ pm s) = ep d (fun m => C (m ∘ pm s)) r :=
  (sum_bijective (· ∘ pm s) (pm_bij s).comp_right (fun m => by simp only [mem_AT, sum_comp_pm]) fun m _ => by rw [rp_pm]).symm
lemma pm_mul (t s) : ∃ u, pm u = pm t ∘ pm s := by
  obtain ⟨u, h⟩ := (by decide +kernel : ∀ t s, ∃ u, ∀ e, pm u e = pm t (pm s e)) t s; /-> u : Fin 24;  h : ∀ (e : Fin 6), pm u e = pm t (pm s e) -/ exact ⟨u, funext h⟩
lemma sum_group {α : Type} (f : (Fin 6 → α) → ℝ) (m : Fin 6 → α) (t) : ∑ s, f ((m ∘ pm t) ∘ pm s) = ∑ s, f (m ∘ pm s) := by
  choose u hu using pm_mul t
  --> u : Fin 24 → Fin 24;  hu : ∀ (s : Fin 24), pm (u s) = pm t ∘ pm s
  refine Fintype.sum_bijective u (Finite.injective_iff_bijective.1 fun a b h => ?_) _ _ fun s => by rw [hu]; /-> s : Fin 24  ⊢ f ((m ∘ pm t) ∘ pm s) = f (m ∘ pm t ∘ pm s) -/ rfl
  --> a b : Fin 24;  h : u a = u b  ⊢ a = b
  exact (by decide +kernel : ∀ a b, (∀ e, pm a e = pm b e) → a = b) a b fun e => (pm_bij t).1 (congrFun ((hu a).symm.trans ((congrArg pm h).trans (hu b))) e)
lemma ep_shift {d d' : ℕ} (u v : V6) (hd : ∑ e, u e + d = d' + ∑ e, v e) (C : V6 → ℝ) (hC : ∀ m, C m ≠ 0 → ∀ e, v e ≤ m e) (r) :
    ∑ m ∈ AT d, C m * rp (m - v + u) r = ep d' (fun m => if ∀ e, u e ≤ m e then C (m - u + v) else 0) r := by
  have back {m u v : V6} (h : ∀ e, v e ≤ m e) : m - v + u - u + v = m := by ext e; have := h e; simp; /-> e : Fin 6;  this : v e ≤ m e  ⊢ m e - v e + v e = m e -/ omega
  have tot {m u v : V6} (h : ∀ e, v e ≤ m e) : ∑ e, (m - v + u) e + ∑ e, v e = ∑ e, m e + ∑ e, u e := by
    simp only [← sum_add_distrib]; /-> ⊢ ∑ x, ((m - v + u) x + v x) = ∑ x, (m x + u x) -/ exact sum_congr rfl fun e _ => by have := h e; simp; /-> e : Fin 6;  x✝ : e ∈ univ;  this : v e ≤ m e  ⊢ m e - v e + u e + v e = m e + u e -/ omega
  simp only [ep, ite_mul, zero_mul]
  --> ⊢ ∑ m ∈ AT d, C m * rp (m - v + u) r = ∑ x ∈ AT d', if ∀ (e : Fin 6), u e ≤ x e then C (x - u + v) * rp x r else 0
  rw [← sum_filter, ← sum_filter_of_ne fun m _ h => hC m (left_ne_zero_of_mul h)]
  --> ⊢ ∑ x ∈ AT d with ∀ (e : Fin 6), v e ≤ x e, C x * rp (x - v + u) r = ∑ a ∈ AT d' with ∀ (e : Fin 6), u e ≤ a e, C (a - u + v) * rp a r
  refine sum_nbij' (· - v + u) (· - u + v) ?_ ?_ ?_ ?_ ?_ <;> simp only [mem_filter, mem_AT] <;> rintro m ⟨h, k⟩
  --> m : V6;  h : ∑ e, m e = d;  k : ∀ (e : Fin 6), v e ≤ m e
  --> ⊢ ∑ e, (m - v + u) e = d' ∧ ∀ (e : Fin 6), u e ≤ (m - v + u) e
  · exact ⟨by have := tot (u := u) k; omega, by simp⟩
  --> m : V6;  h : ∑ e, m e = d';  k : ∀ (e : Fin 6), u e ≤ m e
  --> ⊢ ∑ e, (m - u + v) e = d ∧ ∀ (e : Fin 6), v e ≤ (m - u + v) e
  · exact ⟨by have := tot (u := v) k; omega, by simp⟩
  --> m : V6;  h : ∑ e, m e = d;  k : ∀ (e : Fin 6), v e ≤ m e  ⊢ m - v + u - u + v = m
  all_goals rw [back k]
def ix : V6 → ℕ := at6 Numerics.idx
def ky (n p : ℕ) (e : Fin 6) : ℕ := Numerics.key n p e
def Good (n : ℕ) : Prop := ∀ m ∈ AT n, ix m < Numerics.orbits n ∧ (∃ s, m = ky n (ix m) ∘ pm s) ∧ ∀ s, ix (m ∘ pm s) = ix m
lemma good (F : Facts) (k) (hk : k < 4) : Good (Numerics.used k) := by
  intro m h
  --> m : V6;  h : m ∈ AT (Numerics.used k)
  --> ⊢ ix m < Numerics.orbits (Numerics.used k) ∧ (∃ s, m = ky (Numerics.used k) (ix m) ∘ pm s) ∧ ∀ (s : Fin 24), ix (m ∘ pm s) = ix m
  rw [mem_AT, Fin.sum_univ_six] at h
  --> h : m 0 + m 1 + m 2 + m 3 + m 4 + m 5 = Numerics.used k
  have := (fact% F 15) k hk (m 0) (by omega) (m 1) (by omega) (m 2) (by omega) (m 3) (by omega) (m 4) (by omega)
  --> this : Numerics.listed (Numerics.used k) (m 0) (m 1) (m 2) (m 3) (m 4) (Numerics.used k - m 0 - m 1 - m 2 - m 3 - m 4) = 1
  rw [show Numerics.used k - m 0 - m 1 - m 2 - m 3 - m 4 = m 5 by omega] at this
  --> this : Numerics.listed (Numerics.used k) (m 0) (m 1) (m 2) (m 3) (m 4) (m 5) = 1
  obtain ⟨a, b⟩ := ite_one this
  --> a : Numerics.idx (m 0) (m 1) (m 2) (m 3) (m 4) (m 5) < Numerics.orbits (Numerics.used k)
  obtain ⟨s, hs, c⟩ := exists_ne_zero_of_sum_ne_zero b
  --> s : ℕ;  hs : s ∈ range 24
  obtain ⟨⟨e0, e1, e2, e3, e4, e5⟩, -⟩ := ite_ne_right_iff.1 c
  --> e0 : m 0 = Numerics.key (Numerics.used k) (Numerics.idx (m 0) (m 1) (m 2) (m 3) (m 4) (m 5)) (Numerics.perm s 0)
  --> e1 : m 1 = Numerics.key (Numerics.used k) (Numerics.idx (m 0) (m 1) (m 2) (m 3) (m 4) (m 5)) (Numerics.perm s 1)
  --> e2 : m 2 = Numerics.key (Numerics.used k) (Numerics.idx (m 0) (m 1) (m 2) (m 3) (m 4) (m 5)) (Numerics.perm s 2)
  --> e3 : m 3 = Numerics.key (Numerics.used k) (Numerics.idx (m 0) (m 1) (m 2) (m 3) (m 4) (m 5)) (Numerics.perm s 3)
  --> e4 : m 4 = Numerics.key (Numerics.used k) (Numerics.idx (m 0) (m 1) (m 2) (m 3) (m 4) (m 5)) (Numerics.perm s 4)
  --> e5 : m 5 = Numerics.key (Numerics.used k) (Numerics.idx (m 0) (m 1) (m 2) (m 3) (m 4) (m 5)) (Numerics.perm s 5)
  have e : m = ky (Numerics.used k) (ix m) ∘ pm ⟨s, mem_range.1 hs⟩ := by ext e; fin_cases e; /-> ⊢ m ((fun i => i) ⟨0, ⋯⟩) = (ky (Numerics.used k) (ix m) ∘ pm ⟨s, ⋯⟩) ((fun i => i) ⟨0, ⋯⟩) -/ exacts [e0, e1, e2, e3, e4, e5]
  refine ⟨a, ⟨_, e⟩, fun t => ?_⟩
  --> t : Fin 24  ⊢ ix (m ∘ pm t) = ix m
  obtain ⟨u, hu⟩ := pm_mul ⟨s, mem_range.1 hs⟩ t
  --> u : Fin 24;  hu : pm u = pm ⟨s, ⋯⟩ ∘ pm t
  conv_lhs => rw [e, Function.comp_assoc, ← hu]
  --> ⊢ ix (ky (Numerics.used k) (ix m) ∘ pm u) = ix m
  exact ((fact% F 16) k hk _ a u u.2).2
def sp (d : ℕ) (T : ℕ → ℝ) : (Fin 6 → ℝ) → ℝ := ep d fun m => T (ix m)
def apT (n : ℕ) (T : ℕ → ℝ) (u v p : ℕ) : ℝ :=
  ∑ s ∈ range 24, if Numerics.lacking n p s u = 0 then Numerics.mult n p s u v * T (Numerics.src n p s u v) else 0
def Op (d : ℕ) (T : ℕ → ℝ) (n : ℕ) (T' : ℕ → ℝ) (w : V6 → (Fin 6 → ℝ) → ℝ) : Prop :=
  ∀ r, Pos r → sp n T' r = ∑ m ∈ AT d, T (ix m) * rp m r * ∑ s, w (m ∘ pm s) (r ∘ pm s)
section
variable {d n : ℕ} {T A B : ℕ → ℝ} {w w' : V6 → (Fin 6 → ℝ) → ℝ}
lemma Op.add (h : Op d T n A w) (k : Op d T n B w') : Op d T n (fun p => A p + B p) fun m r => w m r + w' m r := fun r hr => by
  --> ⊢ sp n (fun p => A p + B p) r = ∑ m ∈ AT d, T (ix m) * rp m r * ∑ s, (fun m r => w m r + w' m r) (m ∘ pm s) (r ∘ pm s)
  simp only [sum_add_distrib, mul_add, ← h r hr, ← k r hr]; /-> ⊢ sp n (fun p => A p + B p) r = sp n A r + sp n B r -/ simp only [sp, ep, add_mul, sum_add_distrib]
lemma Op.smul (h : Op d T n A w) (c : ℝ) : Op d T n (fun p => c * A p) fun m r => c * w m r := fun r hr => by
  --> ⊢ sp n (fun p => c * A p) r = ∑ m ∈ AT d, T (ix m) * rp m r * ∑ s, (fun m r => c * w m r) (m ∘ pm s) (r ∘ pm s)
  simp only [← mul_sum, mul_left_comm _ c, ← h r hr]; /-> ⊢ sp n (fun p => c * A p) r = c * sp n A r -/ simp only [sp, ep, mul_assoc, mul_sum]
lemma Op.congr (h : Op d T n A w) (e : ∀ m r, 0 < r 0 → 0 < r 1 → w m r = w' m r) : Op d T n A w' := fun r hr => by
  --> ⊢ sp n A r = ∑ m ∈ AT d, T (ix m) * rp m r * ∑ s, w' (m ∘ pm s) (r ∘ pm s)
  simp only [h r hr, e _ (r ∘ pm _) (hr _) (hr _)]
lemma op_ap (gd : Good d) (gn : Good n) (T : ℕ → ℝ) (uc vc : ℕ) (u v : V6) (hd : ∑ e, u e + d = n + ∑ e, v e := by simp only [sum6]; omega)
    (hu : ∀ e : Fin 6, uc / 10 ^ (5 - e.1) % 10 = u e := by decide) (hv : ∀ e : Fin 6, vc / 10 ^ (5 - e.1) % 10 = v e := by decide) :
    Op d T n (apT n T uc vc) fun m r => (∏ e, ∏ i ∈ range (v e), ((m e : ℝ) - i)) * rp u r / rp v r := by
  intro r hr
  --> r : Fin 6 → ℝ;  hr : Pos r
  --> ⊢ sp n (apT n T uc vc) r = ∑ m ∈ AT d, T (ix m) * rp m r * ∑ s, (fun m r => …) (m ∘ pm s) (r ∘ pm s)
  let C (m : V6) : ℝ := (∏ e, ∏ i ∈ range (v e), (m e - i) : ℕ) * T (ix m)
  have hC (m) (h : C m ≠ 0) (e) : v e ≤ m e := by
    by_contra! k; /-> k : m e < v e  ⊢ False -/ refine h (mul_eq_zero_of_left (Nat.cast_eq_zero.2 (prod_eq_zero (mem_univ e) (prod_eq_zero (mem_range.2 k) (by simp)))) _)
  trans ∑ s, ep n (fun m => if ∀ e, u e ≤ m e then C (m - u + v) else 0) (r ∘ pm s)
  --> ⊢ sp n (apT n T uc vc) r = ∑ s, ep n (fun m => if ∀ (e : Fin 6), u e ≤ m e then C (m - u + v) else 0) (r ∘ pm s)
  · simp only [ep_pm]; simp only [sp, ep]; rw [sum_comm]; refine sum_congr rfl fun m hm => ?_
    --> m : V6;  hm : m ∈ AT n
    --> ⊢ apT n T uc vc (ix m) * rp m r = ∑ x, (if ∀ (e : Fin 6), u e ≤ (m ∘ pm x) e then C (m ∘ pm x - u + v) else 0) * rp m r
    obtain ⟨t, ht⟩ := (gn m hm).2.1
    --> t : Fin 24;  ht : m = ky n (ix m) ∘ pm t
    rw [← sum_mul]; congr 1
    --> ⊢ apT n T uc vc (ix m) = ∑ i, if ∀ (e : Fin 6), u e ≤ (m ∘ pm i) e then C (m ∘ pm i - u + v) else 0
    conv_rhs => rw [ht, sum_group fun m => if ∀ e, u e ≤ m e then C (m - u + v) else 0]
    --> ⊢ apT n T uc vc (ix m) = ∑ s, if ∀ (e : Fin 6), u e ≤ (ky n (ix m) ∘ pm s) e then C (ky n (ix m) ∘ pm s - u + v) else 0
    obtain rfl := funext hu; obtain rfl := funext hv
    --> hu : ∀ (e : Fin 6), uc / 10 ^ (5 - ↑e) % 10 = (fun x => uc / 10 ^ (5 - ↑x) % 10) e
    --> hv : ∀ (e : Fin 6), vc / 10 ^ (5 - ↑e) % 10 = (fun x => vc / 10 ^ (5 - ↑x) % 10) e
    --> hC : ∀ (m : V6), C m ≠ 0 → ∀ (e : Fin 6), (fun x => vc / 10 ^ (5 - ↑x) % 10) e ≤ m e
    --> hd : ∑ e, (fun x => uc / 10 ^ (5 - ↑x) % 10) e + d = n + ∑ e, (fun x => vc / 10 ^ (5 - ↑x) % 10) e
    --> ⊢ apT n T uc vc (ix m) = ∑ s, if ∀ (e : Fin 6), (fun x => uc / 10 ^ (5 - ↑x) % 10) e ≤ (ky n (ix m) ∘ pm s) e then C ((ky n (ix m) ∘ pm s - fun x => uc / 10 ^ (5 - ↑x) % 10) + fun x => vc / 10 ^ (5 - ↑x) % 10) else 0
    rw [apT, sum_range]; refine sum_congr rfl fun s _ => if_congr ?_ ?_ rfl
    --> s : Fin 24;  x✝ : s ∈ univ  ⊢ Numerics.lacking n (ix m) (↑s) uc = 0 ↔ …
    · rw [Numerics.lacking, sum_range]; simp only [sum_eq_zero_iff, mem_univ, true_imp_iff, Nat.sub_eq_zero_iff_le]; /-> ⊢ (∀ (i : Fin 6), Numerics.digit uc ↑i ≤ Numerics.key n (ix m) (Numerics.perm ↑s ↑i)) ↔ ∀ (e : Fin 6), uc / 10 ^ (5 - ↑e) % 10 ≤ (ky n (ix m) ∘ pm s) e -/ rfl
    --> s : Fin 24;  x✝ : s ∈ univ
    --> ⊢ ↑(Numerics.mult n (ix m) (↑s) uc vc) * T (Numerics.src n (ix m) (↑s) uc vc) = …
    · rw [Numerics.mult, prod_range]; /-> ⊢ ↑(∏ i, ∏ i_1 ∈ range (Numerics.digit vc ↑i), (Numerics.before n (ix m) (↑s) uc vc ↑i - i_1)) * … = … -/ rfl
  --> ⊢ ∑ s, ep n (fun m => if ∀ (e : Fin 6), u e ≤ m e then C (m - u + v) else 0) (r ∘ pm s) = …
  simp only [← ep_shift u v hd C hC, mul_sum]; rw [sum_comm (s := AT d)]; refine sum_congr rfl fun s _ => ?_
  --> s : Fin 24;  x✝ : s ∈ univ
  --> ⊢ ∑ m ∈ AT d, C m * rp (m - v + u) (r ∘ pm s) = ∑ x ∈ AT d, T (ix x) * rp x r * ((∏ e, ∏ i ∈ range (v e), (↑((x ∘ pm s) e) - ↑i)) * rp u (r ∘ pm s) / rp v (r ∘ pm s))
  refine (sum_bijective (· ∘ pm s) (pm_bij s).comp_right (fun m => by simp only [mem_AT, sum_comp_pm]) fun m hm => ?_).symm
  --> m : Fin 6 → ℕ;  hm : m ∈ AT d
  --> ⊢ T (ix m) * rp m r * ((∏ e, ∏ i ∈ range (v e), (↑((m ∘ pm s) e) - ↑i)) * rp u (r ∘ pm s) / rp v (r ∘ pm s)) = C (m ∘ pm s) * rp (m ∘ pm s - v + u) (r ∘ pm s)
  rw [← (gd m hm).2.2 s, ← rp_pm m r s]
  --> ⊢ T (ix (m ∘ pm s)) * rp (m ∘ pm s) (r ∘ pm s) * … = …
  have p : 0 < rp v (r ∘ pm s) := prod_pos fun e _ => pow_pos (hr _) _
  generalize m ∘ pm s = m
  --> hm : m✝ ∈ AT d
  --> ⊢ T (ix m) * rp m (r ∘ pm s) * ((∏ e, ∏ i ∈ range (v e), (↑(m e) - ↑i)) * rp u (r ∘ pm s) / rp v (r ∘ pm s)) = C m * rp (m - v + u) (r ∘ pm s)
  by_cases h : ∀ e, v e ≤ m e
  --> h : ∀ (e : Fin 6), v e ≤ m e
  · have e : rp m (r ∘ pm s) = rp (m - v + v) (r ∘ pm s) := by congr 1; ext e; /-> e : Fin 6  ⊢ m e = (m - v + v) e -/ simp [h e]
    have c : ∏ e, ∏ i ∈ range (v e), ((m e : ℝ) - i) = (∏ e, ∏ i ∈ range (v e), (m e - i) : ℕ) := by
      simp only [Nat.cast_prod]; /-> ⊢ ∏ e, ∏ i ∈ range (v e), (↑(m e) - ↑i) = ∏ x, ∏ i ∈ range (v x), ↑(m x - i) -/ exact prod_congr rfl fun e _ => prod_congr rfl fun i hi => (Nat.cast_sub ((mem_range.1 hi).le.trans (h e))).symm
    simp only [e, rp_add, C, c]; /-> ⊢ T (ix m) * (rp (m - v) (r ∘ pm s) * rp v (r ∘ pm s)) * (↑(∏ e, ∏ i ∈ range (v e), (m e - i)) * rp u (r ∘ pm s) / rp v (r ∘ pm s)) = ↑(∏ e, ∏ i ∈ range (v e), (m e - i)) * T (ix m) * (rp (m - v) (r ∘ pm s) * rp u (r ∘ pm s)) -/ field_simp
  --> h : ¬∀ (e : Fin 6), v e ≤ m e
  · rw [not_not.1 (mt (hC m) h)]
    --> ⊢ … = 0 * rp (m - v + u) (r ∘ pm s)
    obtain ⟨e, he⟩ := not_forall.1 h
    --> e : Fin 6;  he : ¬v e ≤ m e
    rw [prod_eq_zero (mem_univ e) (prod_eq_zero (mem_range.2 (not_le.1 he)) (by simp))]; /-> ⊢ T (ix m) * rp m (r ∘ pm s) * (0 * rp u (r ∘ pm s) / rp v (r ∘ pm s)) = 0 * rp (m - v + u) (r ∘ pm s) -/ simp
lemma Op.times (h : Op d T n A w) (gn : Good n) (gn' : Good (n + 1)) : Op d T (n + 1) (fun p => 1 / 4 * apT (n + 1) A 100000 0 p) fun m r => sm r * w m r := by
  intro r hr
  --> r : Fin 6 → ℝ;  hr : Pos r
  --> ⊢ sp (n + 1) … r = ∑ m ∈ AT d, T (ix m) * rp m r * ∑ s, (fun m r => sm r * w m r) (m ∘ pm s) (r ∘ pm s)
  rw [((op_ap gn gn' A 100000 0 ![1, 0, 0, 0, 0, 0] ![0, 0, 0, 0, 0, 0]).smul (1 / 4)).congr (w' := fun _ r => r 0 / 4) (fun m r _ _ => by simp [rp, Fin.prod_univ_six]; ring) r hr]
  --> ⊢ ∑ m ∈ AT n, A (ix m) * rp m r * ∑ s, (fun x r => r 0 / 4) (m ∘ pm s) (r ∘ pm s) = …
  simp only [sm_pm, ← mul_sum, mul_left_comm _ (sm r), ← h r hr]; simp only [Function.comp, ← sum_div, sum_pm0 r, ← sum_mul, sp, ep, sm]; /-> ⊢ (∑ i ∈ AT n, A (ix i) * rp i r) * ((4 * ∑ e, r e) / 4) = (∑ e, r e) * ∑ i ∈ AT n, A (ix i) * rp i r -/ ring
end
open Numerics (deg shapes radials profile trial stage6 coupling charge shift)
lemma stages (F : Facts) (a k) (hk : k < 5) : Op deg (trial a) (deg + 6) (stage6 k a) fun m r => (∏ e, r e) *
    if k = 0 then sm r ^ 2 * wl m r else if k = 1 then sm r / (4 * r 0) else if k = 2 then sm r * wg r * m 0 / r 0 else if k = 3 then wg r else 1 / 24 := by
  have g0 : Good deg := good F 0 (by omega); have g4 : Good (deg + 4) := good F 1 (by omega)
  have g5 : Good (deg + 5) := good F 2 (by omega); have g6 : Good (deg + 6) := good F 3 (by omega)
  have one {n} (g : Good n) (vc : ℕ) (v : V6) (hv : ∀ e : Fin 6, vc / 10 ^ (5 - e.1) % 10 = v e) (h : 6 + deg = n + ∑ e, v e) := op_ap g0 g (trial a) 111111 vc ![1, 1, 1, 1, 1, 1] v h (by decide) hv
  --> one : ∀ {n : ℕ}, Good n → ∀ (vc : ℕ) (v : V6), (∀ (e : Fin 6), vc / 10 ^ (5 - ↑e) % 10 = v e) → 6 + deg = n + ∑ e, v e → Op deg (trial a) n (apT n (trial a) 111111 vc) fun m r => (∏ e, ∏ i ∈ range (v e), (↑(m e) - ↑i)) * rp ![1, 1, 1, 1, 1, 1] r / rp v r
  have cos {n} (g : Good n) (vc : ℕ) (v : V6) (hv : ∀ e : Fin 6, vc / 10 ^ (5 - e.1) % 10 = v e) (h : 6 + deg = n + ∑ e, v e) :=
    ((op_ap g0 g (trial a) 201111 vc ![2, 0, 1, 1, 1, 1] v h (by decide) hv).add (op_ap g0 g (trial a) 21111 vc ![0, 2, 1, 1, 1, 1] v h (by decide) hv)).add
      ((op_ap g0 g (trial a) 1113 vc ![0, 0, 1, 1, 1, 3] v h (by decide) hv).smul (-1))
  interval_cases k
  --> hk : 0 < 5
  --> ⊢ Op deg (trial a) (deg + 6) (stage6 0 a) fun m r => (∏ e, r e) * if 0 = 0 then sm r ^ 2 * wl m r else if 0 = 1 then sm r / (4 * r 0) else if 0 = 2 then sm r * wg r * ↑(m 0) / r 0 else if 0 = 3 then wg r else 1 / 24
  on_goal 1 => refine ((((((one g4 200000 ![2, 0, 0, 0, 0, 0] (by decide) (by rw [sum6]; omega)).add (cos g4 110000 ![1, 1, 0, 0, 0, 0] (by decide) (by rw [sum6]; omega))).smul (1 / 2)).add
    ((op_ap g0 g4 (trial a) 11111 100000 ![0, 1, 1, 1, 1, 1] ![1, 0, 0, 0, 0, 0]).smul 2)).times g4 g5).times g5 g6).congr ?_
  on_goal 2 => refine (((op_ap g0 g5 (trial a) 11111 0 ![0, 1, 1, 1, 1, 1] ![0, 0, 0, 0, 0, 0]).smul (1 / 4)).times g5 g6).congr ?_
  on_goal 3 => refine ((((one g5 100000 ![1, 0, 0, 0, 0, 0] (by decide) (by rw [sum6]; omega)).add (cos g5 100000 ![1, 0, 0, 0, 0, 0] (by decide) (by rw [sum6]; omega))).smul (1 / 2)).times g5 g6).congr ?_
  on_goal 4 => refine (((one g6 0 ![0, 0, 0, 0, 0, 0] (by decide) (by rw [sum6]; omega)).add (cos g6 0 ![0, 0, 0, 0, 0, 0] (by decide) (by rw [sum6]; omega))).smul (1 / 2)).congr ?_
  on_goal 5 =>
    --> hk : 4 < 5
    --> ⊢ Op deg (trial a) (deg + 6) (stage6 4 a) fun m r => (∏ e, r e) * if 4 = 0 then sm r ^ 2 * wl m r else if 4 = 1 then sm r / (4 * r 0) else if 4 = 2 then sm r * wg r * ↑(m 0) / r 0 else if 4 = 3 then wg r else 1 / 24
    rw [show stage6 4 a = fun p => 24⁻¹ * apT (deg + 6) (trial a) 111111 0 p from funext fun p => div_eq_inv_mul _ _]
    --> ⊢ Op deg (trial a) (deg + 6) (fun p => 24⁻¹ * apT (deg + 6) (trial a) 111111 0 p) …
    refine ((one g6 0 ![0, 0, 0, 0, 0, 0] (by decide) (by rw [sum6]; omega)).smul _).congr ?_
  all_goals intro m r _ _; simp [rp, Fin.prod_univ_six, prod_range_succ, wl, wg, cs] <;> field_simp <;> ring

def fam {ι : Type} (d : ℕ) (I : Finset ι) (c : ι → ℝ) (C : ι → V6 → ℝ) (e : ι → ℕ) (r : Fin 6 → ℝ) : ℝ := ∑ i ∈ I, c i * (ep d (C i) r * sm r ^ e i / sm r ^ d)
def FF := fam deg (range shapes ×ˢ range radials) (fun i => profile i.1 i.2) (fun i m => trial i.1 (ix m)) (·.2)
def PP := fam (deg + 6) (range (radials + 2)) (fun _ => 1) (fun i m => Numerics.residual (ix m) i) fun i => i
def RR (r : Fin 6 → ℝ) : ℝ := PP r * (sm r ^ 4 / ∏ e, r e)
theorem trial_weak (F : Facts) : Weak Z9 d9 (-charge / 2) shift (lift FF) (lift RR) := by
  refine (Weak.sum (range shapes ×ˢ range radials) fun i _ => (Weak.sum (AT deg) fun m hm =>
    (mono_weak (-charge / 2) shift m i.2 (mem_AT.1 hm)).smul (trial i.1 (ix m))).smul (profile i.1 i.2)).congr (fun x => ?_) fun x hx => ?_
  --> x : X9
  --> ⊢ ∑ i ∈ range shapes ×ˢ range radials, profile i.1 i.2 * ∑ i_1 ∈ AT deg, trial i.1 (ix i_1) * lift (fun r => rp i_1 r * sm r ^ i.2 / sm r ^ deg) x = lift FF x
  · simp only [lift, FF, fam, ep, mul_sum, sum_mul, sum_div]; /-> ⊢ ∑ i ∈ range shapes ×ˢ range radials, ∑ i_1 ∈ AT deg, profile i.1 i.2 * (trial i.1 (ix i_1) * (dt x * (rp i_1 (rr x) * sm (rr x) ^ i.2 / sm (rr x) ^ deg) * Real.exp (-(1 / 2) * sm (rr x)))) = ∑ x_1 ∈ range shapes ×ˢ range radials, ∑ i ∈ AT deg, dt x * (profile x_1.1 x_1.2 * (trial x_1.1 (ix i) * rp i (rr x) * sm (rr x) ^ x_1.2 / sm (rr x) ^ deg)) * Real.exp (-(1 / 2) * sm (rr x)) -/ exact sum_congr rfl fun _ _ => sum_congr rfl fun _ _ => by ring
  --> x : X9;  hx : x ∈ Z9.S
  --> ⊢ ∑ i ∈ range shapes ×ˢ range radials, profile i.1 i.2 * ∑ i_1 ∈ AT deg, trial i.1 (ix i_1) * lift (fun r => rp i_1 r * sm r ^ i.2 / sm r ^ deg * ∑ s, wloc (-charge / 2) shift (↑i.2 - ↑deg) (sm r) (i_1 ∘ pm s) (r ∘ pm s)) x = lift RR x
  have hr := rr_pos hx
  --> hr : Pos (rr x)
  simp only [lift]; generalize rr x = r at hr
  --> r : Fin 6 → ℝ;  hr : Pos r
  --> ⊢ ∑ i ∈ range shapes ×ˢ range radials, profile i.1 i.2 * ∑ i_1 ∈ AT deg, trial i.1 (ix i_1) * (dt x * (rp i_1 r * sm r ^ i.2 / sm r ^ deg * …) * Real.exp (-(1 / 2) * sm r)) = dt x * RR r * Real.exp (-(1 / 2) * sm r)
  have s0 := hr.sm; have p0 := hr.prod
  --> s0 : 0 < sm r;  p0 : 0 < ∏ e, r e
  have e : PP r = ∑ i ∈ range shapes ×ˢ range radials, profile i.1 i.2 * ∑ k ∈ range 5, ∑ l ∈ range 3,
      coupling k l (i.2 - deg) * sm r ^ (i.2 + l) / sm r ^ (deg + 6) * sp (deg + 6) (stage6 k i.1) r := by
    have a (i) : ep (deg + 6) (fun m => Numerics.residual (ix m) i) r = ∑ a ∈ range shapes, ∑ k ∈ range 5, Numerics.mixing i a k * sp (deg + 6) (stage6 k a) r := by
      simp only [sp, ep, Numerics.residual, sum_mul, mul_sum, mul_assoc]; rw [sum_comm]; /-> ⊢ ∑ y ∈ range shapes, ∑ x ∈ AT (deg + 6), ∑ x_1 ∈ range 5, Numerics.mixing i y x_1 * (stage6 x_1 y (ix x) * rp x r) = ∑ x ∈ range shapes, ∑ x_1 ∈ range 5, ∑ i_1 ∈ AT (deg + 6), Numerics.mixing i x x_1 * (stage6 x_1 x (ix i_1) * rp i_1 r) -/ exact sum_congr rfl fun _ _ => sum_comm
    simp only [PP, fam, a, one_mul, sum_product, Numerics.mixing, sum_mul, sum_div, mul_sum]
    rw [sum_comm]; refine sum_congr rfl fun a _ => ?_
    --> a : ℕ;  x✝ : a ∈ range shapes
    --> ⊢ ∑ x ∈ range (radials + 2), ∑ x_1 ∈ range 5, ∑ x_2 ∈ range radials, ∑ i ∈ range 3, (if x = x_2 + i then profile a x_2 * coupling x_1 i (↑x_2 - ↑deg) else 0) * sp (deg + 6) (stage6 x_1 a) r * sm r ^ x / sm r ^ (deg + 6) = ∑ x ∈ range radials, ∑ x_1 ∈ range 5, ∑ x_2 ∈ range 3, profile a x * (coupling x_1 x_2 (↑x - ↑deg) * sm r ^ (x + x_2) / sm r ^ (deg + 6) * sp (deg + 6) (stage6 x_1 a) r)
    rw [sum_comm, sum_comm (s := range radials)]; refine sum_congr rfl fun k _ => ?_
    --> k : ℕ;  x✝ : k ∈ range 5
    --> ⊢ ∑ x ∈ range (radials + 2), ∑ x_1 ∈ range radials, ∑ i ∈ range 3, (if x = x_1 + i then profile a x_1 * coupling k i (↑x_1 - ↑deg) else 0) * sp (deg + 6) (stage6 k a) r * sm r ^ x / sm r ^ (deg + 6) = ∑ x ∈ range radials, ∑ x_1 ∈ range 3, profile a x * (coupling k x_1 (↑x - ↑deg) * sm r ^ (x + x_1) / sm r ^ (deg + 6) * sp (deg + 6) (stage6 k a) r)
    rw [sum_comm]; refine sum_congr rfl fun j hj => ?_
    --> j : ℕ;  hj : j ∈ range radials
    --> ⊢ ∑ x ∈ range (radials + 2), ∑ i ∈ range 3, (if x = j + i then profile a j * coupling k i (↑j - ↑deg) else 0) * sp (deg + 6) (stage6 k a) r * sm r ^ x / sm r ^ (deg + 6) = ∑ x ∈ range 3, profile a j * (coupling k x (↑j - ↑deg) * sm r ^ (j + x) / sm r ^ (deg + 6) * sp (deg + 6) (stage6 k a) r)
    rw [sum_comm]; refine sum_congr rfl fun l hl => ?_
    --> l : ℕ;  hl : l ∈ range 3
    --> ⊢ ∑ x ∈ range (radials + 2), (if x = j + l then profile a j * coupling k l (↑j - ↑deg) else 0) * sp (deg + 6) (stage6 k a) r * sm r ^ x / sm r ^ (deg + 6) = profile a j * (coupling k l (↑j - ↑deg) * sm r ^ (j + l) / sm r ^ (deg + 6) * sp (deg + 6) (stage6 k a) r)
    rw [sum_eq_single_of_mem (j + l) (by simp only [mem_range] at *; omega) fun i _ h => by simp [h], if_pos rfl]; /-> ⊢ … * sp (deg + 6) (stage6 k a) r * sm r ^ (j + l) / sm r ^ (deg + 6) = … -/ ring
  rw [RR, e, sum_mul, mul_sum, sum_mul]; refine sum_congr rfl fun i _ => ?_
  --> i : ℕ × ℕ;  x✝ : i ∈ range shapes ×ˢ range radials
  --> ⊢ … = dt x * ((profile i.1 i.2 * ∑ k ∈ range 5, ∑ l ∈ range 3, coupling k l (↑i.2 - ↑deg) * sm r ^ (i.2 + l) / sm r ^ (deg + 6) * sp (deg + 6) (stage6 k i.1) r) * (sm r ^ 4 / ∏ e, r e)) * Real.exp (-(1 / 2) * sm r)
  rw [sum_congr (s₁ := range 5) rfl fun k hk => by rw [← sum_mul, stages F i.1 k (mem_range.1 hk) r hr, mul_sum], sum_comm (s := range 5)]
  simp only [sm_pm, prod_comp_pm]
  simp only [mul_sum (AT deg), sum_mul (AT deg)]; refine sum_congr rfl fun m _ => ?_
  --> m : V6;  x✝ : m ∈ AT deg  ⊢ (long)
  generalize ∏ e, r e = P at p0
  --> P : ℝ;  p0 : 0 < P  ⊢ (long)
  simp only [mul_sum univ]; rw [sum_comm (s := range 5)]; simp only [mul_sum univ, sum_mul univ]; refine sum_congr rfl fun s _ => ?_
  --> s : Fin 24;  x✝ : s ∈ univ  ⊢ (long)
  generalize r ∘ pm s = q; generalize m ∘ pm s = n
  --> q : Fin 6 → ℝ;  n : Fin 6 → ℕ  ⊢ (long)
  simp only [wloc, div_eq_mul_inv _ (q 0), div_eq_mul_inv _ (4 * q 0), mul_inv]; generalize (q 0)⁻¹ = z
  --> z : ℝ  ⊢ (long)
  simp [sum_range_succ, coupling]; field_simp; ring
theorem trial_fermi (F : Facts) : Fermi (lift FF) ∧ (∀ x, lift FF (-x) = -1 * lift FF x) ∧ ∀ x ∈ Z9.S, ContDiffAt ℝ (⊤ : ℕ∞) (lift FF) x := by
  refine lift_fermi (fun r hr => ContDiffAt.sum fun i _ => contDiffAt_const.mul (.div (by unfold ep rp sm; fun_prop) (by unfold sm; fun_prop) (pow_pos hr.sm _).ne')) fun s r => ?_
  --> s : Fin 24;  r : Fin 6 → ℝ  ⊢ FF (r ∘ pm s) = FF r
  simp only [FF, fam, sm_pm, ep_pm]; refine sum_congr rfl fun i _ => ?_
  --> i : ℕ × ℕ;  x✝ : i ∈ range shapes ×ˢ range radials
  --> ⊢ profile i.1 i.2 * (ep deg (fun m => trial i.1 (ix (m ∘ pm s))) r * sm r ^ i.2 / sm r ^ deg) = profile i.1 i.2 * (ep deg (fun m => trial i.1 (ix m)) r * sm r ^ i.2 / sm r ^ deg)
  congr 3; /-> ⊢ ep deg (fun m => trial i.1 (ix (m ∘ pm s))) r = ep deg (fun m => trial i.1 (ix m)) r -/ exact sum_congr rfl fun m hm => by simp only [(good F 0 (by omega) m hm).2.2]
end WD
end

/-! Fast evaluation of a bilinear form in two symmetric polynomials. -/
noncomputable section
open Finset
namespace WD
open Numerics (mirror half dual powers tri triN triH)
abbrev F3 := ℕ → ℕ → ℕ → ℝ
def S3 (d : ℕ) (f : F3) : ℝ := ∑ n3 ∈ range (d + 1), ∑ n2 ∈ range (d + 1 - n3), f (d - n2 - n3) n2 n3
def box (n1 n2 n3 : ℕ) (f : F3) : ℝ := ∑ c ∈ range (n3 + 1), ∑ b ∈ range (n2 + 1), ∑ a ∈ range (n1 + 1), f a b c
lemma S3_congr {d} {f g : F3} (h : ∀ a b c, a + b + c = d → f a b c = g a b c) : S3 d f = S3 d g :=
  sum_congr rfl fun _ h3 => sum_congr rfl fun _ h2 => h _ _ _ (by simp only [mem_range] at *; /-> h3 : x✝¹ < d + 1;  h2 : x✝ < d + 1 - x✝¹  ⊢ d - x✝ - x✝¹ + x✝ + x✝¹ = d -/ omega)
lemma S3_zero (d) : S3 d (fun _ _ _ => 0) = 0 := by simp [S3]
lemma S3_12 (d) (f : F3) : S3 d f = S3 d fun a b c => f b a c := sum_congr rfl fun c _ => by
  --> ⊢ ∑ n2 ∈ range (d + 1 - c), f (d - n2 - c) n2 c = ∑ n2 ∈ range (d + 1 - c), (fun a b c => f b a c) (d - n2 - c) n2 c
  rw [← sum_range_reflect]; /-> ⊢ ∑ j ∈ range (d + 1 - c), f (d - (d + 1 - c - 1 - j) - c) (d + 1 - c - 1 - j) c = … -/ exact sum_congr rfl fun b h => by rw [mem_range] at h; /-> b : ℕ;  h : b < d + 1 - c  ⊢ f (d - (d + 1 - c - 1 - b) - c) (d + 1 - c - 1 - b) c = (fun a b c => f b a c) (d - b - c) b c -/ congr 1 <;> omega
lemma S3_23 (d) (f : F3) : S3 d f = S3 d fun a b c => f a c b := by
  rw [S3, sum_comm' (t' := range (d + 1)) (s' := fun b => range (d + 1 - b)) (by simp only [mem_range]; /-> ⊢ ∀ (x y : ℕ), x < d + 1 ∧ y < d + 1 - x ↔ x < d + 1 - y ∧ y < d + 1 -/ omega)]
  --> ⊢ ∑ y ∈ range (d + 1), ∑ x ∈ range (d + 1 - y), f (d - y - x) y x = S3 d fun a b c => f a c b
  exact sum_congr rfl fun _ _ => sum_congr rfl fun _ _ => by rw [Nat.sub_right_comm]
lemma S3_sum {ι : Type} (d) (s : Finset ι) (f : ι → F3) : ∑ i ∈ s, S3 d (f i) = S3 d fun a b c => ∑ i ∈ s, f i a b c := by
  simp only [S3]; rw [sum_comm]; /-> ⊢ ∑ y ∈ range (d + 1), ∑ x ∈ s, ∑ n2 ∈ range (d + 1 - y), f x (d - n2 - y) n2 y = ∑ x ∈ range (d + 1), ∑ x_1 ∈ range (d + 1 - x), ∑ i ∈ s, f i (d - x_1 - x) x_1 x -/ exact sum_congr rfl fun _ _ => sum_comm
lemma S3_mul (d) (x : ℝ) (f : F3) : x * S3 d f = S3 d fun a b c => x * f a b c := by simp only [S3, mul_sum]
lemma sum_AT (d) (f : V6 → ℝ) : ∑ m ∈ AT d, f m = S3 d fun n1 n2 n3 => box n1 n2 n3 fun a b c => f ![a, b, c, n1 - a, n2 - b, n3 - c] := by
  simp only [S3, box, sum_sigma']
  --> ⊢ ∑ m ∈ AT d, f m = ∑ x ∈ (range (d + 1)).sigma fun a => (range (d + 1 - a)).sigma fun a_1 => (range (a + 1)).sigma fun a_2 => (range (a_1 + 1)).sigma fun a_3 => range (d - a_1 - a + 1), f ![x.snd.snd.snd.snd, x.snd.snd.snd.fst, x.snd.snd.fst, d - x.snd.fst - x.fst - x.snd.snd.snd.snd, x.snd.fst - x.snd.snd.snd.fst, x.fst - x.snd.snd.fst]
  have v (m : V6) (h : m ∈ AT d) : ![m 0, m 1, m 2, d - (m 1 + m 4) - (m 2 + m 5) - m 0, m 1 + m 4 - m 1, m 2 + m 5 - m 2] = m := by
    rw [mem_AT, Fin.sum_univ_six] at h; ext e; fin_cases e <;> simp; /-> h : m 0 + m 1 + m 2 + m 3 + m 4 + m 5 = d  ⊢ d - (m 1 + m 4) - (m 2 + m 5) - m 0 = m 3 -/ omega
  refine sum_nbij' (fun m => ⟨m 2 + m 5, m 1 + m 4, m 2, m 1, m 0⟩)
    (fun x => ![x.2.2.2.2, x.2.2.2.1, x.2.2.1, d - x.2.1 - x.1 - x.2.2.2.2, x.2.1 - x.2.2.2.1, x.1 - x.2.2.1]) ?_ ?_ v ?_ fun m h => congrArg f (v m h).symm
  --> ⊢ ∀ a ∈ AT d, ⟨a 2 + a 5, ⟨a 1 + a 4, ⟨a 2, ⟨a 1, a 0⟩⟩⟩⟩ ∈ (range (d + 1)).sigma fun a => (range (d + 1 - a)).sigma fun a_2 => (range (a + 1)).sigma fun a_3 => (range (a_2 + 1)).sigma fun a_4 => range (d - a_2 - a + 1)
  · intro m; simp only [mem_AT, Fin.sum_univ_six, mem_sigma, mem_range]; /-> m : V6  ⊢ m 0 + m 1 + m 2 + m 3 + m 4 + m 5 = d → m 2 + m 5 < d + 1 ∧ m 1 + m 4 < d + 1 - (m 2 + m 5) ∧ m 2 < m 2 + m 5 + 1 ∧ m 1 < m 1 + m 4 + 1 ∧ m 0 < d - (m 1 + m 4) - (m 2 + m 5) + 1 -/ omega
  --> ⊢ ∀ a ∈ …, ![a.snd.snd.snd.snd, a.snd.snd.snd.fst, a.snd.snd.fst, d - a.snd.fst - a.fst - a.snd.snd.snd.snd, a.snd.fst - a.snd.snd.snd.fst, a.fst - a.snd.snd.fst] ∈ AT d
  · intro m; simp only [mem_AT, sum6, mem_sigma, mem_range]; /-> m : (_ : ℕ) × (_ : ℕ) × (_ : ℕ) × (_ : ℕ) × ℕ  ⊢ m.fst < d + 1 ∧ m.snd.fst < d + 1 - m.fst ∧ m.snd.snd.fst < m.fst + 1 ∧ m.snd.snd.snd.fst < m.snd.fst + 1 ∧ m.snd.snd.snd.snd < d - m.snd.fst - m.fst + 1 → m.snd.snd.snd.snd + m.snd.snd.snd.fst + m.snd.snd.fst + (d - m.snd.fst - m.fst - m.snd.snd.snd.snd) + (m.snd.fst - m.snd.snd.snd.fst) + (m.fst - m.snd.snd.fst) = d -/ omega
  · rintro ⟨n3, n2, c, b, a⟩; simp; /-> n3 n2 c b a : ℕ  ⊢ n3 ≤ d → n2 < d + 1 - n3 → c ≤ n3 → b ≤ n2 → a ≤ d - n2 - n3 → c + (n3 - c) = n3 ∧ b + (n2 - b) = n2 -/ omega
def Sym (d : ℕ) (C : F6) : Prop := ∀ m ∈ AT d, ∀ s, at6 C (m ∘ pm s) = at6 C m
lemma Sym.use {d C} (h : Sym d C) (σ : Fin 6 → Fin 6) (m : V6) (hm : ∑ e, m e = d) (k : ∃ s, ∀ e, pm s e = σ e := by decide) : at6 C (m ∘ σ) = at6 C m := by
  obtain ⟨s, k⟩ := k; rw [← funext k]; /-> s : Fin 24;  k : ∀ (e : Fin 6), pm s e = σ e  ⊢ at6 C (m ∘ pm s) = at6 C m -/ exact h m (mem_AT.2 hm) s
def tf (C : F6) (M : F3) (i1 i2 i3 n1 n2 n3 : ℕ) : ℝ := ∑ c ∈ range (n3 + 1), (∑ b ∈ range (n2 + 1),
  (∑ a ∈ range (n1 + 1), C a b c (n1 - a) (n2 - b) (n3 - c) * M n1 i1 a) * M n2 i2 b) * M n3 i3 c
def Mir (M : F3) : Prop := ∀ n i h, h ≤ n → M n (mirror i) (n - h) = M n i h
lemma mirror_mirror (i) : mirror (mirror i) = i := by unfold mirror; omega
lemma mir_powers : Mir powers := fun n i h k => by simp only [powers, mirror_mirror, Nat.sub_sub_self k, mul_comm]
lemma dual_eq (n i h) : dual n i h = (Numerics.inverse n i h + Numerics.inverse n (mirror i) (n - h)) / 2 := add_sub_cancel_right _ _
lemma mir_dual : Mir dual := fun n i h k => by simp only [dual_eq, mirror_mirror, Nat.sub_sub_self k, add_comm]
lemma tf_zero (C) {i1 i2 i3 n1 n2 n3} (h : n1 < 2 * (i1 / 2) ∨ n2 < 2 * (i2 / 2) ∨ n3 < 2 * (i3 / 2)) : tf C dual i1 i2 i3 n1 n2 n3 = 0 := by
  have z {n i} (k : n < 2 * (i / 2)) (h) : dual n i h = 0 := by
    rw [dual_eq, Numerics.inverse, Numerics.inverse, if_neg (by omega), if_neg (by unfold mirror; omega)]; /-> ⊢ (0 + 0) / 2 = 0 -/ simp
  rcases h with h | h | h <;> simp [tf, z h]
section
variable {d n1 n2 n3 : ℕ} {C : F6} (h : Sym d C) (e : n1 + n2 + n3 = d) (M : F3) (i1 i2 i3 : ℕ)
include h e
lemma tf_12 : tf C M i2 i1 i3 n2 n1 n3 = tf C M i1 i2 i3 n1 n2 n3 := by
  simp only [tf, sum_mul]; refine sum_congr rfl fun c hc => ?_
  --> c : ℕ;  hc : c ∈ range (n3 + 1)
  --> ⊢ ∑ x ∈ range (n1 + 1), ∑ i ∈ range (n2 + 1), C i x c (n2 - i) (n1 - x) (n3 - c) * M n2 i2 i * M n1 i1 x * M n3 i3 c = ∑ x ∈ range (n2 + 1), ∑ i ∈ range (n1 + 1), C i x c (n1 - i) (n2 - x) (n3 - c) * M n1 i1 i * M n2 i2 x * M n3 i3 c
  rw [sum_comm]; refine sum_congr rfl fun b hb => sum_congr rfl fun a ha => ?_
  --> b : ℕ;  hb : b ∈ range (n2 + 1);  a : ℕ;  ha : a ∈ range (n1 + 1)
  --> ⊢ C b a c (n2 - b) (n1 - a) (n3 - c) * M n2 i2 b * M n1 i1 a * M n3 i3 c = C a b c (n1 - a) (n2 - b) (n3 - c) * M n1 i1 a * M n2 i2 b * M n3 i3 c
  rw [mul_right_comm (C ..)]; congr 3
  --> ⊢ C b a c (n2 - b) (n1 - a) (n3 - c) = C a b c (n1 - a) (n2 - b) (n3 - c)
  exact h.use ![1, 0, 2, 4, 3, 5] ![a, b, c, n1 - a, n2 - b, n3 - c] (by rw [sum6]; simp only [mem_range] at *; /-> hc : c < n3 + 1;  hb : b < n2 + 1;  ha : a < n1 + 1  ⊢ a + b + c + (n1 - a) + (n2 - b) + (n3 - c) = d -/ omega)
lemma tf_23 : tf C M i1 i3 i2 n1 n3 n2 = tf C M i1 i2 i3 n1 n2 n3 := by
  simp only [tf, sum_mul]; rw [sum_comm]; refine sum_congr rfl fun c hc => sum_congr rfl fun b hb => sum_congr rfl fun a ha => ?_
  --> c : ℕ;  hc : c ∈ range (n3 + 1);  b : ℕ;  hb : b ∈ range (n2 + 1);  a : ℕ;  ha : a ∈ range (n1 + 1)
  --> ⊢ C a c b (n1 - a) (n3 - c) (n2 - b) * M n1 i1 a * M n3 i3 c * M n2 i2 b = C a b c (n1 - a) (n2 - b) (n3 - c) * M n1 i1 a * M n2 i2 b * M n3 i3 c
  rw [mul_right_comm]; congr 3
  --> ⊢ C a c b (n1 - a) (n3 - c) (n2 - b) = C a b c (n1 - a) (n2 - b) (n3 - c)
  exact h.use ![0, 2, 1, 3, 5, 4] ![a, b, c, n1 - a, n2 - b, n3 - c] (by rw [sum6]; simp only [mem_range] at *; omega)
lemma tf_mirror (k : Mir M) : tf C M (mirror i1) i2 (mirror i3) n1 n2 n3 = tf C M i1 i2 i3 n1 n2 n3 := by
  simp only [tf, sum_mul]; rw [← sum_range_reflect]; refine sum_congr rfl fun c hc => sum_congr rfl fun b hb => ?_
  --> c : ℕ;  hc : c ∈ range (n3 + 1);  b : ℕ;  hb : b ∈ range (n2 + 1)
  --> ⊢ ∑ i ∈ range (n1 + 1), C i b (n3 + 1 - 1 - c) (n1 - i) (n2 - b) (n3 - (n3 + 1 - 1 - c)) * M n1 (mirror i1) i * M n2 i2 b * M n3 (mirror i3) (n3 + 1 - 1 - c) = ∑ i ∈ range (n1 + 1), C i b c (n1 - i) (n2 - b) (n3 - c) * M n1 i1 i * M n2 i2 b * M n3 i3 c
  rw [← sum_range_reflect]; refine sum_congr rfl fun a ha => ?_
  --> a : ℕ;  ha : a ∈ range (n1 + 1)
  --> ⊢ C (n1 + 1 - 1 - a) b (n3 + 1 - 1 - c) (n1 - (n1 + 1 - 1 - a)) (n2 - b) (n3 - (n3 + 1 - 1 - c)) * M n1 (mirror i1) (n1 + 1 - 1 - a) * M n2 i2 b * M n3 (mirror i3) (n3 + 1 - 1 - c) = C a b c (n1 - a) (n2 - b) (n3 - c) * M n1 i1 a * M n2 i2 b * M n3 i3 c
  rw [mem_range_succ_iff] at ha hb hc
  --> hc : c ≤ n3;  hb : b ≤ n2;  ha : a ≤ n1
  simp only [Nat.add_sub_cancel, k _ _ _ ha, k _ _ _ hc, Nat.sub_sub_self ha, Nat.sub_sub_self hc]; congr 3
  --> ⊢ C (n1 - a) b (n3 - c) a (n2 - b) c = C a b c (n1 - a) (n2 - b) (n3 - c)
  exact h.use ![3, 1, 5, 0, 4, 2] ![a, b, c, n1 - a, n2 - b, n3 - c] (by rw [sum6]; /-> ⊢ a + b + c + (n1 - a) + (n2 - b) + (n3 - c) = d -/ omega)
end
lemma sum_pairs (H) (f : ℕ → ℝ) : ∑ i ∈ range (2 * H), f i = ∑ p ∈ range H, (f (2 * p) + f (mirror (2 * p))) := by
  induction H with
  --> ⊢ ∑ i ∈ range (2 * 0), f i = ∑ p ∈ range 0, (f (2 * p) + f (mirror (2 * p)))
  | zero => rfl
  --> ih : ∑ i ∈ range (2 * H), f i = ∑ p ∈ range H, (f (2 * p) + f (mirror (2 * p)))
  --> ⊢ ∑ i ∈ range (2 * (H + 1)), f i = ∑ p ∈ range (H + 1), (f (2 * p) + f (mirror (2 * p)))
  | succ H ih => rw [show 2 * (H + 1) = 2 * H + 1 + 1 from rfl]; /-> ⊢ ∑ i ∈ range (2 * H + 1 + 1), f i = ∑ p ∈ range (H + 1), (f (2 * p) + f (mirror (2 * p))) -/ simp [sum_range_succ, ih, mirror, add_assoc]
lemma sum_mirror (H) (f : ℕ → ℝ) : ∑ i ∈ range (2 * H), f (mirror i) = ∑ i ∈ range (2 * H), f i := by simp only [sum_pairs, mirror_mirror, add_comm]
lemma dual_powers (F : Facts) {n h k : ℕ} (hn : n < 2 * half) (hh : h ≤ n) (hk : k ≤ n) : ∑ i ∈ range (2 * half), dual n i h * powers n i k = if k = h then 1 else 0 := by
  have e {h k} (hh : h ≤ n) (hk : k ≤ n) : ∑ i ∈ range (2 * half), Numerics.inverse n i h * powers n i k = if k = h then 1 else 0 := by
    have : (Matrix.of fun i h : Fin (n + 1) => Numerics.inverse n i h) * (Matrix.of fun h i : Fin (n + 1) => powers n i h) = 1 := by
      ext i j; obtain ⟨a, b⟩ := (fact% F 18) n hn i i.2
      --> i j : Fin (n + 1);  a : Numerics.paired n ↑i ↑i ≠ 0
      --> b : ∀ j < n + 1, ↑i = j ∨ Numerics.paired n (↑i) j = 0
      --> ⊢ ((Matrix.of fun i h => Numerics.inverse n ↑i ↑h) * Matrix.of fun h i => powers n ↑i ↑h) i j = 1 i j
      trans Numerics.paired n i j / Numerics.paired n i i
      --> ⊢ … = Numerics.paired n ↑i ↑j / Numerics.paired n ↑i ↑i
      · rw [Numerics.paired, sum_range, sum_div]; /-> ⊢ … = ∑ i_1, Numerics.lagrange (n + 1) ↑i ↑i_1 * powers n ↑j ↑i_1 / Numerics.paired n ↑i ↑i -/ simp only [Matrix.mul_apply, Matrix.of_apply, Numerics.inverse, if_pos i.is_le, div_mul_eq_mul_div]
      --> ⊢ Numerics.paired n ↑i ↑j / Numerics.paired n ↑i ↑i = 1 i j
      by_cases e : i = j
      --> e : i = j
      · rw [← e, div_self a, Matrix.one_apply_eq]
      --> e : ¬i = j
      · rw [(b j j.2).resolve_left (Fin.val_ne_of_ne e), zero_div, Matrix.one_apply_ne e]
    rw [mul_eq_one_comm] at this
    --> this : ((Matrix.of fun h i => powers n ↑i ↑h) * Matrix.of fun i h => Numerics.inverse n ↑i ↑h) = 1
    have := Matrix.ext_iff.2 this ⟨k, by omega⟩ ⟨h, by omega⟩
    --> this : … ⟨k, ⋯⟩ ⟨h, ⋯⟩ = 1 ⟨k, ⋯⟩ ⟨h, ⋯⟩
    rw [← sum_subset (range_subset_range.2 hn) fun i _ h => by rw [mem_range_succ_iff] at h; simp [Numerics.inverse, h], sum_range]
    --> ⊢ ∑ i, Numerics.inverse n (↑i) h * powers n (↑i) k = if k = h then 1 else 0
    simpa [Matrix.mul_apply, Matrix.one_apply, mul_comm] using this
  have e2 := e (Nat.sub_le n h) (Nat.sub_le n k)
  --> e2 : ∑ i ∈ range (2 * half), Numerics.inverse n i (n - h) * powers n i (n - k) = if n - k = n - h then 1 else 0
  rw [← sum_mirror, if_congr (Q := k = h) (by omega) rfl rfl] at e2; simp only [mir_powers _ _ _ hk] at e2
  --> e2 : ∑ x ∈ range (2 * half), Numerics.inverse n (mirror x) (n - h) * powers n x k = if k = h then 1 else 0
  simp only [dual_eq, div_mul_eq_mul_div, add_mul, ← sum_div, sum_add_distrib, e hh hk, e2, add_self_div_two]
lemma toom1 (F : Facts) {n m : ℕ} (hn : n + m < 2 * half) (N A B : ℕ → ℝ) :
    ∑ i ∈ range (2 * half), (∑ h ∈ range (n + m + 1), N h * dual (n + m) i h) * ((∑ a ∈ range (n + 1), A a * powers n i a) * ∑ b ∈ range (m + 1), B b * powers m i b) =
    ∑ x ∈ range (n + 1) ×ˢ range (m + 1), N (x.1 + x.2) * (A x.1 * B x.2) := by
  simp only [sum_mul_sum (range (n + 1)), ← sum_product', mul_sum (_ ×ˢ _)]; rw [sum_product_right]; refine sum_congr rfl fun ⟨a, b⟩ h => ?_
  --> x✝ : ℕ × ℕ;  a b : ℕ;  h : (a, b) ∈ range (n + 1) ×ˢ range (m + 1)
  --> ⊢ ∑ x ∈ range (2 * half), (∑ h ∈ range (n + m + 1), N h * dual (n + m) (x, a, b).1 h) * (A (x, a, b).2.1 * powers n (x, a, b).1 (x, a, b).2.1 * (B (x, a, b).2.2 * powers m (x, a, b).1 (x, a, b).2.2)) = N ((a, b).1 + (a, b).2) * (A (a, b).1 * B (a, b).2)
  simp only [mem_product, mem_range_succ_iff] at h
  --> h : a ≤ n ∧ b ≤ m
  trans ∑ k ∈ range (n + m + 1), N k * (A a * B b) * ∑ i ∈ range (2 * half), dual (n + m) i k * powers (n + m) i (a + b)
  --> ⊢ … = ∑ k ∈ range (n + m + 1), N k * (A a * B b) * ∑ i ∈ range (2 * half), dual (n + m) i k * powers (n + m) i (a + b)
  · simp only [sum_mul, mul_sum]; rw [sum_comm]; refine sum_congr rfl fun _ _ => sum_congr rfl fun _ _ => ?_
    --> x✝² : x✝³ ∈ range (n + m + 1);  x✝ : x✝¹ ∈ range (2 * half)
    --> ⊢ N x✝³ * dual (n + m) x✝¹ x✝³ * (A a * powers n x✝¹ a * (B b * powers m x✝¹ b)) = N x✝³ * (A a * B b) * (dual (n + m) x✝¹ x✝³ * powers (n + m) x✝¹ (a + b))
    simp only [powers, show n + m - (a + b) = n - a + (m - b) by omega, pow_add]; /-> ⊢ N x✝³ * dual (n + m) x✝¹ x✝³ * (A a * (Numerics.abscissa x✝¹ ^ a * Numerics.abscissa (mirror x✝¹) ^ (n - a)) * (B b * (Numerics.abscissa x✝¹ ^ b * Numerics.abscissa (mirror x✝¹) ^ (m - b)))) = N x✝³ * (A a * B b) * (dual (n + m) x✝¹ x✝³ * (Numerics.abscissa x✝¹ ^ a * Numerics.abscissa x✝¹ ^ b * (Numerics.abscissa (mirror x✝¹) ^ (n - a) * Numerics.abscissa (mirror x✝¹) ^ (m - b)))) -/ ring
  --> ⊢ ∑ k ∈ range (n + m + 1), N k * (A a * B b) * ∑ i ∈ range (2 * half), dual (n + m) i k * powers (n + m) i (a + b) = …
  rw [sum_congr rfl fun k hk => by rw [dual_powers F hn (mem_range_succ_iff.1 hk) (by omega)]]
  --> ⊢ (∑ k ∈ range (n + m + 1), N k * (A a * B b) * if a + b = k then 1 else 0) = …
  simp only [mul_ite, mul_one, mul_zero, sum_ite_eq]; /-> ⊢ (if a + b ∈ range (n + m + 1) then N (a + b) * (A a * B b) else 0) = N (a + b) * (A a * B b) -/ exact if_pos (mem_range.2 (by omega))
lemma toom3 (F : Facts) {n1 n2 n3 m1 m2 m3 : ℕ} (h1 : n1 + m1 < 2 * half) (h2 : n2 + m2 < 2 * half) (h3 : n3 + m3 < 2 * half) (N A B : F6) :
    ∑ i1 ∈ range (2 * half), ∑ i2 ∈ range (2 * half), ∑ i3 ∈ range (2 * half),
      tf N dual i1 i2 i3 (n1 + m1) (n2 + m2) (n3 + m3) * (tf A powers i1 i2 i3 n1 n2 n3 * tf B powers i1 i2 i3 m1 m2 m3) =
    box n1 n2 n3 fun a b c => box m1 m2 m3 fun x y z => N (a + x) (b + y) (c + z) (n1 - a + (m1 - x)) (n2 - b + (m2 - y)) (n3 - c + (m3 - z)) *
      (A a b c (n1 - a) (n2 - b) (n3 - c) * B x y z (m1 - x) (m2 - y) (m3 - z)) := by
  have sw (s : Finset (ℕ × ℕ)) (f : ℕ → ℕ × ℕ → ℝ) := sum_comm (s := range (2 * half)) (t := s) (f := f)
  --> sw : ∀ (s : Finset (ℕ × ℕ)) (f : ℕ → ℕ × ℕ → ℝ), ∑ x ∈ range (2 * half), ∑ y ∈ s, f x y = ∑ y ∈ s, ∑ x ∈ range (2 * half), f x y
  simp only [tf, toom1 F h3, toom1 F h2, toom1 F h1, sw]; simp only [box, sum_product]
  refine sum_congr rfl fun c hc => ?_
  --> c : ℕ;  hc : c ∈ range (n3 + 1)  ⊢ (long)
  rw [sum_comm]; refine sum_congr rfl fun b hb => ?_
  --> b : ℕ;  hb : b ∈ range (n2 + 1)  ⊢ (long)
  rw [sum_congr rfl fun _ _ => sum_comm, sum_comm]
  refine sum_congr rfl fun a ha => sum_congr rfl fun z hz => sum_congr rfl fun y hy => sum_congr rfl fun x hx => ?_
  --> a : ℕ;  ha : a ∈ range (n1 + 1);  z : ℕ;  hz : z ∈ range (m3 + 1);  y : ℕ;  hy : y ∈ range (m2 + 1)
  --> x : ℕ;  hx : x ∈ range (m1 + 1)
  --> ⊢ N (a + x) (b + y) (c + z) (n1 + m1 - (a + x)) (n2 + m2 - (b + y)) (n3 + m3 - (c + z)) * … = N (a + x) (b + y) (c + z) (n1 - a + (m1 - x)) (n2 - b + (m2 - y)) (n3 - c + (m3 - z)) * (A a b c (n1 - a) (n2 - b) (n3 - c) * B x y z (m1 - x) (m2 - y) (m3 - z))
  simp only [mem_range] at *; /-> hc : c < n3 + 1;  hb : b < n2 + 1;  ha : a < n1 + 1;  hz : z < m3 + 1;  hy : y < m2 + 1;  hx : x < m1 + 1 -/ congr 2 <;> omega
lemma sum_sorted (H) (g : F3) (h : ∀ a b c, g b a c = g a b c) (k : ∀ a b c, g a c b = g a b c) : 4 * ∑ a ∈ range H, ∑ b ∈ range H, ∑ c ∈ range H, g a b c =
    ∑ a ∈ range H, ∑ b ∈ range H, ∑ c ∈ range H, ((if a ≤ b ∧ b ≤ c then Numerics.copies a b c else 0 : ℕ) : ℝ) * g a b c := by
  let T (w : ℕ → ℕ → ℕ → ℕ) := ∑ a ∈ range H, ∑ b ∈ range H, ∑ c ∈ range H, (w a b c : ℝ) * g a b c
  have s (w) : T (fun a b c => w b a c) = T w := sum_comm.trans (sum_congr rfl fun _ _ => sum_congr rfl fun _ _ => sum_congr rfl fun _ _ => by rw [h])
  have t (w) : T (fun a b c => w a c b) = T w := sum_congr rfl fun _ _ => sum_comm.trans (sum_congr rfl fun _ _ => sum_congr rfl fun _ _ => by rw [k])
  have add (v w) : T (fun a b c => v a b c + w a b c) = T v + T w := by simp only [T, Nat.cast_add, add_mul, sum_add_distrib]
  let w (a b c : ℕ) := if a ≤ b ∧ b ≤ c then Numerics.copies a b c else 0
  have e : T (fun _ _ _ => 24) = T fun a b c => w a b c + w b a c + w a c b + w c a b + w b c a + w c b a := by
    congr 1; ext a b c; simp only [w, Numerics.copies]; /-> a b c : ℕ  ⊢ (long) -/ grind (splits := 40)
  --> e : (T fun x x_1 x_2 => 24) = T fun a b c => w a b c + w b a c + w a c b + w c a b + w b c a + w c b a
  have e1 := t fun a b c => w b a c; have e2 := s fun a b c => w a c b; have e3 := s fun a b c => w c a b
  --> e1 : (T fun a b c => (fun a b c => w b a c) a c b) = T fun a b c => w b a c
  --> e2 : (T fun a b c => (fun a b c => w a c b) b a c) = T fun a b c => w a c b
  --> e3 : (T fun a b c => (fun a b c => w c a b) b a c) = T fun a b c => w c a b
  have c : T (fun _ _ _ => 24) = 24 * ∑ a ∈ range H, ∑ b ∈ range H, ∑ c ∈ range H, g a b c := by simp only [T, mul_sum, Nat.cast_ofNat]
  --> c : (T fun x x_1 x_2 => 24) = 24 * ∑ a ∈ range H, ∑ b ∈ range H, ∑ c ∈ range H, g a b c
  rw [add, add, add, add, add, e3, e1, e2, s w, t w, c] at e
  --> e : 24 * ∑ a ∈ range H, ∑ b ∈ range H, ∑ c ∈ range H, g a b c = T w + T w + T w + T w + T w + T w
  show _ = T w; /-> ⊢ 4 * ∑ a ∈ range H, ∑ b ∈ range H, ∑ c ∈ range H, g a b c = T w -/ linarith only [e]

section
variable (d d' J : ℕ) (N : F6) (A B : ℕ → F6) (w : ℕ → ℝ)
def Pt (i1 i2 i3 : ℕ) : ℝ := S3 d fun n1 n2 n3 => S3 d' fun m1 m2 m3 => ∑ j ∈ range J,
  w j * (tf N dual i1 i2 i3 (n1 + m1) (n2 + m2) (n3 + m3) * (tf (A j) powers i1 i2 i3 n1 n2 n3 * tf (B j) powers i1 i2 i3 m1 m2 m3))
lemma Pt_zero {i1 i2 i3} (h : d + d' < 2 * (i1 / 2 + i2 / 2 + i3 / 2)) : Pt d d' J N A B w i1 i2 i3 = 0 :=
  (S3_congr fun _ _ _ _ => (S3_congr fun _ _ _ _ => by rw [tf_zero N (by omega)]; simp).trans (S3_zero d')).trans (S3_zero d)
set_option maxHeartbeats 400000 in
theorem toom (F : Facts) (hd : d + d' < 2 * half) (sN : Sym (d + d') N) (sA : ∀ j, Sym d (A j)) (sB : ∀ j, Sym d' (B j)) :
    ∑ j ∈ range J, w j * ∑ m ∈ AT d, ∑ m' ∈ AT d', at6 N (m + m') * (at6 (A j) m * at6 (B j) m') =
    ∑ a ∈ range half, ∑ b ∈ range half, ∑ i ∈ range (2 * half), ((if a ≤ b ∧ b ≤ i / 2 then Numerics.copies a b (i / 2) else 0 : ℕ) : ℝ) * Pt d d' J N A B w (2 * a) (2 * b) i := by
  trans ∑ i1 ∈ range (2 * half), ∑ i2 ∈ range (2 * half), ∑ i3 ∈ range (2 * half), Pt d d' J N A B w i1 i2 i3
  --> ⊢ … = ∑ i1 ∈ range (2 * half), ∑ i2 ∈ range (2 * half), ∑ i3 ∈ range (2 * half), Pt d d' J N A B w i1 i2 i3
  · simp only [sum_AT d, Pt, box, S3_sum, S3_mul]; refine S3_congr fun n1 n2 n3 hn => ?_
    --> n1 n2 n3 : ℕ;  hn : n1 + n2 + n3 = d  ⊢ (long)
    simp only [sum_AT d', box, S3_sum, S3_mul]; refine S3_congr fun m1 m2 m3 hm => ?_
    --> m1 m2 m3 : ℕ;  hm : m1 + m2 + m3 = d'  ⊢ (long)
    simp only [sum_comm (s := range (2 * half)) (t := range J), ← mul_sum _ _ (w _)]
    refine sum_congr rfl fun j _ => ?_
    --> j : ℕ;  x✝ : j ∈ range J  ⊢ (long)
    rw [toom3 F (by omega) (by omega) (by omega) N (A j) (B j)]; simp only [box, at6, Pi.add_apply, Matrix.cons_val]
  --> ⊢ ∑ i1 ∈ range (2 * half), ∑ i2 ∈ range (2 * half), ∑ i3 ∈ range (2 * half), Pt d d' J N A B w i1 i2 i3 = …
  have p12 (i1 i2 i3) : Pt d d' J N A B w i2 i1 i3 = Pt d d' J N A B w i1 i2 i3 := by
    rw [Pt, S3_12]; refine S3_congr fun n1 n2 n3 hn => ?_; rw [S3_12]; refine S3_congr fun m1 m2 m3 hm => sum_congr rfl fun j _ => ?_
    --> n1 n2 n3 : ℕ;  hn : n1 + n2 + n3 = d;  m1 m2 m3 : ℕ;  hm : m1 + m2 + m3 = d';  j : ℕ
    --> x✝ : j ∈ range J
    --> ⊢ w j * (tf N dual i2 i1 i3 (n2 + m2) (n1 + m1) (n3 + m3) * (tf (A j) powers i2 i1 i3 n2 n1 n3 * tf (B j) powers i2 i1 i3 m2 m1 m3)) = w j * (tf N dual i1 i2 i3 (n1 + m1) (n2 + m2) (n3 + m3) * (tf (A j) powers i1 i2 i3 n1 n2 n3 * tf (B j) powers i1 i2 i3 m1 m2 m3))
    rw [tf_12 sN (by omega), tf_12 (sA j) hn, tf_12 (sB j) hm]
  have p23 (i1 i2 i3) : Pt d d' J N A B w i1 i3 i2 = Pt d d' J N A B w i1 i2 i3 := by
    rw [Pt, S3_23]; refine S3_congr fun n1 n2 n3 hn => ?_; rw [S3_23]; refine S3_congr fun m1 m2 m3 hm => sum_congr rfl fun j _ => ?_
    --> n1 n2 n3 : ℕ;  hn : n1 + n2 + n3 = d;  m1 m2 m3 : ℕ;  hm : m1 + m2 + m3 = d';  j : ℕ
    --> x✝ : j ∈ range J
    --> ⊢ w j * (tf N dual i1 i3 i2 (n1 + m1) (n3 + m3) (n2 + m2) * (tf (A j) powers i1 i3 i2 n1 n3 n2 * tf (B j) powers i1 i3 i2 m1 m3 m2)) = w j * (tf N dual i1 i2 i3 (n1 + m1) (n2 + m2) (n3 + m3) * (tf (A j) powers i1 i2 i3 n1 n2 n3 * tf (B j) powers i1 i2 i3 m1 m2 m3))
    rw [tf_23 sN (by omega), tf_23 (sA j) hn, tf_23 (sB j) hm]
  have k13 (i1 i2 i3) : Pt d d' J N A B w (mirror i1) i2 (mirror i3) = Pt d d' J N A B w i1 i2 i3 :=
    S3_congr fun n1 n2 n3 hn => S3_congr fun m1 m2 m3 hm => sum_congr rfl fun j _ => by
      --> i1 i2 i3 n1 n2 n3 : ℕ;  hn : n1 + n2 + n3 = d;  m1 m2 m3 : ℕ;  hm : m1 + m2 + m3 = d';  j : ℕ
      --> x✝ : j ∈ range J
      --> ⊢ w j * (tf N dual (mirror i1) i2 (mirror i3) (n1 + m1) (n2 + m2) (n3 + m3) * (tf (A j) powers (mirror i1) i2 (mirror i3) n1 n2 n3 * tf (B j) powers (mirror i1) i2 (mirror i3) m1 m2 m3)) = w j * (tf N dual i1 i2 i3 (n1 + m1) (n2 + m2) (n3 + m3) * (tf (A j) powers i1 i2 i3 n1 n2 n3 * tf (B j) powers i1 i2 i3 m1 m2 m3))
      rw [tf_mirror sN (by omega) _ _ _ _ mir_dual, tf_mirror (sA j) hn _ _ _ _ mir_powers, tf_mirror (sB j) hm _ _ _ _ mir_powers]
  generalize Pt d d' J N A B w = P at *
  --> P : ℕ → ℕ → ℕ → ℝ;  p12 : ∀ (i1 i2 i3 : ℕ), P i2 i1 i3 = P i1 i2 i3
  --> p23 : ∀ (i1 i2 i3 : ℕ), P i1 i3 i2 = P i1 i2 i3
  --> k13 : ∀ (i1 i2 i3 : ℕ), P (mirror i1) i2 (mirror i3) = P i1 i2 i3
  --> ⊢ ∑ i1 ∈ range (2 * half), ∑ i2 ∈ range (2 * half), ∑ i3 ∈ range (2 * half), P i1 i2 i3 = ∑ a ∈ range half, ∑ b ∈ range half, ∑ i ∈ range (2 * half), … * P (2 * a) (2 * b) i
  have m1 (a b c) : P (mirror a) b c = P a b (mirror c) := by rw [← k13 a b, mirror_mirror]
  have m2 (a b c) : P a (mirror b) c = P a b (mirror c) := by rw [p12, m1, p12]
  have := sum_sorted half (fun a b c => P (2 * a) (2 * b) (2 * c) + P (2 * a) (2 * b) (mirror (2 * c))) (fun a b c => by simp only [p12 (2 * a) (2 * b)])
    fun a b c => by rw [p23 _ (2 * b), p23 _ (mirror _), m2]
  --> this : 4 * ∑ a ∈ range half, ∑ b ∈ range half, ∑ c ∈ range half, (P (2 * a) (2 * b) (2 * c) + P (2 * a) (2 * b) (mirror (2 * c))) = ∑ a ∈ range half, ∑ b ∈ range half, ∑ c ∈ range half, ↑(if a ≤ b ∧ b ≤ c then Numerics.copies a b c else 0) * (P (2 * a) (2 * b) (2 * c) + P (2 * a) (2 * b) (mirror (2 * c)))
  have h (p) : mirror (2 * p) / 2 = p ∧ 2 * p / 2 = p := by unfold mirror; /-> ⊢ (2 * p + 1 - 2 * (2 * p % 2)) / 2 = p ∧ 2 * p / 2 = p -/ omega
  simp only [sum_pairs, h, ← mul_add, ← this, m1, m2, mirror_mirror]; simp only [sum_add_distrib]; ring

def chain (d : ℕ) (C : F6) (M : F3) (i1 i2 i3 : ℕ) (c1 c2 c3 : ℕ → ℕ → Prop) [∀ a b, Decidable (c1 a b)] [∀ a b, Decidable (c2 a b)] [∀ a b, Decidable (c3 a b)] (n3 n2 : ℕ) : ℝ :=
  let w1 (t3 t2 : ℕ) := if c1 (triN t2) (triN t3) then ∑ h ∈ range (d - triN t2 - triN t3 + 1),
    C h (triH t2) (triH t3) (d - triN t2 - triN t3 - h) (triN t2 - triH t2) (triN t3 - triH t3) * M (d - triN t2 - triN t3) i1 h else 0
  let w2 (n2 t3 : ℕ) := if c2 n2 (triN t3) then ∑ h ∈ range (n2 + 1), w1 t3 (tri n2 h) * M n2 i2 h else 0
  if c3 n2 n3 then ∑ h ∈ range (n3 + 1), w2 n2 (tri n3 h) * M n3 i3 h else 0
lemma chain_eq (F : Facts) {d C M i1 i2 i3} {c1 c2 c3 : ℕ → ℕ → Prop} [∀ a b, Decidable (c1 a b)] [∀ a b, Decidable (c2 a b)] [∀ a b, Decidable (c3 a b)] {n1 n2 n3 : ℕ}
    (h : c1 n2 n3 ∧ c2 n2 n3 ∧ c3 n2 n3 ∧ n2 < 2 * half ∧ n3 < 2 * half ∧ n1 = d - n2 - n3) : chain d C M i1 i2 i3 c1 c2 c3 n3 n2 = tf C M i1 i2 i3 n1 n2 n3 := by
  obtain ⟨h1, h2, h3, l2, l3, rfl⟩ := h
  --> h1 : c1 n2 n3;  h2 : c2 n2 n3;  h3 : c3 n2 n3;  l2 : n2 < 2 * half;  l3 : n3 < 2 * half
  --> ⊢ chain d C M i1 i2 i3 c1 c2 c3 n3 n2 = tf C M i1 i2 i3 (d - n2 - n3) n2 n3
  simp only [chain, if_pos h3]; refine sum_congr rfl fun c hc => ?_
  --> c : ℕ;  hc : c ∈ range (n3 + 1)  ⊢ (long)
  simp only [(fact% F 19) n3 l3 c (mem_range.1 hc), if_pos h2]; congr 1; refine sum_congr rfl fun b hb => ?_
  --> b : ℕ;  hb : b ∈ range (n2 + 1)
  --> ⊢ (if c1 (triN (tri n2 b)) n3 then ∑ x ∈ range (d - triN (tri n2 b) - n3 + 1), C x (triH (tri n2 b)) c (d - triN (tri n2 b) - n3 - x) (triN (tri n2 b) - triH (tri n2 b)) (n3 - c) * M (d - triN (tri n2 b) - n3) i1 x else 0) * M n2 i2 b = (∑ a ∈ range (d - n2 - n3 + 1), C a b c (d - n2 - n3 - a) (n2 - b) (n3 - c) * M (d - n2 - n3) i1 a) * M n2 i2 b
  simp only [(fact% F 19) n2 l2 b (mem_range.1 hb), if_pos h1]
def wN (D : ℕ) (N : F6) (p1 p2 i3 : ℕ) := chain D N dual (2 * p1) (2 * p2) i3 (fun a b => 2 * p1 + a + b ≤ D ∧ 2 * p1 ≤ a ∧ 2 * p1 ≤ b)
  (fun a b => 2 * p1 + a + b ≤ D ∧ 2 * p2 ≤ a ∧ 2 * p2 ≤ b) fun a b => 2 * p1 + a + b ≤ D ∧ 2 * p2 ≤ a ∧ 2 * (i3 / 2) ≤ b
def vN (D d : ℕ) (C : F6) (p1 p2 i3 : ℕ) := chain d C powers (2 * p1) (2 * p2) i3 (fun a b => a + b ≤ d)
  (fun a b => a + b ≤ d ∧ max (2 * p1) (d - a - b) + max (2 * p2) a + max (2 * p2) b ≤ D) fun a b => a + b ≤ d ∧ max (2 * p1) (d - a - b) + max (2 * p2) a + max (2 * (i3 / 2)) b ≤ D
def pointN (k p1 p2 i3 : ℕ) : ℝ := ∑ n3 ∈ range (d + 1), ∑ n2 ∈ range (d + 1 - n3), ∑ m3 ∈ range (d' + 1),
  if (k ≠ 0 ∨ m3 ≤ n3) ∧ 2 * (i3 / 2) ≤ n3 + m3 ∧ 2 * p1 + 2 * p2 + (n3 + m3) ≤ d + d' then ((if k = 0 ∧ m3 < n3 then 2 else 1 : ℕ) : ℝ) * ∑ m2 ∈ range (d' + 1 - m3),
    if 2 * p1 + (n2 + m2) + (n3 + m3) ≤ d + d' ∧ 2 * p2 ≤ n2 + m2 then
      wN (d + d') N p1 p2 i3 (n3 + m3) (n2 + m2) * ∑ j ∈ range J, vN (d + d') d (A j) p1 p2 i3 n3 n2 * (vN (d + d') d' (B j) p1 p2 i3 m3 m2 * w j) else 0 else 0
lemma pointN_eq (F : Facts) (hd : d + d' < 2 * half) (k p1 p2 i3 : ℕ) (le : p1 ≤ p2 ∧ p2 ≤ i3 / 2) (hk : k = 0 → d' = d ∧ B = A) : pointN d d' J N A B w k p1 p2 i3 = Pt d d' J N A B w (2 * p1) (2 * p2) i3 := by
  obtain ⟨G, hG⟩ : ∃ G : F6, ∀ n1 n2 n3 m1 m2 m3, G n1 n2 n3 m1 m2 m3 = ∑ j ∈ range J, w j * (tf N dual (2 * p1) (2 * p2) i3 (n1 + m1) (n2 + m2) (n3 + m3) *
    (tf (A j) powers (2 * p1) (2 * p2) i3 n1 n2 n3 * tf (B j) powers (2 * p1) (2 * p2) i3 m1 m2 m3)) := ⟨_, fun _ _ _ _ _ _ => rfl⟩
  let c (n3 m3 : ℕ) : ℝ := if k ≠ 0 ∨ m3 ≤ n3 then ((if k = 0 ∧ m3 < n3 then 2 else 1 : ℕ) : ℝ) else 0
  trans S3 d fun n1 n2 n3 => S3 d' fun m1 m2 m3 => c n3 m3 * G n1 n2 n3 m1 m2 m3
  --> ⊢ pointN d d' J N A B w k p1 p2 i3 = S3 d fun n1 n2 n3 => S3 d' fun m1 m2 m3 => c n3 m3 * G n1 n2 n3 m1 m2 m3
  · refine sum_congr rfl fun n3 h3 => sum_congr rfl fun n2 h2 => sum_congr rfl fun m3 k3 => ?_
    --> n3 : ℕ;  h3 : n3 ∈ range (d + 1);  n2 : ℕ;  h2 : n2 ∈ range (d + 1 - n3);  m3 : ℕ
    --> k3 : m3 ∈ range (d' + 1)  ⊢ (long)
    rw [mem_range] at h3 h2 k3; simp only [← mul_sum, c]
    --> h3 : n3 < d + 1;  h2 : n2 < d + 1 - n3;  k3 : m3 < d' + 1  ⊢ (long)
    by_cases a : k ≠ 0 ∨ m3 ≤ n3; swap; /-> a : ¬(k ≠ 0 ∨ m3 ≤ n3)  ⊢ (long) -/ · rw [if_neg a, if_neg fun h => a h.1, zero_mul]
    --> a : k ≠ 0 ∨ m3 ≤ n3  ⊢ (long)
    by_cases b : 2 * (i3 / 2) ≤ n3 + m3 ∧ 2 * p1 + 2 * p2 + (n3 + m3) ≤ d + d'; swap
    --> b : ¬(2 * (i3 / 2) ≤ n3 + m3 ∧ 2 * p1 + 2 * p2 + (n3 + m3) ≤ d + d')  ⊢ (long)
    · rw [if_neg fun h => b h.2, sum_eq_zero fun m2 k2 => by rw [mem_range] at k2; rw [hG, tf_zero N (by omega)]; simp, mul_zero]
    --> b : 2 * (i3 / 2) ≤ n3 + m3 ∧ 2 * p1 + 2 * p2 + (n3 + m3) ≤ d + d'  ⊢ (long)
    rw [if_pos ⟨a, b⟩, if_pos a]; congr 1; refine sum_congr rfl fun m2 k2 => ?_
    --> m2 : ℕ;  k2 : m2 ∈ range (d' + 1 - m3)
    --> ⊢ (if 2 * p1 + (n2 + m2) + (n3 + m3) ≤ d + d' ∧ 2 * p2 ≤ n2 + m2 then wN (d + d') N p1 p2 i3 (n3 + m3) (n2 + m2) * ∑ j ∈ range J, vN (d + d') d (A j) p1 p2 i3 n3 n2 * (vN (d + d') d' (B j) p1 p2 i3 m3 m2 * w j) else 0) = G (d - n2 - n3) n2 n3 (d' - m2 - m3) m2 m3
    rw [mem_range] at k2; rw [hG]; clear hk a; split_ifs with e; swap; /-> k2 : m2 < d' + 1 - m3;  e : ¬(2 * p1 + (n2 + m2) + (n3 + m3) ≤ d + d' ∧ 2 * p2 ≤ n2 + m2)  ⊢ 0 = ∑ j ∈ range J, w j * (tf N dual (2 * p1) (2 * p2) i3 (d - n2 - n3 + (d' - m2 - m3)) (n2 + m2) (n3 + m3) * (tf (A j) powers (2 * p1) (2 * p2) i3 (d - n2 - n3) n2 n3 * tf (B j) powers (2 * p1) (2 * p2) i3 (d' - m2 - m3) m2 m3)) -/ · rw [tf_zero N (by omega)]; /-> ⊢ 0 = ∑ j ∈ range J, w j * (0 * …) -/ simp
    --> k2 : m2 < d' + 1 - m3;  e : 2 * p1 + (n2 + m2) + (n3 + m3) ≤ d + d' ∧ 2 * p2 ≤ n2 + m2
    --> ⊢ … = ∑ j ∈ range J, w j * (tf N dual (2 * p1) (2 * p2) i3 (d - n2 - n3 + (d' - m2 - m3)) (n2 + m2) (n3 + m3) * (tf (A j) powers (2 * p1) (2 * p2) i3 (d - n2 - n3) n2 n3 * tf (B j) powers (2 * p1) (2 * p2) i3 (d' - m2 - m3) m2 m3))
    rw [mul_sum]; refine sum_congr rfl fun j _ => ?_
    --> j : ℕ;  x✝ : j ∈ range J  ⊢ … * (vN (d + d') d (A j) p1 p2 i3 n3 n2 * …) = …
    rw [wN, vN, vN, chain_eq F (n1 := d - n2 - n3 + (d' - m2 - m3)) (by omega), chain_eq F (n1 := d - n2 - n3) (by omega), chain_eq F (n1 := d' - m2 - m3) (by omega)]; /-> ⊢ … * (… * (… * w j)) = w j * (tf N dual (2 * p1) (2 * p2) i3 (d - n2 - n3 + (d' - m2 - m3)) (n2 + m2) (n3 + m3) * (tf (A j) powers (2 * p1) (2 * p2) i3 (d - n2 - n3) n2 n3 * tf (B j) powers (2 * p1) (2 * p2) i3 (d' - m2 - m3) m2 m3)) -/ ring
  --> ⊢ (S3 d fun n1 n2 n3 => S3 d' fun m1 m2 m3 => c n3 m3 * G n1 n2 n3 m1 m2 m3) = …
  simp only [Pt, ← hG]
  --> ⊢ … = S3 d fun n1 n2 n3 => S3 d' fun m1 m2 m3 => G n1 n2 n3 m1 m2 m3
  by_cases k0 : k = 0; swap; /-> k0 : ¬k = 0 -/ · simp [c, k0]
  --> k0 : k = 0
  obtain ⟨rfl, rfl⟩ := hk k0
  --> hd : d' + d' < 2 * half
  --> hG : ∀ (n1 n2 n3 m1 m2 m3 : ℕ), G n1 n2 n3 m1 m2 m3 = ∑ j ∈ range J, w j * (… * (tf (B j) powers (2 * p1) (2 * p2) i3 n1 n2 n3 * …))
  --> hk : k = 0 → d' = d' ∧ B = B  ⊢ (S3 d' …) = S3 d' …
  have e : (S3 d' fun n1 n2 n3 => S3 d' fun m1 m2 m3 => c n3 m3 * G n1 n2 n3 m1 m2 m3) = S3 d' fun n1 n2 n3 => S3 d' fun m1 m2 m3 => (2 - c n3 m3) * G n1 n2 n3 m1 m2 m3 := by
    rw [S3]; simp only [S3_sum]; refine S3_congr fun n1 n2 n3 _ => S3_congr (f := fun a b m3 => c m3 n3 * G a b m3 n1 n2 n3) fun m1 m2 m3 _ => ?_
    --> n1 n2 n3 : ℕ;  x✝¹ : n1 + n2 + n3 = d';  m1 m2 m3 : ℕ;  x✝ : m1 + m2 + m3 = d'
    --> ⊢ c m3 n3 * G m1 m2 m3 n1 n2 n3 = (2 - c n3 m3) * G n1 n2 n3 m1 m2 m3
    congr 1
    --> ⊢ c m3 n3 = 2 - c n3 m3
    · simp only [c]; /-> ⊢ (if k ≠ 0 ∨ n3 ≤ m3 then ↑(if k = 0 ∧ n3 < m3 then 2 else 1) else 0) = 2 - if k ≠ 0 ∨ m3 ≤ n3 then ↑(if k = 0 ∧ m3 < n3 then 2 else 1) else 0 -/ split_ifs <;> first | omega | norm_num
    --> ⊢ G m1 m2 m3 n1 n2 n3 = G n1 n2 n3 m1 m2 m3
    · simp only [hG, add_comm m1, add_comm m2, add_comm m3]; /-> ⊢ ∑ x ∈ range J, w x * (tf N dual (2 * p1) (2 * p2) i3 (n1 + m1) (n2 + m2) (n3 + m3) * (tf (B x) powers (2 * p1) (2 * p2) i3 m1 m2 m3 * tf (B x) powers (2 * p1) (2 * p2) i3 n1 n2 n3)) = ∑ j ∈ range J, w j * (tf N dual (2 * p1) (2 * p2) i3 (n1 + m1) (n2 + m2) (n3 + m3) * (tf (B j) powers (2 * p1) (2 * p2) i3 n1 n2 n3 * tf (B j) powers (2 * p1) (2 * p2) i3 m1 m2 m3)) -/ exact sum_congr rfl fun _ _ => by ring
  simp only [S3, sub_mul, sum_sub_distrib, ← mul_sum _ _ (2 : ℝ)] at e ⊢; /-> ⊢ ∑ x ∈ range (d' + 1), ∑ n2 ∈ range (d' + 1 - x), ∑ x_1 ∈ range (d' + 1), ∑ x_2 ∈ range (d' + 1 - x_1), c x x_1 * G (d' - n2 - x) n2 x (d' - x_2 - x_1) x_2 x_1 = ∑ x ∈ range (d' + 1), ∑ n2 ∈ range (d' + 1 - x), ∑ x_1 ∈ range (d' + 1), ∑ x_2 ∈ range (d' + 1 - x_1), G (d' - n2 - x) n2 x (d' - x_2 - x_1) x_2 x_1 -/ linarith only [e]
end

open Numerics (sideDeg formDeg columns)
def cachedN (k : ℕ) : F6 := fun a b c d e f =>
  let l := Numerics.least a b c d e f
  let q := Numerics.start (formDeg k - 6 * l) + (Numerics.place a b c d e f - Numerics.start (formDeg k - 6 * l))
  if q < Numerics.start (formDeg k + 1 - 6 * l) then Numerics.trim (at6 (Numerics.weighted k) fun i => Numerics.slot q i + l)
    ((∏ i ∈ range 6, ((Numerics.slot q i + l).factorial : ℝ)) * 2 ^ Numerics.size 16) else 0
def sideN (k x j : ℕ) : F6 := fun a b c d e f => Numerics.side k x j (Numerics.idx a b c d e f)
def wx (k t : ℕ) (e : Fin 6) : ℕ := Numerics.wexp k t e
def weigh (M : V6 → ℝ) (k : ℕ) (m : V6) : ℝ := ∑ t ∈ range (Numerics.wterms k), Numerics.wcoef k t * ∑ s, M (m ∘ pm s + wx k t)
lemma weighted_eq (k m) : at6 (Numerics.weighted k) m = weigh (at6 Numerics.moment) k m := by
  have p (e : Fin 6) : m e = at6 Numerics.pick m e := by fin_cases e <;> rfl
  rw [at6, Numerics.weighted, weigh]; refine sum_congr rfl fun t _ => ?_
  --> t : ℕ;  x✝ : t ∈ range (Numerics.wterms k)  ⊢ (long)
  rw [sum_range (n := 24)]; refine congrArg _ (sum_congr rfl fun s _ => ?_)
  --> s : Fin 24;  x✝ : s ∈ univ  ⊢ (long)
  rw [show m ∘ pm s = fun e => at6 Numerics.pick m (pm s e) from funext fun e => p _]; rfl
lemma cached_eq (F : Facts) {k} (hk : formDeg k ≤ Numerics.top) {m} (h : m ∈ AT (formDeg k)) : at6 (cachedN k) m = weigh (at6 Numerics.moment) k m := by
  rw [mem_AT] at h
  --> h : ∑ e, m e = formDeg k
  obtain ⟨-, a, -, s, hs⟩ := locate F m (h ▸ hk); rw [h] at a; rw [Fin.sum_univ_six] at h
  --> h : m 0 + m 1 + m 2 + m 3 + m 4 + m 5 = formDeg k
  --> a : Numerics.start (formDeg k - 6 * at6 Numerics.least m) ≤ at6 Numerics.place m;  s : Fin 24
  --> hs : m = slotOf m ∘ pm s
  have b := (ite_one (found F m (by omega))).2.2.2.1
  --> b : Numerics.place (m 0) (m 1) (m 2) (m 3) (m 4) (m 5) < Numerics.start (m 0 + m 1 + m 2 + m 3 + m 4 + m 5 + 1 - 6 * Numerics.least (m 0) (m 1) (m 2) (m 3) (m 4) (m 5))
  rw [h] at b; simp only [at6] at a
  --> a : Numerics.start (formDeg k - 6 * Numerics.least (m 0) (m 1) (m 2) (m 3) (m 4) (m 5)) ≤ Numerics.place (m 0) (m 1) (m 2) (m 3) (m 4) (m 5)
  --> b : … < Numerics.start (formDeg k + 1 - …)
  rw [at6]; simp only [cachedN, Nat.add_sub_cancel' a, if_pos b, Numerics.trim, add_sub_cancel_right]
  --> ⊢ (at6 (Numerics.weighted k) fun i => Numerics.slot (Numerics.place (m 0) (m 1) (m 2) (m 3) (m 4) (m 5)) ↑i + Numerics.least (m 0) (m 1) (m 2) (m 3) (m 4) (m 5)) = weigh (at6 Numerics.moment) k m
  refine (weighted_eq k (slotOf m)).trans ?_
  --> ⊢ weigh (at6 Numerics.moment) k (slotOf m) = weigh (at6 Numerics.moment) k m
  conv_rhs => rw [hs]
  --> ⊢ weigh (at6 Numerics.moment) k (slotOf m) = weigh (at6 Numerics.moment) k (slotOf m ∘ pm s)
  exact sum_congr rfl fun t _ => congrArg _ (sum_group (fun m => at6 Numerics.moment (m + wx k t)) _ s).symm
theorem form_eq (F : Facts) (k) : Numerics.form k = ∑ j ∈ range (columns k), Numerics.scale k j * ∑ m ∈ AT (sideDeg 0), ∑ m' ∈ AT (sideDeg k),
    weigh (at6 Numerics.moment) k (m + m') * (Numerics.side k 0 j (ix m) * Numerics.side k k j (ix m')) := by
  obtain ⟨d1, d2, -⟩ := fact% F 20
  --> d1 : Numerics.deg < 42;  d2 : formDeg 0 + Numerics.wdeg 0 ≤ Numerics.top
  have d3 : sideDeg 0 = Numerics.deg + 6 := rfl
  have d4 : sideDeg k ≤ Numerics.deg + 6 := by unfold sideDeg; /-> ⊢ (if k = 0 then Numerics.deg + 6 else Numerics.deg) ≤ Numerics.deg + 6 -/ split_ifs <;> omega
  have d5 : half = Numerics.deg + 7 := rfl
  have hk : formDeg k ≤ Numerics.top := by unfold formDeg at *; /-> d2 : sideDeg 0 + sideDeg 0 + Numerics.wdeg 0 ≤ Numerics.top  ⊢ sideDeg 0 + sideDeg k ≤ Numerics.top -/ omega
  have sy (x j) : Sym (sideDeg x) (sideN k x j) := fun m hm s => congrArg (Numerics.side k x j) (by
    --> x j : ℕ;  m : V6;  hm : m ∈ AT (sideDeg x);  s : Fin 24
    --> ⊢ Numerics.idx ((m ∘ pm s) 0) ((m ∘ pm s) 1) ((m ∘ pm s) 2) ((m ∘ pm s) 3) ((m ∘ pm s) 4) ((m ∘ pm s) 5) = Numerics.idx (m 0) (m 1) (m 2) (m 3) (m 4) (m 5)
    unfold sideDeg at hm; split_ifs at hm; /-> h✝ : x = 0;  hm : m ∈ AT (Numerics.deg + 6) -/ exacts [(good F 3 (by omega) m hm).2.2 s, (good F 0 (by omega) m hm).2.2 s])
  have T := toom (sideDeg 0) (sideDeg k) (columns k) (cachedN k) (sideN k 0) (sideN k k) (Numerics.scale k) F (by omega) (fun m hm s => by
    --> m : V6;  hm : m ∈ AT (sideDeg 0 + sideDeg k);  s : Fin 24
    --> ⊢ at6 (cachedN k) (m ∘ pm s) = at6 (cachedN k) m
    rw [cached_eq F hk hm, cached_eq F hk (by rwa [mem_AT, sum_comp_pm, ← mem_AT])]
    --> ⊢ weigh (at6 Numerics.moment) k (m ∘ pm s) = weigh (at6 Numerics.moment) k m
    exact sum_congr rfl fun t _ => congrArg _ (sum_group (fun m => at6 Numerics.moment (m + wx k t)) _ s)) (sy 0) (sy k)
  --> T : ∑ j ∈ range (columns k), Numerics.scale k j * ∑ m ∈ AT (sideDeg 0), ∑ m' ∈ AT (sideDeg k), at6 (cachedN k) (m + m') * (at6 (sideN k 0 j) m * at6 (sideN k k j) m') = ∑ a ∈ range half, ∑ b ∈ range half, ∑ i ∈ range (2 * half), ↑(if a ≤ b ∧ b ≤ i / 2 then Numerics.copies a b (i / 2) else 0) * Pt (sideDeg 0) (sideDeg k) (columns k) (cachedN k) (sideN k 0) (sideN k k) (Numerics.scale k) (2 * a) (2 * b) i
  refine Eq.trans ?_ (T.symm.trans (sum_congr rfl fun j _ => congrArg _ (sum_congr rfl fun m h => sum_congr rfl fun m' h' => ?_))); swap
  --> j : ℕ;  x✝ : j ∈ range (columns k);  m : V6;  h : m ∈ AT (sideDeg 0);  m' : V6
  --> h' : m' ∈ AT (sideDeg k)
  --> ⊢ at6 (cachedN k) (m + m') * (at6 (sideN k 0 j) m * at6 (sideN k k j) m') = …
  · rw [cached_eq F hk (by rw [mem_AT] at *; simp only [Pi.add_apply, sum_add_distrib, h, h', formDeg])]; /-> ⊢ … * (at6 (sideN k 0 j) m * at6 (sideN k k j) m') = weigh (at6 Numerics.moment) k (m + m') * … -/ rfl
  --> ⊢ Numerics.form k = ∑ a ∈ range half, ∑ b ∈ range half, ∑ i ∈ range (2 * half), ↑(if a ≤ b ∧ b ≤ i / 2 then Numerics.copies a b (i / 2) else 0) * Pt (sideDeg 0) (sideDeg k) (columns k) (cachedN k) (sideN k 0) (sideN k k) (Numerics.scale k) (2 * a) (2 * b) i
  let g (p1 : ℕ) : ℝ := if 6 * p1 ≤ formDeg k then ∑ p2 ∈ range half, if p1 ≤ p2 ∧ 2 * (p1 + p2 + p2) ≤ formDeg k then ∑ i3 ∈ range (2 * half),
    if p2 ≤ i3 / 2 ∧ 2 * (p1 + p2 + i3 / 2) ≤ formDeg k then (Numerics.copies p1 p2 (i3 / 2) : ℝ) *
      pointN (sideDeg 0) (sideDeg k) (columns k) (cachedN k) (sideN k 0) (sideN k k) (Numerics.scale k) k p1 p2 i3 else 0 else 0 else 0
  have d6 : formDeg k = sideDeg 0 + sideDeg k := rfl
  have cut {n} (h : formDeg k / 6 + 1 ≤ n) : ∑ p ∈ range (formDeg k / 6 + 1), g p = ∑ p ∈ range n, g p :=
    sum_subset (range_subset_range.2 h) fun p _ h => if_neg (by rw [mem_range] at h; /-> n : ℕ;  h✝ : formDeg k / 6 + 1 ≤ n;  p : ℕ;  x✝ : p ∈ range n;  h : ¬p < formDeg k / 6 + 1  ⊢ ¬6 * p ≤ formDeg k -/ omega)
  clear T
  calc _ = ∑ i ∈ range 4, ∑ l ∈ range 4, g (4 * i + l) := rfl
    _ = ∑ p ∈ range 16, g p := by clear_value g; simp [sum_range_succ, add_assoc]
    _ = ∑ p ∈ range half, g p := (cut (by omega)).symm.trans (cut (by omega))
    _ = _ := sum_congr rfl fun p1 _ => ?_
  --> p1 : ℕ;  x✝ : p1 ∈ range half
  --> ⊢ g p1 = ∑ b ∈ range half, ∑ i ∈ range (2 * half), ↑(if p1 ≤ b ∧ b ≤ i / 2 then Numerics.copies p1 b (i / 2) else 0) * Pt (sideDeg 0) (sideDeg k) (columns k) (cachedN k) (sideN k 0) (sideN k k) (Numerics.scale k) (2 * p1) (2 * b) i
  have is (p : Prop) [Decidable p] (s : Finset ℕ) (f : ℕ → ℝ) : (if p then ∑ i ∈ s, f i else 0) = ∑ i ∈ s, if p then f i else 0 := by split_ifs <;> simp
  simp only [g, is, ← ite_and]; refine sum_congr rfl fun p2 _ => sum_congr rfl fun i3 _ => ?_
  --> p2 : ℕ;  x✝¹ : p2 ∈ range half;  i3 : ℕ;  x✝ : i3 ∈ range (2 * half)  ⊢ (long)
  by_cases le : p1 ≤ p2 ∧ p2 ≤ i3 / 2; swap; /-> le : ¬(p1 ≤ p2 ∧ p2 ≤ i3 / 2)  ⊢ (long) -/ · rw [if_neg le, if_neg (by omega)]; /-> ⊢ 0 = ↑0 * Pt (sideDeg 0) (sideDeg k) (columns k) (cachedN k) (sideN k 0) (sideN k k) (Numerics.scale k) (2 * p1) (2 * p2) i3 -/ simp
  --> le : p1 ≤ p2 ∧ p2 ≤ i3 / 2  ⊢ (long)
  rw [pointN_eq _ _ _ _ _ _ _ F (by omega) _ _ _ _ le fun h => by subst h; /-> d4 : sideDeg 0 ≤ Numerics.deg + 6;  hk : formDeg 0 ≤ Numerics.top;  sy : ∀ (x j : ℕ), Sym (sideDeg x) (sideN 0 x j);  d6 : formDeg 0 = sideDeg 0 + sideDeg 0;  cut : ∀ {n : ℕ}, formDeg 0 / 6 + 1 ≤ n → ∑ p ∈ range (formDeg 0 / 6 + 1), g p = ∑ p ∈ range n, g p  ⊢ sideDeg 0 = sideDeg 0 ∧ sideN 0 0 = sideN 0 0 -/ exact ⟨rfl, rfl⟩]
  by_cases h : 2 * (p1 + p2 + i3 / 2) ≤ formDeg k
  --> h : 2 * (p1 + p2 + i3 / 2) ≤ formDeg k  ⊢ (long)
  · split_ifs <;> first | omega | simp
  --> h : ¬2 * (p1 + p2 + i3 / 2) ≤ formDeg k  ⊢ (long)
  · rw [Pt_zero _ _ _ _ _ _ _ (by omega)]; /-> ⊢ (if 6 * p1 ≤ formDeg k ∧ (p1 ≤ p2 ∧ 2 * (p1 + p2 + p2) ≤ formDeg k) ∧ p2 ≤ i3 / 2 ∧ 2 * (p1 + p2 + i3 / 2) ≤ formDeg k then ↑(Numerics.copies p1 p2 (i3 / 2)) * 0 else 0) = ↑(if p1 ≤ p2 ∧ p2 ≤ i3 / 2 then Numerics.copies p1 p2 (i3 / 2) else 0) * 0 -/ simp
end WD
end

/-! The polynomial weight is above the true one. -/
noncomputable section
open Finset
namespace WD
open Numerics (wterms wdeg wcoef wexp node nodes blend corner cone coneDeg expo)
def Wf (k : ℕ) (r : Fin 6 → ℝ) : ℝ := ∑ t ∈ range (wterms k), wcoef k t * ∑ s, rp (fun e => wexp k t e) (r ∘ pm s)
lemma wexp_sum (F : Facts) {k t} (hk : k < 2) (ht : t ∈ range (wterms k)) : ∑ e : Fin 6, wexp k t e = wdeg k :=
  (sum_range _).symm.trans ((fact% F 9) k hk t (mem_range.1 ht))
lemma Wf_one (F : Facts) (r) : Wf 1 r = 48 * cayley r := by
  obtain ⟨a, -, c0, c1, c2, h⟩ := fact% F 10
  --> a : wterms 1 = 3;  c0 : wcoef 1 0 = 6;  c1 : wcoef 1 1 = -2;  c2 : wcoef 1 2 = -3
  --> h : ∀ e < 6, wexp 1 0 e = Numerics.digit 220200 e ∧ wexp 1 1 e = Numerics.digit 220002 e ∧ wexp 1 2 e = Numerics.digit 400200 e
  simp only [Wf, a, sum_range_succ, sum_range_zero, zero_add, c0, c1, c2, h _ (Fin.is_lt _), cayley, mul_sum, ← sum_add_distrib]
  --> ⊢ ∑ x, (6 * rp (fun e => Numerics.digit 220200 ↑e) (r ∘ pm x) + -2 * rp (fun e => Numerics.digit 220002 ↑e) (r ∘ pm x) + -3 * rp (fun e => Numerics.digit 400200 ↑e) (r ∘ pm x)) = ∑ i, 48 * (r (pm i 0) ^ 2 * r (pm i 1) ^ 2 * r (pm i 3) ^ 2 / 8 - r (pm i 0) ^ 2 * r (pm i 1) ^ 2 * r (pm i 5) ^ 2 / 24 - (r (pm i 0) ^ 2) ^ 2 * r (pm i 3) ^ 2 / 16)
  refine sum_congr rfl fun s _ => ?_
  --> s : Fin 24;  x✝ : s ∈ univ
  --> ⊢ 6 * rp (fun e => Numerics.digit 220200 ↑e) (r ∘ pm s) + -2 * rp (fun e => Numerics.digit 220002 ↑e) (r ∘ pm s) + -3 * rp (fun e => Numerics.digit 400200 ↑e) (r ∘ pm s) = 48 * (r (pm s 0) ^ 2 * r (pm s 1) ^ 2 * r (pm s 3) ^ 2 / 8 - r (pm s 0) ^ 2 * r (pm s 1) ^ 2 * r (pm s 5) ^ 2 / 24 - (r (pm s 0) ^ 2) ^ 2 * r (pm s 3) ^ 2 / 16)
  simp [rp, Fin.prod_univ_six, Numerics.digit]; /-> ⊢ 6 * (r (pm s 0) ^ 2 * r (pm s 1) ^ 2 * r (pm s 3) ^ 2) + -(2 * (r (pm s 0) ^ 2 * r (pm s 1) ^ 2 * r (pm s 5) ^ 2)) + -(3 * (r (pm s 0) ^ 4 * r (pm s 3) ^ 2)) = … -/ ring
def omit2 (i : Fin 6) : V6 := fun e => if e = i then 0 else 2
def e5 (r : Fin 6 → ℝ) : ℝ := ∑ i, rp (omit2 i) r
lemma e5_pm (r s) : e5 (r ∘ pm s) = e5 r := Fintype.sum_bijective _ (pm_bij s) _ _ fun i => by
  --> ⊢ rp (omit2 i) (r ∘ pm s) = rp (omit2 (pm s i)) r
  rw [← rp_pm _ r s]; congr 1; ext e; /-> e : Fin 6  ⊢ omit2 i e = (omit2 (pm s i) ∘ pm s) e -/ simp [omit2, (pm_bij s).1.eq_iff]
lemma e5_eq {r} (h : Pos r) : e5 r = (∏ e, r e) ^ 2 * ∑ e, (r e)⁻¹ ^ 2 := by
  rw [e5, mul_sum]; refine sum_congr rfl fun i _ => ?_
  --> i : Fin 6;  x✝ : i ∈ univ  ⊢ rp (omit2 i) r = (∏ e, r e) ^ 2 * (r i)⁻¹ ^ 2
  rw [inv_pow, eq_mul_inv_iff_mul_eq₀ (pow_pos (h i) 2).ne']; /-> ⊢ rp (omit2 i) r * r i ^ 2 = (∏ e, r e) ^ 2 -/ fin_cases i <;> simp [rp, omit2, Fin.prod_univ_six] <;> ring
def Tp (r : Fin 6 → ℝ) : ℝ := Wf 0 r * e5 r - Wf 1 r * ((∏ e, r e) * sm r ^ (wdeg 0 - 2))
def rk (m : V6) : ℕ := Numerics.rank (m 0) (m 1) (m 2) (m 3) (m 4)
lemma rk_spec (F : Facts) {m} (h : m ∈ AT coneDeg) : rk m < Numerics.size 10 ∧ ∀ e : Fin 6, expo (rk m) e = m e := by
  rw [mem_AT, Fin.sum_univ_six] at h
  --> h : m 0 + m 1 + m 2 + m 3 + m 4 + m 5 = coneDeg
  obtain ⟨a, e0, e1, e2, e3, e4, e5⟩ := (fact% F 11) (m 0) (by omega) (m 1) (by omega) (m 2) (by omega) (m 3) (by omega) (m 4) (by omega)
  --> a : Numerics.rank (m 0) (m 1) (m 2) (m 3) (m 4) < Numerics.size 10
  --> e0 : expo (Numerics.rank (m 0) (m 1) (m 2) (m 3) (m 4)) 0 = m 0
  --> e1 : expo (Numerics.rank (m 0) (m 1) (m 2) (m 3) (m 4)) 1 = m 1
  --> e2 : expo (Numerics.rank (m 0) (m 1) (m 2) (m 3) (m 4)) 2 = m 2
  --> e3 : expo (Numerics.rank (m 0) (m 1) (m 2) (m 3) (m 4)) 3 = m 3
  --> e4 : expo (Numerics.rank (m 0) (m 1) (m 2) (m 3) (m 4)) 4 = m 4
  --> e5 : expo (Numerics.rank (m 0) (m 1) (m 2) (m 3) (m 4)) 5 = coneDeg - m 0 - m 1 - m 2 - m 3 - m 4
  exact ⟨a, fun e => by fin_cases e; /-> ⊢ expo (rk m) ↑((fun i => i) ⟨0, ⋯⟩) = m ((fun i => i) ⟨0, ⋯⟩) -/ exacts [e0, e1, e2, e3, e4, e5.trans (by simp; /-> ⊢ coneDeg - m 0 - m 1 - m 2 - m 3 - m 4 = m 5 -/ omega)]⟩
lemma orthant_eq (F : Facts) (r) : ep coneDeg (fun m => Numerics.orthant (rk m)) r = Tp r := by
  have key (k) (C : ℕ → V6 → ℝ) (f : (Fin 6 → ℝ) → ℝ) (hf : ∀ s, f (r ∘ pm s) = f r) (h : ∀ t ∈ range (wterms k), ∀ r, rp (fun e => wexp k t e) r * f r = ep coneDeg (C t) r) :
      Wf k r * f r = ep coneDeg (fun m => ∑ t ∈ range (wterms k), wcoef k t * ∑ s, C t (m ∘ pm s)) r := by
    simp only [ep, Wf, sum_mul, mul_assoc]; rw [sum_comm]; refine sum_congr rfl fun t ht => ?_
    --> t : ℕ;  ht : t ∈ range (wterms k)
    --> ⊢ wcoef k t * ∑ i, rp (fun e => wexp k t ↑e) (r ∘ pm i) * f r = ∑ x ∈ AT coneDeg, wcoef k t * ∑ i, C t (x ∘ pm i) * rp x r
    rw [← mul_sum, sum_comm]; congr 1; /-> ⊢ ∑ i, rp (fun e => wexp k t ↑e) (r ∘ pm i) * f r = ∑ y, ∑ x ∈ AT coneDeg, C t (x ∘ pm y) * rp x r -/ exact sum_congr rfl fun s _ => by rw [← hf s, h t ht, ep_pm, ep]
  rw [Tp, key 0 (fun t m => ∑ i, if m = (fun e : Fin 6 => wexp 0 t e) + omit2 i then 1 else 0) e5 (e5_pm r) fun t ht r => ?_,
    key 1 (fun t m => if ∀ e : Fin 6, wexp 1 t e + 1 ≤ m e then ((wdeg 0 - 2).factorial : ℝ) / ∏ e, ((m e - (wexp 1 t e + 1)).factorial : ℝ) else 0)
      (fun r => (∏ e, r e) * sm r ^ (wdeg 0 - 2)) (fun s => by rw [sm_pm, prod_comp_pm]) fun t ht r => ?_]
  --> ⊢ … = ep coneDeg (fun m => ∑ t ∈ range (wterms 0), wcoef 0 t * ∑ s, ∑ i, if m ∘ pm s = (fun e => wexp 0 t ↑e) + omit2 i then 1 else 0) r - ep coneDeg (fun m => ∑ t ∈ range (wterms 1), wcoef 1 t * ∑ s, if ∀ (e : Fin 6), wexp 1 t ↑e + 1 ≤ (m ∘ pm s) e then ↑(wdeg 0 - 2).factorial / ∏ e, ↑((m ∘ pm s) e - (wexp 1 t ↑e + 1)).factorial else 0) r
  · simp only [ep, ← sum_sub_distrib (s := AT _), ← sub_mul]; refine sum_congr rfl fun m hm => ?_
    --> m : V6;  hm : m ∈ AT coneDeg
    --> ⊢ Numerics.orthant (rk m) * rp m r = ((∑ t ∈ range (wterms 0), …) - …) * rp m r
    have e (s : Fin 24) (e : Fin 6) : expo (rk m) (Numerics.perm s e) = m (pm s e) := (rk_spec F hm).2 (pm s e)
    simp only [Numerics.orthant, sum_range (n := 24), sum_range (n := 6), prod_range (n := 6), e]
    --> ⊢ ((∑ x ∈ range (wterms 0), wcoef 0 x * ∑ x_1, ∑ x_2, if (∏ x_3, if m (pm x_1 x_3) = wexp 0 x ↑x_3 + if ↑x_3 = ↑x_2 then 0 else 2 then 1 else 0) ≠ 0 then 1 else 0) - ∑ x ∈ range (wterms 1), wcoef 1 x * ∑ x_1, if ∑ x_2, (wexp 1 x ↑x_2 + 1 - m (pm x_1 x_2)) = 0 then ↑(wdeg 0 - 2).factorial / ∏ x_2, ↑(m (pm x_1 x_2) - (wexp 1 x ↑x_2 + 1)).factorial else 0) * rp m r = …
    congr 2 <;> refine sum_congr rfl fun t _ => congrArg _ (sum_congr rfl fun s _ => ?_)
    --> t : ℕ;  x✝¹ : t ∈ range (wterms 0);  s : Fin 24;  x✝ : s ∈ univ
    --> ⊢ (∑ x, if (∏ x_1, if m (pm s x_1) = wexp 0 t ↑x_1 + if ↑x_1 = ↑x then 0 else 2 then 1 else 0) ≠ 0 then 1 else 0) = …
    · exact sum_congr rfl fun i _ => if_congr (by simp [prod_eq_zero_iff, funext_iff, omit2, Fin.val_inj]) rfl rfl
    --> t : ℕ;  x✝¹ : t ∈ range (wterms 1);  s : Fin 24;  x✝ : s ∈ univ
    --> ⊢ (if ∑ x, (wexp 1 t ↑x + 1 - m (pm s x)) = 0 then ↑(wdeg 0 - 2).factorial / ∏ x, ↑(m (pm s x) - (wexp 1 t ↑x + 1)).factorial else 0) = …
    · exact if_congr (by simp [Nat.sub_eq_zero_iff_le]) rfl rfl
  --> key : ∀ (k : ℕ) (C : ℕ → V6 → ℝ) (f : (Fin 6 → ℝ) → ℝ), (∀ (s : Fin 24), f (r✝ ∘ pm s) = f r✝) → … → Wf k r✝ * f r✝ = ep coneDeg … r✝
  --> t : ℕ;  ht : t ∈ range (wterms 1)
  --> ⊢ rp (fun e => wexp 1 t ↑e) r * ((∏ e, r e) * sm r ^ (wdeg 0 - 2)) = ep coneDeg (fun m => if ∀ (e : Fin 6), wexp 1 t ↑e + 1 ≤ m e then ↑(wdeg 0 - 2).factorial / ∏ e, ↑(m e - (wexp 1 t ↑e + 1)).factorial else 0) r
  · refine Eq.trans ?_ (ep_shift (d := wdeg 0 - 2) (fun e => wexp 1 t e + 1) 0 (by
        --> ⊢ ∑ e, (wexp 1 t ↑e + 1) + (wdeg 0 - 2) = coneDeg + ∑ e, 0 e
        have := (fact% F 20).2.2.1; simp [sum_add_distrib, wexp_sum F one_lt_two ht, (fact% F 10).2.1, coneDeg]; /-> this : 2 ≤ wdeg 0  ⊢ 12 + (wdeg 0 - 2) = wdeg 0 + 10 -/ omega)
      (fun m => ((wdeg 0 - 2).factorial : ℝ) / ∏ e, ((m e).factorial : ℝ)) (by simp) r)
    --> ⊢ … = ∑ m ∈ AT (wdeg 0 - 2), (↑(wdeg 0 - 2).factorial / ∏ e, ↑(m e).factorial) * rp (m - 0 + fun e => wexp 1 t ↑e + 1) r
    rw [← mul_assoc, sm, sum_pow_eq_sum_piAntidiag, mul_sum]; refine sum_congr (by ext; simp [mem_AT]) fun m hm => ?_
    --> m : Fin 6 → ℕ;  hm : m ∈ AT (wdeg 0 - 2)
    --> ⊢ (rp (fun e => wexp 1 t ↑e) r * ∏ e, r e) * (↑(Nat.multinomial univ m) * ∏ i, r i ^ m i) = …
    rw [← mem_AT.1 hm, ← Nat.multinomial_spec, rp_add, tsub_zero]; push_cast; simp only [rp, pow_succ, prod_mul_distrib]; /-> ⊢ ((∏ x, r x ^ wexp 1 t ↑x) * ∏ e, r e) * … = ((∏ i, ↑(m i).factorial) * ↑(Nat.multinomial univ m) / ∏ e, ↑(m e).factorial) * ((∏ e, r e ^ m e) * ((∏ x, r x ^ wexp 1 t ↑x) * ∏ e, r e)) -/ field_simp
  --> key : ∀ (k : ℕ) (C : ℕ → V6 → ℝ) (f : (Fin 6 → ℝ) → ℝ), (∀ (s : Fin 24), f (r✝ ∘ pm s) = f r✝) → … → Wf k r✝ * f r✝ = ep coneDeg … r✝
  --> t : ℕ;  ht : t ∈ range (wterms 0)
  --> ⊢ rp (fun e => wexp 0 t ↑e) r * e5 r = ep coneDeg (fun m => ∑ i, if m = (fun e => wexp 0 t ↑e) + omit2 i then 1 else 0) r
  · simp only [ep, e5, sum_mul, mul_sum]; rw [sum_comm]; refine sum_congr rfl fun i _ => ?_
    --> i : Fin 6;  x✝ : i ∈ univ
    --> ⊢ rp (fun e => wexp 0 t ↑e) r * rp (omit2 i) r = ∑ x ∈ AT coneDeg, (if x = (fun e => wexp 0 t ↑e) + omit2 i then 1 else 0) * rp x r
    simp only [ite_mul, zero_mul, one_mul, sum_ite_eq']
    --> ⊢ … = if (fun e => wexp 0 t ↑e) + omit2 i ∈ AT coneDeg then rp ((fun e => wexp 0 t ↑e) + omit2 i) r else 0
    rw [if_pos (by simp [mem_AT, sum_add_distrib, wexp_sum F two_pos ht, coneDeg, (by decide : ∀ i, ∑ e, omit2 i e = 10)]), rp_add]
lemma ep_blend (d C) {i j : Fin 6} (h : i ≠ j) (a b : ℝ) (z : Fin 6 → ℝ) : ep d C (fun e => if e = i then a * z i else if e = j then z j + b * z i else z e) =
    ep d (fun m => ∑ t ∈ range (m i + 1), C (fun e => m e - (if e = i then t else 0) + if e = j then t else 0) * (a ^ (m i - t) * b ^ t * (m j + t).choose t)) z := by
  have h' := h.symm
  --> h' : j ≠ i
  have sp (m z) : rp m z = z i ^ m i * z j ^ m j * ∏ e ∈ (univ.erase i).erase j, z e ^ m e := by
    rw [rp, ← mul_prod_erase _ _ (mem_univ i), ← mul_prod_erase _ _ (mem_erase.2 ⟨h', mem_univ j⟩), mul_assoc]
  let mv (i j : Fin 6) (x : Σ _ : V6, ℕ) : Σ _ : V6, ℕ := ⟨fun e => x.1 e - (if e = i then x.2 else 0) + if e = j then x.2 else 0, x.2⟩
  have ok (i j) (x) (hx : x ∈ (AT d).sigma fun m => range (m i + 1)) : (mv i j x ∈ (AT d).sigma fun m => range (m j + 1)) ∧ mv j i (mv i j x) = x := by
    obtain ⟨m, t⟩ := x; simp only [mem_sigma, mem_range, mem_AT, mv] at hx ⊢
    --> m : V6;  t : ℕ;  hx : ∑ e, m e = d ∧ t < m i + 1
    --> ⊢ (∑ e, ((m e - if e = i then t else 0) + if e = j then t else 0) = d ∧ t < ((m j - if j = i then t else 0) + if True then t else 0) + 1) ∧ ⟨fun e => (((m e - if e = i then t else 0) + if e = j then t else 0) - if e = j then t else 0) + if e = i then t else 0, t⟩ = ⟨m, t⟩
    have le (e) : (if e = i then t else 0) ≤ m e := by split_ifs with h; subst h; omega; /-> h : ¬e = i  ⊢ 0 ≤ m e -/ omega
    refine ⟨⟨?_, by simp⟩, by simp [le]⟩
    --> ⊢ ∑ e, ((m e - if e = i then t else 0) + if e = j then t else 0) = d
    rw [← hx.1, ← sum_congr rfl fun e _ => Nat.sub_add_cancel (le e)]; /-> ⊢ … = ∑ e, ((m e - if e = i then t else 0) + if e = i then t else 0) -/ simp [sum_add_distrib]
  simp only [ep, sp, if_neg h', if_true, add_comm (z j), add_pow, mul_sum, sum_mul, sum_sigma']; symm
  refine sum_nbij' (mv i j) (mv j i) (fun x h => (ok _ _ x h).1) (fun x h => (ok _ _ x h).1) (fun x h => (ok _ _ x h).2) (fun x h => (ok _ _ x h).2) fun ⟨m, t⟩ hx => ?_
  --> x✝ : (_ : V6) × ℕ;  m : V6;  t : ℕ;  hx : ⟨m, t⟩ ∈ (AT d).sigma fun a => range (a i + 1)  ⊢ (long)
  obtain ⟨k, hk⟩ : ∃ k, m i = t + k := Nat.exists_eq_add_of_le (mem_range_succ_iff.1 (mem_sigma.1 hx).2)
  simp only [← mul_assoc]; congr 1
  --> ⊢ … * a ^ (m i - t) * b ^ t * ↑((m j + t).choose t) * z i ^ m i * z j ^ m j = C (mv i j ⟨m, t⟩).fst * (a * z i) ^ (mv i j ⟨m, t⟩).fst i * (b * z i) ^ (mv i j ⟨m, t⟩).snd * z j ^ ((mv i j ⟨m, t⟩).fst j - (mv i j ⟨m, t⟩).snd) * ↑(((mv i j ⟨m, t⟩).fst j).choose (mv i j ⟨m, t⟩).snd)
  · simp [mv, h, h', hk]; /-> ⊢ … * a ^ k * b ^ t * ↑((m j + t).choose t) * z i ^ (t + k) * z j ^ m j = (C fun e => (m e - if e = i then t else 0) + if e = j then t else 0) * (a * z i) ^ k * (b * z i) ^ t * z j ^ m j * ↑((m j + t).choose t) -/ ring
  --> ⊢ ∏ x ∈ (univ.erase i).erase j, z x ^ m x = ∏ e ∈ (univ.erase i).erase j, (if e = i then a * z i else if e = j then b * z i + z j else z e) ^ (mv i j ⟨m, t⟩).fst e
  · exact prod_congr rfl fun e he => by simp only [mem_erase] at he; /-> e : Fin 6;  he : e ≠ j ∧ e ≠ i ∧ e ∈ univ  ⊢ z e ^ m e = (if e = i then a * z i else if e = j then b * z i + z j else z e) ^ (mv i j ⟨m, t⟩).fst e -/ simp [mv, he]
def pt (n : ℕ) (z : Fin 6 → ℝ) (e : Fin 6) : ℝ := ∑ i : Fin 6, z i * corner n i e
lemma pt_child {n} (h : node n 0 < n) {i j : Fin 6} (hi : node n 1 = i) (hj : node n 2 = j) (ij : i ≠ j) (z) :
    pt n z = pt (node n 0) fun e => if e = i then blend (node n 3) 0 * z i else if e = j then z j + blend (node n 3) 1 * z i else z e := by
  ext e
  --> e : Fin 6  ⊢ pt n z e = pt (node n 0) (fun e => …) e
  have sp (f : Fin 6 → ℝ) : ∑ e, f e = f i + f j + ∑ e ∈ (univ.erase i).erase j, f e := by
    rw [← add_sum_erase _ _ (mem_univ i), ← add_sum_erase _ _ (mem_erase.2 ⟨ij.symm, mem_univ j⟩), add_assoc]
  simp only [pt, corner.eq_def n, if_pos h, hi, hj, Fin.val_inj, sp]; congr 1
  · simp [ij.symm]; /-> ⊢ z i * (blend (node n 3) 0 * corner (node n 0) ↑i ↑e + blend (node n 3) 1 * corner (node n 0) ↑j ↑e) + z j * corner (node n 0) ↑j ↑e = blend (node n 3) 0 * z i * corner (node n 0) ↑i ↑e + (z j + blend (node n 3) 1 * z i) * corner (node n 0) ↑j ↑e -/ ring
  --> ⊢ (∑ e_1 ∈ (univ.erase i).erase j, z e_1 * if e_1 = i then blend (node n 3) 0 * corner (node n 0) ↑e_1 ↑e + blend (node n 3) 1 * corner (node n 0) ↑j ↑e else corner (node n 0) ↑e_1 ↑e) = ∑ e_1 ∈ (univ.erase i).erase j, (if e_1 = i then blend (node n 3) 0 * z i else if e_1 = j then z j + blend (node n 3) 1 * z i else z e_1) * corner (node n 0) ↑e_1 ↑e
  · exact sum_congr rfl fun e he => by simp only [mem_erase] at he; /-> he : e ≠ j ∧ e ≠ i ∧ e ∈ univ  ⊢ (z e * if e = i then blend (node n 3) 0 * corner (node n 0) ↑e ↑e✝ + blend (node n 3) 1 * corner (node n 0) ↑j ↑e✝ else corner (node n 0) ↑e ↑e✝) = (if e = i then blend (node n 3) 0 * z i else if e = j then z j + blend (node n 3) 1 * z i else z e) * corner (node n 0) ↑e ↑e✝ -/ simp [he]
lemma node_ij (F : Facts) {n} (h : n < nodes) : ∃ i j : Fin 6, node n 1 = i ∧ node n 2 = j ∧ i ≠ j := by
  obtain ⟨a, b, c⟩ := (fact% F 12).2.2 n h; /-> a : node n 1 < 6;  b : node n 2 < 6;  c : node n 1 ≠ node n 2 -/ exact ⟨⟨_, a⟩, ⟨_, b⟩, rfl, rfl, Fin.ne_of_val_ne c⟩
lemma cone_leaf (n q) : cone n q = Numerics.leaf n q := by
  have e (f : ℕ → ℝ) (m k) : ∑ u ∈ range k, ∑ t ∈ range (min 7 (m + 1 - 7 * u)), f (7 * u + t) = ∑ t ∈ range (min (7 * k) (m + 1)), f t := by
    induction k with
    --> ⊢ ∑ u ∈ range 0, ∑ t ∈ range (min 7 (m + 1 - 7 * u)), f (7 * u + t) = ∑ t ∈ range (min (7 * 0) (m + 1)), f t
    | zero => simp
    | succ k ih =>
      --> ih : ∑ u ∈ range k, ∑ t ∈ range (min 7 (m + 1 - 7 * u)), f (7 * u + t) = ∑ t ∈ range (min (7 * k) (m + 1)), f t
      --> ⊢ ∑ u ∈ range (k + 1), … = ∑ t ∈ range (min (7 * (k + 1)) (m + 1)), f t
      rw [sum_range_succ, ih]; rcases le_total (7 * k) (m + 1) with h | h
      --> h : 7 * k ≤ m + 1
      --> ⊢ ∑ t ∈ range (min (7 * k) (m + 1)), f t + ∑ t ∈ range (min 7 (m + 1 - 7 * k)), f (7 * k + t) = …
      · rw [min_eq_left h, ← sum_range_add]; congr 2; /-> ⊢ 7 * k + min 7 (m + 1 - 7 * k) = min (7 * (k + 1)) (m + 1) -/ omega
      --> h : m + 1 ≤ 7 * k
      --> ⊢ ∑ t ∈ range (min (7 * k) (m + 1)), f t + ∑ t ∈ range (min 7 (m + 1 - 7 * k)), f (7 * k + t) = …
      · rw [min_eq_right h, min_eq_right (show m + 1 ≤ 7 * (k + 1) by omega), Nat.sub_eq_zero_of_le h]; /-> ⊢ ∑ t ∈ range (m + 1), f t + ∑ t ∈ range (min 7 0), f (7 * k + t) = ∑ t ∈ range (m + 1), f t -/ simp
  rw [cone.eq_def, Numerics.leaf]; refine if_congr .rfl ?_ rfl
  --> ⊢ ∑ u ∈ range (expo q (node n 1) / 7 + 1), ∑ t ∈ range (min 7 (expo q (node n 1) + 1 - 7 * u)), cone (node n 0) (Numerics.move (node n 1) (node n 2) q (7 * u + t)) * Numerics.binomial (node n 3) (expo q (node n 1)) (expo q (node n 2)) (7 * u + t) = ∑ t ∈ range (expo q (node n 1) + 1), cone (node n 0) (Numerics.move (node n 1) (node n 2) q t) * Numerics.binomial (node n 3) (expo q (node n 1)) (expo q (node n 2)) t
  rw [e fun t => cone (node n 0) (Numerics.move (node n 1) (node n 2) q t) * Numerics.binomial (node n 3) (expo q (node n 1)) (expo q (node n 2)) t, min_eq_right (by omega)]
lemma cone_eq (F : Facts) (n) (hn : n < nodes) (z) : ep coneDeg (fun m => cone n (rk m)) z = Tp (pt n z) := by
  induction n using Nat.strong_induction_on generalizing z with | _ n ih => ?_
  --> ih : ∀ m < n, m < nodes → ∀ (z : Fin 6 → ℝ), ep coneDeg (fun m_1 => cone m (rk m_1)) z = Tp (pt m z)
  by_cases h : node n 0 < n; swap
  --> h : ¬node n 0 < n
  · simp only [cone_leaf n, Numerics.leaf, if_neg h, orthant_eq F]; congr 1; ext e; /-> e : Fin 6  ⊢ z e = pt n z e -/ simp [pt, corner.eq_def n, h, Fin.val_inj]
  --> h : node n 0 < n
  obtain ⟨i, j, hi, hj, ij⟩ := node_ij F hn
  --> i j : Fin 6;  hi : node n 1 = ↑i;  hj : node n 2 = ↑j;  ij : i ≠ j
  rw [pt_child h hi hj ij, ← ih _ h (by omega), ep_blend _ _ ij]; refine sum_congr rfl fun m hm => ?_
  --> m : V6;  hm : m ∈ AT coneDeg
  --> ⊢ (fun m => cone n (rk m)) m * rp m z = (fun m => ∑ t ∈ range (m i + 1), cone (node n 0) (rk fun e => (m e - if e = i then t else 0) + if e = j then t else 0) * (blend (node n 3) 0 ^ (m i - t) * blend (node n 3) 1 ^ t * ↑((m j + t).choose t))) m * rp m z
  have e := (rk_spec F hm).2
  --> e : ∀ (e : Fin 6), expo (rk m) ↑e = m e
  simp only [cone_leaf n, Numerics.leaf, if_pos h, hi, hj, e]; congr 1; refine sum_congr rfl fun t ht => ?_
  --> t : ℕ;  ht : t ∈ range (m i + 1)
  --> ⊢ cone (node n 0) (Numerics.move (↑i) (↑j) (rk m) t) * Numerics.binomial (node n 3) (m i) (m j) t = …
  rw [Numerics.move, e, if_pos (mem_range_succ_iff.1 ht)]; congr 2
  --> ⊢ Numerics.rank (Numerics.moved (↑i) (↑j) (rk m) t 0) (Numerics.moved (↑i) (↑j) (rk m) t 1) (Numerics.moved (↑i) (↑j) (rk m) t 2) (Numerics.moved (↑i) (↑j) (rk m) t 3) (Numerics.moved (↑i) (↑j) (rk m) t 4) = rk …
  exact congrArg rk (show (fun k : Fin 6 => Numerics.moved i j (rk m) t k) = _ by simp only [Numerics.moved, e, Fin.val_inj])
lemma cone_pos (F : Facts) (n) (hn : n < nodes) (h : node n 4 ≠ 0) (z : Fin 6 → ℝ) (hz : ∀ e, 0 ≤ z e) : 0 ≤ Tp (pt n z) := by
  obtain ⟨k, hk⟩ : ∃ k, nodes ≤ n + k := ⟨nodes, by omega⟩
  induction k generalizing n z with | zero => omega | succ k ih => ?_
  --> ih : ∀ n < nodes, node n 4 ≠ 0 → ∀ (z : Fin 6 → ℝ), (∀ (e : Fin 6), 0 ≤ z e) → nodes ≤ n + k → 0 ≤ Tp (pt n z)
  --> hk : nodes ≤ n + (k + 1)
  rcases ((fact% F 13) n hn).resolve_left h with ⟨-, p⟩ | ⟨a, b, c⟩
  --> p : ∀ q < Numerics.size 10, 0 ≤ Numerics.leaf n q
  · rw [← cone_eq F n hn]; /-> ⊢ 0 ≤ ep coneDeg (fun m => cone n (rk m)) z -/ exact sum_nonneg fun m hm => mul_nonneg ((p _ (rk_spec F hm).1).trans (cone_leaf _ _).ge) (prod_nonneg fun e _ => pow_nonneg (hz e) _)
  --> a : node (node n 5) 1 = node (node n 6) 2;  b : node (node n 5) 2 = node (node n 6) 1
  --> c : ∀ i < 2, n < node n (5 + i) ∧ node n (5 + i) < nodes ∧ node (node n (5 + i)) 0 = n ∧ node (node n (5 + i)) 3 = 0 ∧ node (node n (5 + i)) 4 ≠ 0
  have side (l) (hl : l < 2) {i j : Fin 6} (hi : node (node n (5 + l)) 1 = i) (hj : node (node n (5 + l)) 2 = j) (ij : i ≠ j) (le : z i ≤ z j) : 0 ≤ Tp (pt n z) := by
    obtain ⟨c1, c2, c3, c4, c5⟩ := c l hl
    --> c1 : n < node n (5 + l);  c2 : node n (5 + l) < nodes;  c3 : node (node n (5 + l)) 0 = n
    --> c4 : node (node n (5 + l)) 3 = 0;  c5 : node (node n (5 + l)) 4 ≠ 0
    have := ih _ c2 c5 (fun e => if e = i then 2 * z i else if e = j then z j - z i else z e) (fun e => by split_ifs <;> linarith [hz i, hz e]) (by omega)
    --> this : 0 ≤ Tp (pt (node n (5 + l)) fun e => if e = i then 2 * z i else if e = j then z j - z i else z e)
    rw [pt_child (by omega) hi hj ij, c3, c4, (fact% F 12).1, (fact% F 12).2.1] at this
    --> this : 0 ≤ Tp (pt n fun e => if e = i then 1 / 2 * if i = i then 2 * z i else if i = j then z j - z i else z i else if e = j then (if j = i then 2 * z i else if j = j then z j - z i else z j) + 1 / 2 * if i = i then 2 * z i else if i = j then z j - z i else z i else …)
    refine this.trans (congrArg (fun z => Tp (pt n z)) (funext fun e => ?_)).le
    --> e : Fin 6
    --> ⊢ (if e = i then 1 / 2 * if i = i then 2 * z i else if i = j then z j - z i else z i else if e = j then (if j = i then 2 * z i else if j = j then z j - z i else z j) + 1 / 2 * if i = i then 2 * z i else if i = j then z j - z i else z i else if e = i then 2 * z i else if e = j then z j - z i else z e) = z e
    by_cases e1 : e = i; simp [e1]; /-> e1 : ¬e = i -/ by_cases e2 : e = j <;> simp [e1, e2, ij.symm]
  obtain ⟨i, j, hi, hj, ij⟩ := node_ij F (c 0 two_pos).2.1
  --> i j : Fin 6;  hi : node (node n (5 + 0)) 1 = ↑i;  hj : node (node n (5 + 0)) 2 = ↑j;  ij : i ≠ j
  exact (le_total (z i) (z j)).elim (side 0 two_pos hi hj ij) (side 1 one_lt_two (b ▸ hj) (a ▸ hi) ij.symm)
theorem majorant (F : Facts) (x) : 0 ≤ Tp (rr x) := by
  let P (r : Fin 6 → ℝ) := (∃ y, r = rr y) ∧ Tp r = Tp (rr x)
  have hP (s) : P (rr x ∘ pm s) := ⟨pm_ind (P := fun f => ∀ x, ∃ y, rr x ∘ f = rr y) (fun x => ⟨x, rfl⟩) (fun j f h x => by
      --> s : Fin 24;  j : Fin 3;  f : Fin 6 → Fin 6;  h : ∀ (x : X9), ∃ y, rr x ∘ f = rr y
      --> ⊢ ∃ y, rr x ∘ sg j ∘ f = rr y
      obtain ⟨y, hy⟩ := h (tr j x); exact ⟨y, hy ▸ funext fun e => (ed_tr ..).symm⟩) s x,
    by simp only [Tp, Wf, sum_group (rp _), sm_pm, prod_comp_pm, e5_pm]⟩
  -- Sort the particles by their total distances to the others.
  let φ (r : Fin 6 → ℝ) := 5 * r 0 + 4 * r 1 + 3 * r 2 + r 3 + 2 * r 4 + 3 * r 5
  obtain ⟨s, hs⟩ := Finite.exists_max fun s => φ (rr x ∘ pm s)
  --> s : Fin 24;  hs : ∀ (x_1 : Fin 24), φ (rr x ∘ pm x_1) ≤ φ (rr x ∘ pm s)
  have mx (j) : φ ((rr x ∘ pm s) ∘ sg j) ≤ φ (rr x ∘ pm s) := by
    obtain ⟨t, ht⟩ := (by decide : ∀ j, ∃ s, ∀ e, sg j e = pm s e) j
    --> t : Fin 24;  ht : ∀ (e : Fin 6), sg j e = pm t e
    obtain ⟨u, hu⟩ := pm_mul s t
    --> u : Fin 24;  hu : pm u = pm s ∘ pm t
    rw [funext ht, Function.comp_assoc, ← hu]; /-> ⊢ φ (rr x ∘ pm u) ≤ φ (rr x ∘ pm s) -/ exact hs u
  obtain ⟨⟨y, hy⟩, e⟩ := hP s; obtain ⟨L, hL⟩ := exists_y
  --> e : Tp (rr x ∘ pm s) = Tp (rr x);  y : X9;  hy : rr x ∘ pm s = rr y;  L : X9 ≃L[ℝ] X9
  --> hL : ∀ (x : X9), ry (L x) = rr x
  rw [← e]; generalize rr x ∘ pm s = r at hy mx
  --> r : Fin 6 → ℝ;  hy : r = rr y;  mx : ∀ (j : Fin 3), φ (r ∘ sg j) ≤ φ r  ⊢ 0 ≤ Tp r
  have m0 := mx 0; have m1 := mx 1; have m2 := mx 2
  --> m0 : φ (r ∘ sg 0) ≤ φ r;  m1 : φ (r ∘ sg 1) ≤ φ r;  m2 : φ (r ∘ sg 2) ≤ φ r
  simp only [φ, Function.comp, sg, Matrix.cons_val] at m0 m1 m2
  --> m0 : 5 * r 0 + 4 * r 5 + 3 * r 4 + r 3 + 2 * r 2 + 3 * r 1 ≤ 5 * r 0 + 4 * r 1 + 3 * r 2 + r 3 + 2 * r 4 + 3 * r 5
  --> m1 : 5 * r 0 + 4 * r 2 + 3 * r 1 + r 3 + 2 * r 5 + 3 * r 4 ≤ 5 * r 0 + 4 * r 1 + 3 * r 2 + r 3 + 2 * r 4 + 3 * r 5
  --> m2 : 5 * r 1 + 4 * r 0 + 3 * r 2 + r 4 + 2 * r 3 + 3 * r 5 ≤ 5 * r 0 + 4 * r 1 + 3 * r 2 + r 3 + 2 * r 4 + 3 * r 5
  obtain ⟨t0, t1, t2⟩ : r 0 ≤ r 2 + r 4 ∧ r 1 ≤ r 2 + r 3 ∧ r 5 ≤ r 4 + r 3 := by
    rw [hy, ← hL]; refine ⟨norm_le_norm_add_norm_sub' _ _, norm_le_norm_add_norm_sub' _ _, ?_⟩
    --> ⊢ ry (L y) 5 ≤ ry (L y) 4 + ry (L y) 3
    simpa [dist_eq_norm, ry] using dist_triangle_right (L y).1 (L y).2.1 (L y).2.2
  have use (c) (hc : c < 3) (a b d : ℝ) (h : 0 ≤ a ∧ 0 ≤ b ∧ 0 ≤ d) (e : ∀ e : Fin 6, r e = ∑ i : Fin 6,
      ![(r 1 + r 2 - r 4 - r 5) / 8, (r 0 + r 4 - r 1 - r 3) / 4, (r 1 + r 5 - r 2 - r 4) / 2, a / 4 * 2, b / 4, d / 4] i * Numerics.digit (Numerics.ray c i) e) : 0 ≤ Tp r := by
    obtain ⟨h1, h2, h3⟩ := (fact% F 14) c hc
    --> h1 : Numerics.size (12 + c) < nodes;  h2 : node (Numerics.size (12 + c)) 4 ≠ 0
    --> h3 : ∀ i < 6, ∀ e < 6, corner (Numerics.size (12 + c)) i e = ↑(Numerics.digit (Numerics.ray c i) e)
    simp only [← h3 _ (Fin.is_lt _) _ (Fin.is_lt _)] at e
    --> e : ∀ (e : Fin 6), r e = ∑ x, … x * corner (Numerics.size (12 + c)) ↑x ↑e
    refine (cone_pos F _ h1 h2 _ fun i => ?_).trans (congrArg Tp (funext e)).ge
    --> i : Fin 6
    --> ⊢ 0 ≤ ![(r 1 + r 2 - r 4 - r 5) / 8, (r 0 + r 4 - r 1 - r 3) / 4, (r 1 + r 5 - r 2 - r 4) / 2, a / 4 * 2, b / 4, d / 4] i
    fin_cases i <;> simp only [Fin.zero_eta, Fin.mk_one, Fin.reduceFinMk, Matrix.cons_val] <;> linarith only [m0, m1, m2, h]
  clear hs hP mx hy e hL
  obtain h | h | h : (r 1 + r 4 ≤ r 0 + r 3 ∧ r 2 + r 5 ≤ r 0 + r 3) ∨ (r 0 + r 3 ≤ r 1 + r 4 ∧ r 2 + r 5 ≤ r 1 + r 4) ∨ (r 0 + r 3 ≤ r 2 + r 5 ∧ r 1 + r 4 ≤ r 2 + r 5) := by
    clear use; grind
  on_goal 1 => refine use 0 (by omega) (r 2 + r 4 - r 0) (r 0 + r 3 - r 1 - r 4) (r 0 + r 3 - r 2 - r 5) (by and_intros <;> linarith only [t0, h]) ?_
  on_goal 2 => refine use 1 (by omega) (r 2 + r 3 - r 1) (r 1 + r 4 - r 0 - r 3) (r 1 + r 4 - r 2 - r 5) (by and_intros <;> linarith only [t1, h]) ?_
  on_goal 3 => refine use 2 (by omega) (r 4 + r 3 - r 5) (r 2 + r 5 - r 0 - r 3) (r 2 + r 5 - r 1 - r 4) (by and_intros <;> linarith only [t2, h]) ?_
  --> ⊢ ∀ (e : Fin 6), r e = ∑ i, ![(r 1 + r 2 - r 4 - r 5) / 8, (r 0 + r 4 - r 1 - r 3) / 4, (r 1 + r 5 - r 2 - r 4) / 2, (r 2 + r 4 - r 0) / 4 * 2, (r 0 + r 3 - r 1 - r 4) / 4, (r 0 + r 3 - r 2 - r 5) / 4] i * ↑(Numerics.digit (Numerics.ray 0 ↑i) ↑e)
  all_goals intro e; fin_cases e <;> simp [Fin.sum_univ_six, Numerics.digit, Numerics.ray] <;> ring
end WD
end

/-! The two bounds. -/
noncomputable section
open Finset MeasureTheory
namespace WD
open Numerics (wterms wdeg wcoef deg shapes radials profile trial charge shift noise sideDeg formDeg)
lemma weigh_close (F : Facts) {k} (hk : k < 2) {m : V6} (h : ∑ e, m e + wdeg k ≤ Numerics.top) : |weigh Mo k m - weigh (at6 Numerics.moment) k m| ≤ noise k := by
  simp only [weigh, ← sum_sub_distrib, ← mul_sub, noise]; rw [mul_comm 24, mul_assoc, sum_mul]
  --> ⊢ |∑ x ∈ range (wterms k), wcoef k x * ∑ x_1, (Mo (m ∘ pm x_1 + wx k x) - at6 Numerics.moment (m ∘ pm x_1 + wx k x))| ≤ ∑ i ∈ range (wterms k), |wcoef k i| * (24 * (2 * Numerics.tol Numerics.top (Numerics.top / 6)))
  refine (abs_sum_le_sum_abs _ _).trans (sum_le_sum fun t ht => ?_)
  --> t : ℕ;  ht : t ∈ range (wterms k)
  --> ⊢ |wcoef k t * ∑ x, (Mo (m ∘ pm x + wx k t) - at6 Numerics.moment (m ∘ pm x + wx k t))| ≤ |wcoef k t| * …
  rw [abs_mul]; gcongr
  --> ⊢ |…| ≤ 24 * …
  refine (abs_sum_le_sum_abs _ _).trans ((sum_le_sum fun s _ => moments_close F _ ?_).trans ?_)
  --> s : Fin 24;  x✝ : s ∈ univ  ⊢ ∑ e, (m ∘ pm s + wx k t) e ≤ Numerics.top
  · simpa only [Pi.add_apply, sum_add_distrib, sum_comp_pm, wx, wexp_sum F hk ht] using h
  --> ⊢ ∑ i, Numerics.tol Numerics.top (Numerics.top / 6) ≤ 24 * (2 * Numerics.tol Numerics.top (Numerics.top / 6))
  · simp; /-> ⊢ Numerics.tol Numerics.top (Numerics.top / 6) ≤ 2 * Numerics.tol Numerics.top (Numerics.top / 6) -/ linarith [tol_pos Numerics.top (Numerics.top / 6)]
def BW (k d d' : ℕ) (C C' : V6 → ℝ) : ℝ := ∑ m ∈ AT d, ∑ m' ∈ AT d', weigh Mo k (m + m') * (C m * C' m')
lemma BW_left (k d d' C') (s : Finset ℕ) (c : ℕ → ℝ) (C : ℕ → V6 → ℝ) : BW k d d' (fun m => ∑ i ∈ s, c i * C i m) C' = ∑ i ∈ s, c i * BW k d d' (C i) C' := by
  simp only [BW, sum_mul, mul_sum, sum_comm (s := AT _) (t := s)]; /-> ⊢ ∑ y ∈ s, ∑ x ∈ AT d, ∑ x_1 ∈ AT d', weigh Mo k (x + x_1) * (c y * C y x * C' x_1) = ∑ i ∈ s, ∑ x ∈ AT d, ∑ i_1 ∈ AT d', c i * (weigh Mo k (x + i_1) * (C i x * C' i_1)) -/ exact sum_congr rfl fun _ _ => sum_congr rfl fun _ _ => sum_congr rfl fun _ _ => by ring
lemma BW_right (k d d' C') (s : Finset ℕ) (c : ℕ → ℝ) (C : ℕ → V6 → ℝ) : BW k d d' C' (fun m => ∑ i ∈ s, c i * C i m) = ∑ i ∈ s, c i * BW k d d' C' (C i) := by
  simp only [BW, sum_mul, mul_sum, sum_comm (s := AT _) (t := s)]; /-> ⊢ ∑ y ∈ s, ∑ x ∈ AT d, ∑ x_1 ∈ AT d', weigh Mo k (x + x_1) * (C' x * (c y * C y x_1)) = ∑ i ∈ s, ∑ x ∈ AT d, ∑ i_1 ∈ AT d', c i * (weigh Mo k (x + i_1) * (C' x * C i i_1)) -/ exact sum_congr rfl fun _ _ => sum_congr rfl fun _ _ => sum_congr rfl fun _ _ => by ring
lemma fam_int (F : Facts) {k} (hk : k < 2) (h d d' : ℕ) {ι κ : Type} (I : Finset ι) (J : Finset κ) (c C e c' C' e') :
    HI (fun r => Wf k r * sm r ^ h / sm r ^ wdeg k * (Real.exp (-sm r) / ∏ e, r e) * (fam d I c C e r * fam d' J c' C' e' r))
      ((∑ i ∈ I, ∑ j ∈ J, c i * c' j * (h + e i + e' j + 2).factorial * BW k d d' (C i) (C' j)) / (d + d' + wdeg k + 2).factorial) := by
  have one (m : V6) (hm : ∑ e, m e = d + d') (n : ℕ) : HI (fun r => Wf k r * (rp m r * sm r ^ n / sm r ^ (d + d' + wdeg k) * (Real.exp (-sm r) / ∏ e, r e)))
      (weigh Mo k m * ((n + 2).factorial / (d + d' + wdeg k + 2).factorial)) := by
    have s (t) (ht : t ∈ range (wterms k)) (s) : ∑ e, (m ∘ pm s + wx k t) e = d + d' + wdeg k := by simp only [Pi.add_apply, sum_add_distrib, sum_comp_pm, wx, wexp_sum F hk (t := t) ht, hm]
    refine (HI.sum (range (wterms k)) fun t _ => (HI.sum univ fun s _ => (radial_moment (m ∘ pm s + wx k t) n).pm s).smul (wcoef k t)).congr (fun r _ => ?_) ?_
    --> r : Fin 6 → ℝ;  x✝ : Pos r
    --> ⊢ ∑ i ∈ range (wterms k), wcoef k i * ∑ i_1, mon (m ∘ pm i_1 + wx k i) (r ∘ pm i_1) * (∑ e, (r ∘ pm i_1) e) ^ n / (∑ e, (r ∘ pm i_1) e) ^ ∑ e, (m ∘ pm i_1 + wx k i) e = …
    all_goals simp only [Wf, weigh, sum_mul, mul_assoc]; refine sum_congr rfl fun t ht => congrArg _ (sum_congr rfl fun u _ => ?_); rw [s t ht]
    --> t : ℕ;  ht : t ∈ range (wterms k);  u : Fin 24;  x✝ : u ∈ univ
    --> ⊢ mon (m ∘ pm u + wx k t) (r ∘ pm u) * (∑ e, (r ∘ pm u) e) ^ n / (∑ e, (r ∘ pm u) e) ^ (d + d' + wdeg k) = rp (fun e => Numerics.wexp k t ↑e) (r ∘ pm u) * …
    · rw [mon_eq, rp_add, rp_pm, sum_comp_pm, prod_comp_pm]; unfold sm wx; /-> ⊢ rp m r * … * (Real.exp (-∑ e, r e) / ∏ e, r e) * (∑ e, r e) ^ n / (∑ e, r e) ^ (d + d' + wdeg k) = rp (fun e => Numerics.wexp k t ↑e) (r ∘ pm u) * (rp m r * (∑ e, r e) ^ n / (∑ e, r e) ^ (d + d' + wdeg k) * (Real.exp (-∑ e, r e) / ∏ e, r e)) -/ ring
    --> t : ℕ;  ht : t ∈ range (wterms k);  u : Fin 24;  x✝ : u ∈ univ
    --> ⊢ Mo (m ∘ pm u + wx k t) * ↑(n + 2).factorial / ↑(d + d' + wdeg k + 2).factorial = Mo (m ∘ pm u + wx k t) * (↑(n + 2).factorial / ↑(d + d' + wdeg k + 2).factorial)
    · ring
  refine (HI.sum I fun i _ => HI.sum J fun j _ => HI.sum (AT d) fun m hm => HI.sum (AT d') fun m' hm' =>
    (one (m + m') (by simp [sum_add_distrib, mem_AT.1 hm, mem_AT.1 hm']) (h + e i + e' j)).smul (c i * c' j * C i m * C' j m')).congr (fun r _ => ?_) ?_
  --> r : Fin 6 → ℝ;  x✝ : Pos r
  --> ⊢ ∑ i ∈ I, ∑ i_1 ∈ J, ∑ i_2 ∈ AT d, ∑ i_3 ∈ AT d', c i * c' i_1 * C i i_2 * C' i_1 i_3 * (Wf k r * (rp (i_2 + i_3) r * sm r ^ (h + e i + e' i_1) / sm r ^ (d + d' + wdeg k) * (Real.exp (-sm r) / ∏ e, r e))) = …
  · rw [fam, fam, sum_mul_sum, mul_sum]; refine sum_congr rfl fun i _ => ?_; rw [mul_sum]; refine sum_congr rfl fun j _ => ?_
    --> i : ι;  x✝¹ : i ∈ I;  j : κ;  x✝ : j ∈ J
    --> ⊢ ∑ i_1 ∈ AT d, ∑ i_2 ∈ AT d', c i * c' j * C i i_1 * C' j i_2 * (Wf k r * (rp (i_1 + i_2) r * sm r ^ (h + e i + e' j) / sm r ^ (d + d' + wdeg k) * (Real.exp (-sm r) / ∏ e, r e))) = … * (c i * (ep d (C i) r * sm r ^ e i / sm r ^ d) * (c' j * (ep d' (C' j) r * sm r ^ e' j / sm r ^ d')))
    rw [ep]; simp only [sum_mul, sum_div, mul_sum]; refine sum_congr rfl fun m _ => ?_
    --> m : V6;  x✝ : m ∈ AT d
    --> ⊢ ∑ i_1 ∈ AT d', c i * c' j * C i m * C' j i_1 * (Wf k r * (rp (m + i_1) r * sm r ^ (h + e i + e' j) / sm r ^ (d + d' + wdeg k) * (Real.exp (-sm r) / ∏ e, r e))) = … * (c i * (C i m * rp m r * sm r ^ e i / sm r ^ d) * …)
    rw [ep]; simp only [sum_mul, sum_div, mul_sum]; refine sum_congr rfl fun m' _ => ?_
    --> m' : V6;  x✝ : m' ∈ AT d'
    --> ⊢ c i * c' j * C i m * C' j m' * (Wf k r * (rp (m + m') r * sm r ^ (h + e i + e' j) / sm r ^ (d + d' + wdeg k) * (Real.exp (-sm r) / ∏ e, r e))) = … * (… * (c' j * (C' j m' * rp m' r * sm r ^ e' j / sm r ^ d')))
    rw [rp_add]; /-> ⊢ c i * c' j * C i m * C' j m' * (Wf k r * (rp m r * rp m' r * sm r ^ (h + e i + e' j) / sm r ^ (d + d' + wdeg k) * (Real.exp (-sm r) / ∏ e, r e))) = … -/ ring
  --> ⊢ ∑ i ∈ I, ∑ i_1 ∈ J, ∑ i_2 ∈ AT d, ∑ i_3 ∈ AT d', c i * c' i_1 * C i i_2 * C' i_1 i_3 * (weigh Mo k (i_2 + i_3) * (↑(h + e i + e' i_1 + 2).factorial / ↑(d + d' + wdeg k + 2).factorial)) = … / ↑(d + d' + wdeg k + 2).factorial
  · simp only [BW, sum_div, mul_sum]; iterate 4 refine sum_congr rfl fun _ _ => ?_
    --> x✝⁷ : ι;  x✝⁶ : x✝⁷ ∈ I;  x✝⁵ : κ;  x✝⁴ : x✝⁵ ∈ J;  x✝³ : V6;  x✝² : x✝³ ∈ AT d;  x✝¹ : V6
    --> x✝ : x✝¹ ∈ AT d'
    --> ⊢ c x✝⁷ * c' x✝⁵ * C x✝⁷ x✝³ * C' x✝⁵ x✝¹ * (weigh Mo k (x✝³ + x✝¹) * (↑(h + e x✝⁷ + e' x✝⁵ + 2).factorial / ↑(d + d' + wdeg k + 2).factorial)) = c x✝⁷ * c' x✝⁵ * ↑(h + e x✝⁷ + e' x✝⁵ + 2).factorial * (weigh Mo k (x✝³ + x✝¹) * (C x✝⁷ x✝³ * C' x✝⁵ x✝¹)) / ↑(d + d' + wdeg k + 2).factorial
    ring
lemma form_close (F : Facts) {k} (hk : k < 2) (ht : formDeg k + wdeg k ≤ Numerics.top) : |∑ j ∈ range (Numerics.columns k), Numerics.scale k j *
    BW k (sideDeg 0) (sideDeg k) (fun m => Numerics.side k 0 j (ix m)) (fun m => Numerics.side k k j (ix m)) - Numerics.form k| ≤ Numerics.formError k := by
  have l1 (x) (T : ℕ → ℝ) : ∑ m ∈ AT (sideDeg x), |T (ix m)| ≤ ((sideDeg x + 1 : ℕ) : ℝ) ^ 6 * ∑ p ∈ range (Numerics.orbits (sideDeg x)), |T p| := by
    have g : Good (sideDeg x) := by unfold sideDeg; split_ifs; /-> h✝ : x = 0  ⊢ Good (deg + 6) -/ exacts [good F 3 (by omega), good F 0 (by omega)]
    refine (sum_le_card_nsmul _ _ _ fun m hm => single_le_sum (fun p _ => abs_nonneg (T p)) (mem_range.2 (g m hm).1)).trans ?_
    --> ⊢ #(AT (sideDeg x)) • ∑ x ∈ range (Numerics.orbits (sideDeg x)), |T x| ≤ …
    rw [nsmul_eq_mul]; gcongr; norm_cast
    --> ⊢ #(AT (sideDeg x)) ≤ (sideDeg x + 1) ^ 6
    refine (card_le_card (t := Fintype.piFinset fun _ => range (sideDeg x + 1)) fun m hm => Fintype.mem_piFinset.2 fun e => ?_).trans (by simp)
    --> m : Fin 6 → ℕ;  hm : m ∈ AT (sideDeg x);  e : Fin 6  ⊢ m e ∈ range (sideDeg x + 1)
    rw [mem_range_succ_iff, ← mem_AT.1 hm]; /-> ⊢ m e ≤ ∑ e, m e -/ exact single_le_sum (fun _ _ => Nat.zero_le _) (mem_univ e)
  simp only [form_eq F, BW, ← sum_sub_distrib, ← mul_sub, ← sub_mul]
  --> ⊢ |∑ x ∈ range (Numerics.columns k), Numerics.scale k x * ∑ x_1 ∈ AT (sideDeg 0), ∑ x_2 ∈ AT (sideDeg k), (weigh Mo k (x_1 + x_2) - weigh (at6 Numerics.moment) k (x_1 + x_2)) * (Numerics.side k 0 x (ix x_1) * Numerics.side k k x (ix x_2))| ≤ Numerics.formError k
  refine (abs_sum_le_sum_abs _ _).trans (sum_le_sum fun j _ => ?_)
  --> j : ℕ;  x✝ : j ∈ range (Numerics.columns k)
  --> ⊢ |Numerics.scale k j * ∑ x ∈ AT (sideDeg 0), ∑ x_1 ∈ AT (sideDeg k), (weigh Mo k (x + x_1) - weigh (at6 Numerics.moment) k (x + x_1)) * (Numerics.side k 0 j (ix x) * Numerics.side k k j (ix x_1))| ≤ |Numerics.scale k j| * (noise k * (↑(sideDeg 0 + 1) ^ 6 * ∑ p ∈ range (Numerics.orbits (sideDeg 0)), |Numerics.side k 0 j p|) * (↑(sideDeg k + 1) ^ 6 * ∑ p ∈ range (Numerics.orbits (sideDeg k)), |Numerics.side k k j p|))
  rw [abs_mul]; refine mul_le_mul_of_nonneg_left ?_ (abs_nonneg _)
  --> ⊢ |∑ x ∈ AT (sideDeg 0), ∑ x_1 ∈ AT (sideDeg k), (weigh Mo k (x + x_1) - weigh (at6 Numerics.moment) k (x + x_1)) * (Numerics.side k 0 j (ix x) * Numerics.side k k j (ix x_1))| ≤ noise k * (↑(sideDeg 0 + 1) ^ 6 * ∑ p ∈ range (Numerics.orbits (sideDeg 0)), |Numerics.side k 0 j p|) * (↑(sideDeg k + 1) ^ 6 * ∑ p ∈ range (Numerics.orbits (sideDeg k)), |Numerics.side k k j p|)
  have n0 : 0 ≤ noise k := by have := tol_pos Numerics.top (Numerics.top / 6); unfold noise; /-> this : 0 < Numerics.tol Numerics.top (Numerics.top / 6)  ⊢ 0 ≤ (24 * ∑ t ∈ range (wterms k), |wcoef k t|) * (2 * Numerics.tol Numerics.top (Numerics.top / 6)) -/ positivity
  refine le_trans ?_ (mul_le_mul (mul_le_mul_of_nonneg_left (l1 0 _) n0) (l1 k _) (by positivity) (by positivity))
  --> ⊢ … ≤ (noise k * ∑ m ∈ AT (sideDeg 0), |Numerics.side k 0 j (ix m)|) * ∑ m ∈ AT (sideDeg k), |Numerics.side k k j (ix m)|
  rw [mul_sum (AT (sideDeg 0)), sum_mul_sum]
  --> ⊢ … ≤ ∑ i ∈ AT (sideDeg 0), ∑ j_1 ∈ AT (sideDeg k), noise k * |Numerics.side k 0 j (ix i)| * |Numerics.side k k j (ix j_1)|
  refine norm_sum_le_of_le (E := ℝ) _ fun m h => norm_sum_le_of_le _ fun m' h' => ?_
  --> m : V6;  h : m ∈ AT (sideDeg 0);  m' : V6;  h' : m' ∈ AT (sideDeg k)
  --> ⊢ ‖(weigh Mo k (m + m') - weigh (at6 Numerics.moment) k (m + m')) * (Numerics.side k 0 j (ix m) * Numerics.side k k j (ix m'))‖ ≤ noise k * |Numerics.side k 0 j (ix m)| * |Numerics.side k k j (ix m')|
  rw [mul_assoc]; /-> ⊢ … ≤ noise k * (|Numerics.side k 0 j (ix m)| * |Numerics.side k k j (ix m')|) -/ exact norm_mul_le_of_le (weigh_close F hk (by simpa [sum_add_distrib, mem_AT.1 h, mem_AT.1 h', formDeg] using ht)) (norm_mul_le _ _)

def GG := fam 0 (range radials) (profile shapes) (fun _ _ => 1) fun j => j
def GP := fam 6 (range radials) (profile shapes) (fun _ m => if m = 1 then 1 else 0) fun j => j
lemma GP_eq (r) : GP r = GG r * ((∏ e, r e) / sm r ^ 6) := by
  simp only [GP, GG, fam, sum_mul (range _)]; refine sum_congr rfl fun j _ => ?_
  --> j : ℕ;  x✝ : j ∈ range radials
  --> ⊢ profile shapes j * (ep 6 (fun m => if m = 1 then 1 else 0) r * sm r ^ j / sm r ^ 6) = profile shapes j * (ep 0 (fun x => 1) r * sm r ^ j / sm r ^ 0) * ((∏ e, r e) / sm r ^ 6)
  rw [ep, ep, AT.eq_def 0, Nat.antidiagonalTuple_zero_right]; simp [mem_AT, rp]; /-> ⊢ profile shapes j * ((∏ x, r x) * sm r ^ j / sm r ^ 6) = profile shapes j * sm r ^ j * ((∏ x, r x) / sm r ^ 6) -/ ring

set_option maxHeartbeats 1000000 in
/-- The three integrals of the trial function, up to a common positive factor. -/
theorem integrals (F : Facts) (top : formDeg 1 + wdeg 1 ≤ Numerics.top) : ∃ c > 0, MemLp (fun x => lift RR x / hw x) 2 volume ∧
    ∫ x, lift RR x / hw x * (lift RR x / hw x) ≤ c * (Numerics.variance + Numerics.error0) ∧
    |(∫ x, lift RR x * lift FF x) - c * Numerics.excess| ≤ c * Numerics.error1 ∧ c * Numerics.norm ≤ ∫ x, lift FF x * lift FF x := by
  obtain ⟨c, hc, T⟩ : ∃ c > 0, ∀ {G v}, HI G v → Integrable (fun x => G (rr x) / 48) ∧ ∫ x, G (rr x) / 48 = c * v := by
    obtain ⟨L, hL⟩ := exists_y; obtain ⟨c, hc, cv⟩ := change_vars volume volume L
    --> L : X9 ≃L[ℝ] X9;  hL : ∀ (x : X9), ry (L x) = rr x;  c : ℝ;  hc : 0 < c
    --> cv : ∀ (f : X9 → ℝ), ∫ (x : X9), f (L x) = c * ∫ (y : X9), f y ∧ (Integrable f volume → Integrable (fun x => f (L x)) volume)
    refine ⟨c * area ^ 3 / 48, by have := area_pos; positivity, fun {G v} h => ?_⟩
    --> G : (Fin 6 → ℝ) → ℝ;  v : ℝ;  h : HI G v
    --> ⊢ Integrable (fun x => G (rr x) / 48) volume ∧ ∫ (x : X9), G (rr x) / 48 = c * area ^ 3 / 48 * v
    simp only [← hL]; /-> ⊢ Integrable (fun x => G (ry (L x)) / 48) volume ∧ ∫ (x : X9), G (ry (L x)) / 48 = c * area ^ 3 / 48 * v -/ exact ⟨((cv _).2 h.1).div_const _, by rw [integral_div, (cv fun y => G (ry y)).1, h.2]; /-> ⊢ c * (area ^ 3 * v) / 48 = c * area ^ 3 / 48 * v -/ ring⟩
  have ll (A B x) : lift A x * lift B x = Wf 1 (rr x) * Real.exp (-sm (rr x)) * (A (rr x) * B (rr x)) / 48 := by
    rw [Wf_one F, ← dt_sq, show -sm (rr x) = -(1 / 2) * sm (rr x) + -(1 / 2) * sm (rr x) by ring, Real.exp_add, lift, lift]; /-> ⊢ dt x * A (rr x) * Real.exp (-(1 / 2) * sm (rr x)) * (dt x * B (rr x) * Real.exp (-(1 / 2) * sm (rr x))) = 48 * dt x ^ 2 * (Real.exp (-(1 / 2) * sm (rr x)) * Real.exp (-(1 / 2) * sm (rr x))) * (A (rr x) * B (rr x)) / 48 -/ ring
  have w6 : wdeg 1 = 6 := (fact% F 10).2.1
  have T2 (A B) {G v} (h : HI G v) (e : ∀ r, 0 < sm r → 0 < ∏ e, r e → G r = Wf 1 r * Real.exp (-sm r) * (A r * B r)) :
      Integrable (fun x => lift A x * lift B x) ∧ ∫ x, lift A x * lift B x = c * v := by
    have : (fun x => G (rr x) / 48) =ᵐ[volume] fun x => lift A x * lift B x := Z9.ae.mono fun x hx => by simp only [ll, e _ (rr_pos hx).sm (rr_pos hx).prod]
    exact ⟨(T h).1.congr this, (integral_congr_ae this).symm.trans (T h).2⟩
  have V : HI (fun r => _ * (PP r * PP r)) _ := fam_int F two_pos 10 ..
  --> V : HI (fun r => Wf 0 r * sm r ^ 10 / sm r ^ wdeg 0 * (Real.exp (-sm r) / ∏ e, r e) * (PP r * PP r)) ((∑ i ∈ range (radials + 2), ∑ j ∈ range (radials + 2), 1 * 1 * ↑(10 + i + j + 2).factorial * BW 0 (deg + 6) (deg + 6) (fun m => Numerics.residual (ix m) i) fun m => Numerics.residual (ix m) j) / ↑(deg + 6 + (deg + 6) + wdeg 0 + 2).factorial)
  have D : HI (fun r => _ * (PP r * FF r)) _ := fam_int F one_lt_two 10 ..
  --> D : HI (fun r => Wf 1 r * sm r ^ 10 / sm r ^ wdeg 1 * (Real.exp (-sm r) / ∏ e, r e) * (PP r * FF r)) ((∑ i ∈ range (radials + 2), ∑ j ∈ range shapes ×ˢ range radials, 1 * profile j.1 j.2 * ↑(10 + i + j.2 + 2).factorial * BW 1 (deg + 6) deg (fun m => Numerics.residual (ix m) i) fun m => trial j.1 (ix m)) / ↑(deg + 6 + deg + wdeg 1 + 2).factorial)
  have N1 : HI (fun r => _ * (FF r * GP r)) _ := fam_int F one_lt_two 12 ..
  --> N1 : HI (fun r => Wf 1 r * sm r ^ 12 / sm r ^ wdeg 1 * (Real.exp (-sm r) / ∏ e, r e) * (FF r * GP r)) ((∑ i ∈ range shapes ×ˢ range radials, ∑ j ∈ range radials, profile i.1 i.2 * profile shapes j * ↑(12 + i.2 + j + 2).factorial * BW 1 deg 6 (fun m => trial i.1 (ix m)) fun m => if m = 1 then 1 else 0) / ↑(deg + 6 + wdeg 1 + 2).factorial)
  have N0 : HI (fun r => _ * (GG r * GP r)) _ := fam_int F one_lt_two 12 ..
  --> N0 : HI (fun r => Wf 1 r * sm r ^ 12 / sm r ^ wdeg 1 * (Real.exp (-sm r) / ∏ e, r e) * (GG r * GP r)) ((∑ i ∈ range radials, ∑ j ∈ range radials, profile shapes i * profile shapes j * ↑(12 + i + j + 2).factorial * BW 1 0 6 (fun x => 1) fun m => if m = 1 then 1 else 0) / ↑(0 + 6 + wdeg 1 + 2).factorial)
  replace V := T V
  --> V : Integrable (fun x => Wf 0 (rr x) * sm (rr x) ^ 10 / sm (rr x) ^ wdeg 0 * (Real.exp (-sm (rr x)) / ∏ e, rr x e) * (PP (rr x) * PP (rr x)) / 48) volume ∧ ∫ (x : X9), Wf 0 (rr x) * sm (rr x) ^ 10 / sm (rr x) ^ wdeg 0 * (Real.exp (-sm (rr x)) / ∏ e, rr x e) * (PP (rr x) * PP (rr x)) / 48 = c * …
  replace D := (T2 RR FF D fun r _ _ => by simp only [RR, w6]; field_simp).2
  --> D : ∫ (x : X9), lift RR x * lift FF x = c * …
  replace N1 := T2 FF GG N1 fun r _ _ => by simp only [GP_eq, w6]; /-> r : Fin 6 → ℝ;  x✝¹ : 0 < sm r;  x✝ : 0 < ∏ e, r e  ⊢ Wf 1 r * sm r ^ 12 / sm r ^ 6 * (Real.exp (-sm r) / ∏ e, r e) * (FF r * (GG r * ((∏ e, r e) / sm r ^ 6))) = Wf 1 r * Real.exp (-sm r) * (FF r * GG r) -/ field_simp
  --> N1 : Integrable (fun x => lift FF x * lift GG x) volume ∧ ∫ (x : X9), lift FF x * lift GG x = c * …
  replace N0 := T2 GG GG N0 fun r _ _ => by simp only [GP_eq, w6]; /-> r : Fin 6 → ℝ;  x✝¹ : 0 < sm r;  x✝ : 0 < ∏ e, r e  ⊢ Wf 1 r * sm r ^ 12 / sm r ^ 6 * (Real.exp (-sm r) / ∏ e, r e) * (GG r * (GG r * ((∏ e, r e) / sm r ^ 6))) = Wf 1 r * Real.exp (-sm r) * (GG r * GG r) -/ field_simp
  --> N0 : Integrable (fun x => lift GG x * lift GG x) volume ∧ ∫ (x : X9), lift GG x * lift GG x = c * …
  have le : ∀ᵐ x, lift RR x / hw x * (lift RR x / hw x) ≤ Wf 0 (rr x) * sm (rr x) ^ 10 / sm (rr x) ^ wdeg 0 * (Real.exp (-sm (rr x)) / ∏ e, rr x e) * (PP (rr x) * PP (rr x)) / 48 := by
    filter_upwards [Z9.ae] with x hx
    --> x : X9;  hx : x ∈ Z9.S
    have := (rr_pos hx).sm; have := (rr_pos hx).prod; have := majorant F x
    --> this✝¹ : 0 < sm (rr x);  this✝ : 0 < ∏ e, rr x e;  this : 0 ≤ Tp (rr x)
    have e : e5 (rr x) = (∏ e, rr x e) ^ 2 * hw x ^ 2 := by rw [hw_sq]; /-> ⊢ e5 (rr x) = (∏ e, rr x e) ^ 2 * ∑ e, ‖(ed e) x‖⁻¹ ^ 2 -/ exact e5_eq (rr_pos hx)
    have := hw_pos hx
    --> this : 0 < hw x
    rw [div_mul_div_comm, ll, RR, ← sub_nonneg]; generalize rr x = r at *
    --> r : Fin 6 → ℝ;  this✝¹ : 0 < sm r;  this✝ : 0 < ∏ e, r e;  this : 0 ≤ Tp r
    --> e : e5 r = (∏ e, r e) ^ 2 * hw x ^ 2
    --> ⊢ 0 ≤ Wf 0 r * sm r ^ 10 / sm r ^ wdeg 0 * (Real.exp (-sm r) / ∏ e, r e) * (PP r * PP r) / 48 - Wf 1 r * Real.exp (-sm r) * (PP r * (sm r ^ 4 / ∏ e, r e) * (PP r * (sm r ^ 4 / ∏ e, r e))) / 48 / (hw x * hw x)
    refine le_of_le_of_eq (b := Tp r * sm r ^ 10 / sm r ^ wdeg 0 * Real.exp (-sm r) * (PP r / hw x) ^ 2 / (∏ e, r e) ^ 3 / 48) (by positivity) ?_
    --> ⊢ Tp r * sm r ^ 10 / sm r ^ wdeg 0 * Real.exp (-sm r) * (PP r / hw x) ^ 2 / (∏ e, r e) ^ 3 / 48 = …
    rw [Tp, e, pow_sub₀ _ (by positivity) (fact% F 20).2.2.1]; /-> ⊢ (Wf 0 r * ((∏ e, r e) ^ 2 * hw x ^ 2) - Wf 1 r * ((∏ e, r e) * (sm r ^ wdeg 0 * (sm r ^ 2)⁻¹))) * sm r ^ 10 / sm r ^ wdeg 0 * Real.exp (-sm r) * (PP r / hw x) ^ 2 / (∏ e, r e) ^ 3 / 48 = … -/ field_simp
  have meas : Measurable fun x => lift RR x / hw x := by
    have m1 (e) : Measurable fun x => rr x e := (reg_rr e).1.1
    unfold lift RR PP fam ep rp sm dt det3; fun_prop
  have dv {x y e : ℝ} (h : |x - y| ≤ e) (n : ℕ) : |x / n - y / n| ≤ e / n := by rw [← sub_div, abs_div, Nat.abs_cast]; /-> ⊢ |x - y| / ↑n ≤ e / ↑n -/ gcongr
  refine ⟨c, hc, ?_, ?_, ?_, ?_⟩
  --> ⊢ MemLp (fun x => lift RR x / hw x) 2 volume
  · rw [memLp_two_iff_integrable_sq meas.aestronglyMeasurable]
    --> ⊢ Integrable (fun x => (lift RR x / hw x) ^ 2) volume
    exact V.1.mono' (meas.pow_const 2).aestronglyMeasurable (le.mono fun x h => by rwa [Real.norm_of_nonneg (sq_nonneg _), sq])
  --> ⊢ ∫ (x : X9), lift RR x / hw x * (lift RR x / hw x) ≤ c * (Numerics.variance + Numerics.error0)
  · refine (integral_mono_of_nonneg (.of_forall fun _ => mul_self_nonneg _) V.1 le).trans (V.2.le.trans (mul_le_mul_of_nonneg_left ?_ hc.le))
    --> ⊢ (∑ i ∈ range (radials + 2), ∑ j ∈ range (radials + 2), 1 * 1 * ↑(10 + i + j + 2).factorial * BW 0 (deg + 6) (deg + 6) (fun m => Numerics.residual (ix m) i) fun m => Numerics.residual (ix m) j) / ↑(deg + 6 + (deg + 6) + wdeg 0 + 2).factorial ≤ Numerics.variance + Numerics.error0
    refine le_of_eq_of_le ?_ (sub_le_iff_le_add'.1 (le_of_abs_le (dv (form_close F two_pos (fact% F 20).2.1) _)))
    --> ⊢ … = (∑ j ∈ range (Numerics.columns 0), Numerics.scale 0 j * BW 0 (sideDeg 0) (sideDeg 0) (fun m => Numerics.side 0 0 j (ix m)) fun m => Numerics.side 0 0 j (ix m)) / ↑(formDeg 0 + wdeg 0 + 2).factorial
    refine congrArg (· / _) ?_
    --> ⊢ … = ∑ j ∈ range (Numerics.columns 0), …
    rw [sum_congr rfl fun i hi => sum_congr rfl fun l hl => by rw [← (fact% F 17) i (mem_range.1 hi) l (mem_range.1 hl), one_mul, one_mul, sum_mul]]
    --> ⊢ (∑ i ∈ range (radials + 2), ∑ l ∈ range (radials + 2), ∑ i_1 ∈ range (radials + 2), Numerics.scale 0 i_1 * (Numerics.lower i i_1 * Numerics.lower l i_1) * BW 0 (deg + 6) (deg + 6) … fun m => Numerics.residual (ix m) l) = …
    rw [sum_congr rfl fun _ _ => sum_comm, sum_comm]; refine sum_congr rfl fun j hj => ?_
    --> j : ℕ;  hj : j ∈ range (Numerics.columns 0)
    --> ⊢ (∑ x ∈ range (radials + 2), ∑ x_1 ∈ range (radials + 2), Numerics.scale 0 j * (Numerics.lower x j * Numerics.lower x_1 j) * BW 0 (deg + 6) (deg + 6) (fun m => Numerics.residual (ix m) x) fun m => Numerics.residual (ix m) x_1) = …
    simp only [Numerics.side, Numerics.combined, if_true, if_pos (mem_range.1 hj)]; rw [BW_left]; simp only [BW_right, mul_sum, mul_assoc]; /-> ⊢ ∑ x ∈ range (radials + 2), ∑ x_1 ∈ range (radials + 2), Numerics.scale 0 j * (Numerics.lower x j * (Numerics.lower x_1 j * …)) = ∑ x ∈ range (radials + 2), ∑ i ∈ range (radials + 2), Numerics.scale 0 j * (Numerics.lower x j * (Numerics.lower i j * BW 0 (sideDeg 0) (sideDeg 0) (fun m => Numerics.residual (ix m) x) fun m => Numerics.residual (ix m) i)) -/ rfl
  --> ⊢ |(∫ (x : X9), lift RR x * lift FF x) - c * Numerics.excess| ≤ c * Numerics.error1
  · rw [D, ← mul_sub, abs_mul, abs_of_pos hc]; refine mul_le_mul_of_nonneg_left (le_of_eq_of_le ?_ (dv (form_close F one_lt_two top) _)) hc.le
    refine congrArg (|· / _ - _|) ?_
    --> ⊢ (∑ i ∈ range (radials + 2), ∑ j ∈ range shapes ×ˢ range radials, 1 * profile j.1 j.2 * ↑(10 + i + j.2 + 2).factorial * BW 1 (deg + 6) deg (fun m => Numerics.residual (ix m) i) fun m => trial j.1 (ix m)) = ∑ j ∈ range (Numerics.columns 1), Numerics.scale 1 j * BW 1 (sideDeg 0) (sideDeg 1) (fun m => Numerics.side 1 0 j (ix m)) fun m => Numerics.side 1 1 j (ix m)
    rw [sum_comm, sum_product]; refine sum_congr rfl fun a ha => ?_
    --> a : ℕ;  ha : a ∈ range (Numerics.columns 1)
    --> ⊢ (∑ y ∈ range radials, ∑ x ∈ range (radials + 2), 1 * profile (a, y).1 (a, y).2 * ↑(10 + x + (a, y).2 + 2).factorial * BW 1 (deg + 6) deg (fun m => Numerics.residual (ix m) x) fun m => trial (a, y).1 (ix m)) = Numerics.scale 1 a * BW 1 (sideDeg 0) (sideDeg 1) (fun m => Numerics.side 1 0 a (ix m)) fun m => Numerics.side 1 1 a (ix m)
    simp only [Numerics.side, Numerics.combined, if_true, one_ne_zero, if_false, if_pos (mem_range.1 ha)]
    --> ⊢ (∑ x ∈ range radials, ∑ x_1 ∈ range (radials + 2), 1 * profile a x * ↑(10 + x_1 + x + 2).factorial * BW 1 (deg + 6) deg (fun m => Numerics.residual (ix m) x_1) fun m => trial a (ix m)) = Numerics.scale 1 a * BW 1 (sideDeg 0) (sideDeg 1) (fun m => ∑ x ∈ range (radials + 2), Numerics.against x a * Numerics.residual (ix m) x) fun m => trial a (ix m)
    rw [BW_left, sum_comm]; simp only [Numerics.against, show Numerics.scale 1 a = 1 from rfl, sum_mul, one_mul]; /-> ⊢ (∑ x ∈ range (radials + 2), ∑ x_1 ∈ range radials, profile a x_1 * ↑(10 + x + x_1 + 2).factorial * BW 1 (deg + 6) deg (fun m => Numerics.residual (ix m) x) fun m => trial a (ix m)) = ∑ i ∈ range (radials + 2), ∑ i_1 ∈ range radials, profile a i_1 * ↑(10 + i + i_1 + 2).factorial * BW 1 (sideDeg 0) (sideDeg 1) (fun m => Numerics.residual (ix m) i) fun m => trial a (ix m) -/ rfl
  --> ⊢ c * Numerics.norm ≤ ∫ (x : X9), lift FF x * lift FF x
  · have i := l2mul (trial_weak F).1.l2 (trial_weak F).1.l2
    --> i : Integrable (fun x => lift FF x * lift FF x) volume
    have := integral_mono (N1.1.const_mul 2) (i.add N0.1) fun x => by simp only [Pi.add_apply]; /-> x : X9  ⊢ 2 * (lift FF x * lift GG x) ≤ lift FF x * lift FF x + lift GG x * lift GG x -/ nlinarith only [sq_nonneg (lift FF x - lift GG x)]
    --> this : ∫ (x : X9), 2 * (lift FF x * lift GG x) ≤ ∫ (x : X9), ((fun x => lift FF x * lift FF x) + fun x => lift GG x * lift GG x) x
    rw [integral_add' i N0.1, integral_const_mul, N1.2, N0.2, ← sub_le_iff_le_add, mul_left_comm, ← mul_sub] at this
    refine le_trans (mul_le_mul_of_nonneg_left ?_ hc.le) this
    have t : deg + 6 + 6 ≤ Numerics.top := by rw [w6, show formDeg 1 = deg + 6 + deg from rfl] at top; /-> top : deg + 6 + deg + 6 ≤ Numerics.top -/ omega
    have cl (x : ℝ) {m : V6} (h : ∑ e, m e ≤ deg + 6) : |x * weigh Mo 1 m - x * at6 (Numerics.weighted 1) m| ≤ |x| * noise 1 := by
      rw [← mul_sub, abs_mul, weighted_eq]; /-> ⊢ |x| * |weigh Mo 1 m - weigh (at6 Numerics.moment) 1 m| ≤ |x| * noise 1 -/ exact mul_le_mul_of_nonneg_left (weigh_close F one_lt_two (by omega)) (abs_nonneg _)
    have b (d C) : BW 1 d 6 C (fun m => if m = 1 then 1 else 0) = ∑ m ∈ AT d, C m * weigh Mo 1 (m + 1) := by simp [BW, mem_AT, mul_comm]
    simp only [b, w6]
    refine sub_le_sub (mul_le_mul_of_nonneg_left (div_le_div_of_nonneg_right ?_ (Nat.cast_nonneg _)) zero_le_two) (div_le_div_of_nonneg_right ?_ (Nat.cast_nonneg _))
    --> ⊢ ∑ n3 ∈ range (deg + 1), ∑ n2 ∈ range (deg + 1 - n3), ∑ h3 ∈ range (n3 + 1), ∑ h2 ∈ range (n2 + 1), ∑ h1 ∈ range (deg - n2 - n3 + 1), Numerics.normTerm h1 h2 h3 (deg - n2 - n3 - h1) (n2 - h2) (n3 - h3) ≤ ∑ x ∈ range shapes ×ˢ range radials, ∑ x_1 ∈ range radials, profile x.1 x.2 * profile shapes x_1 * ↑(12 + x.2 + x_1 + 2).factorial * ∑ m ∈ AT deg, trial x.1 (ix m) * weigh Mo 1 (m + 1)
    · refine (sum_AT deg (at6 Numerics.normTerm)).ge.trans ?_
      --> ⊢ ∑ m ∈ AT deg, at6 Numerics.normTerm m ≤ …
      simp only [mul_sum, sum_comm (t := AT deg)]; refine sum_le_sum fun m hm => ?_
      --> m : V6;  hm : m ∈ AT deg
      --> ⊢ at6 Numerics.normTerm m ≤ ∑ x ∈ range shapes ×ˢ range radials, ∑ x_1 ∈ range radials, … * (trial x.1 (ix m) * weigh Mo 1 (m + 1))
      refine (sub_le_comm.1 (abs_sub_le_iff.1 (cl (Numerics.projected (ix m)) (m := m + 1) (by simp [sum_add_distrib, mem_AT.1 hm]))).2).trans (le_of_eq ?_)
      --> ⊢ Numerics.projected (ix m) * weigh Mo 1 (m + 1) = …
      simp only [Numerics.projected, Numerics.overlap, sum_mul, sum_product, mul_assoc]
    --> ⊢ ∑ x ∈ range radials, ∑ x_1 ∈ range radials, profile shapes x * profile shapes x_1 * ↑(12 + x + x_1 + 2).factorial * ∑ m ∈ AT 0, 1 * weigh Mo 1 (m + 1) ≤ Numerics.overlap shapes * Numerics.weighted 1 1 1 1 1 1 1 + |Numerics.overlap shapes| * noise 1
    · refine le_of_eq_of_le ?_ (sub_le_iff_le_add'.1 (le_of_abs_le (cl (Numerics.overlap shapes) (m := 1) (by simp))))
      --> ⊢ … = Numerics.overlap shapes * weigh Mo 1 1
      simp only [AT, Nat.antidiagonalTuple_zero_right, sum_singleton, zero_add, one_mul, Numerics.overlap, sum_mul]

theorem bounds (F : Facts) {L U : ℝ} (h : shift ≤ -L / (2 / charge) ^ 2 ∧ -U / (2 / charge) ^ 2 ≤ shift ∧
    Numerics.excess + Numerics.error1 < (shift - -U / (2 / charge) ^ 2) * Numerics.norm) : Claim L ∧ ¬Claim U := by
  obtain ⟨-, t, -, g1, g2⟩ := fact% F 20
  --> t : formDeg 0 + wdeg 0 ≤ Numerics.top;  g1 : 0 < Numerics.margin
  --> g2 : ∀ c < 2, 0 < charge ∧ charge ≤ Numerics.pull c ∧ charge / Numerics.pull c * (3 * (Numerics.floor0 c + Numerics.floor1 c + Numerics.share c)) ≤ shift
  obtain ⟨c, hc, R2, V, D, N⟩ := integrals F (by
    --> ⊢ formDeg 1 + wdeg 1 ≤ Numerics.top
    rw [(fact% F 10).2.1, show formDeg 1 = deg + 6 + deg from rfl]; rw [show formDeg 0 = deg + 6 + (deg + 6) from rfl] at t; /-> t : deg + 6 + (deg + 6) + wdeg 0 ≤ Numerics.top  ⊢ deg + 6 + deg + 6 ≤ Numerics.top -/ omega)
  --> c : ℝ;  hc : c > 0;  R2 : MemLp (fun x => lift RR x / hw x) 2 volume
  --> V : ∫ (x : X9), lift RR x / hw x * (lift RR x / hw x) ≤ c * (Numerics.variance + Numerics.error0)
  --> D : |(∫ (x : X9), lift RR x * lift FF x) - c * Numerics.excess| ≤ c * Numerics.error1
  --> N : c * Numerics.norm ≤ ∫ (x : X9), lift FF x * lift FF x
  have z := (g2 0 two_pos).1
  --> z : 0 < charge
  have hs : 0 < 2 / charge := by positivity
  have ea : -1 / (2 / charge) = -charge / 2 := by field_simp
  obtain ⟨f1, f2, f3⟩ := trial_fermi F
  --> f1 : Fermi (lift FF);  f2 : ∀ (x : X9), lift FF (-x) = -1 * lift FF x
  --> f3 : ∀ x ∈ Z9.S, ContDiffAt ℝ (↑⊤) (lift FF) x
  let ψ : H1 Z9 := ⟨lift FF, (trial_weak F).1⟩
  have Q (w : H1 Z9) : form Z9 d9 (-charge / 2) shift ψ w = ∫ x, lift RR x * w.1 x := ((trial_weak F).2 w.1 w.2).2
  rw [abs_le, ← Q ψ] at D; rw [← ip_apply Z9 ψ ψ] at N
  --> N : c * Numerics.norm ≤ ((ip Z9) ψ) ψ
  --> D : -(c * Numerics.error1) ≤ ((form Z9 d9 (-charge / 2) shift) ψ) ψ - c * Numerics.excess ∧ ((form Z9 d9 (-charge / 2) shift) ψ) ψ - c * Numerics.excess ≤ c * Numerics.error1
  constructor
  --> ⊢ Claim L
  · refine claim_of hs fun u hu u' hu' e => ?_
    --> u : ↥(H1 Z9);  hu : Fermi ↑u;  u' : ↥(H1 Z9);  hu' : Fermi ↑u';  e : ∀ (x : X9), ↑u' x = ↑u (-x)
    --> ⊢ 0 ≤ ((form Z9 d9 (-1 / (2 / charge)) (-L / (2 / charge) ^ 2)) u) u
    have := temple (gap_facts F) g1 ψ f1 f2 (integral_nonneg fun x => mul_self_nonneg (lift RR x / hw x))
      (fun w => by
        --> w : ↥(H1 Z9)
        --> ⊢ ((form Z9 d9 (-charge / 2) shift) ψ) w ^ 2 ≤ (∫ (x : X9), lift RR x / hw x * (lift RR x / hw x) ∂?m.478) * (iph w) w
        rw [Q, integral_congr_ae (g := fun x => lift RR x / hw x * (hw x * w.1 x)) (Z9.ae.mono fun x hx => by have := hw_pos hx; /-> x : X9;  hx : x ∈ Z9.S;  this : 0 < hw x  ⊢ lift RR x * ↑w x = (fun x => lift RR x / hw x * (hw x * ↑w x)) x -/ field_simp)]
        --> ⊢ (∫ (a : X9), lift RR a / hw a * (hw a * ↑w a)) ^ 2 ≤ …
        exact l2_cs R2 (hw_l2 w))
      (by linarith only [V, mul_lt_mul_of_pos_left (fact% F 21) hc, mul_le_mul_of_nonneg_left D.1 g1.le]) u hu u' hu' e
    --> this : 0 ≤ ((form Z9 d9 (-charge / 2) shift) u) u
    rw [ea, form_shift Z9 d9 _ _ (-charge / 2) shift]; /-> ⊢ 0 ≤ ((form Z9 d9 (-charge / 2) shift) u) u + (-charge / 2 - -charge / 2) * ((ipw Z9) u) u + (-L / (2 / charge) ^ 2 - shift) * ((ip Z9) u) u -/ linarith only [this, mul_le_mul_of_nonneg_right h.1 (ip_nonneg Z9 u)]
  --> ⊢ ¬Claim U
  · intro H
    --> H : Claim U  ⊢ False
    have := of_claim hs H ψ f1 f3
    --> this : 0 ≤ ((form Z9 d9 (-1 / (2 / charge)) (-U / (2 / charge) ^ 2)) ψ) ψ
    rw [ea, form_shift Z9 d9 _ _ (-charge / 2) shift] at this
    --> this : 0 ≤ ((form Z9 d9 (-charge / 2) shift) ψ) ψ + (-charge / 2 - -charge / 2) * ((ipw Z9) ψ) ψ + (-U / (2 / charge) ^ 2 - shift) * ((ip Z9) ψ) ψ
    linarith only [this, D.2, mul_lt_mul_of_pos_left h.2.2 hc, mul_le_mul_of_nonneg_left N (sub_nonneg.2 h.2.1)]
end WD
end

theorem main : Facts → Claim (-0.71713584107363351159001) ∧ ¬Claim (-0.71713584107363351145093) :=
  fun F => WD.bounds F (fact% F 22)
```
